# The jellium model of sodium: bounds proved in Lean

## Problem

I want rigorous lower and upper bounds on the ground-state energy of the jellium model of sodium metal, in hartree per electron. There is one electron for each cube of side 6.448 bohr, so the Wigner–Seitz radius is 4 bohr. The electrons are nonrelativistic, have spin 1/2 and repel as 1/r, and a rigid, uniform positive background makes the system neutral. The energy includes the background's own. The n³ electrons move in all of space, and the background fills n × n × n cells, in the limit of large n.

## Result

The exact value is between -0.187105 and -0.03531. The bounds differ by 81% of the size of the lower one.

## The claim in Lean 4

```lean
import Mathlib

open MeasureTheory

abbrev Space := EuclideanSpace ℝ (Fin 3)

/-- `ψ` is a normalised state of `N` electrons, of which the first `up` have spin up. -/
def IsState (N up : ℕ) (ψ : (Fin N → Space) → ℝ) : Prop :=
  ContDiff ℝ (⊤ : ℕ∞) ψ ∧ HasCompactSupport ψ ∧
    (∀ i j : Fin N, i ≠ j → (i.val < up ↔ j.val < up) → ∀ x, ψ (x ∘ Equiv.swap i j) = -ψ x) ∧
    ∫ x, ψ x ^ 2 = 1

noncomputable def kinetic {N : ℕ} (ψ : (Fin N → Space) → ℝ) : ℝ :=
  1 / 2 * ∫ x, ∑ i, ∑ k, fderiv ℝ ψ x (Pi.single i (EuclideanSpace.single k 1)) ^ 2

/-- The mean energy of `ψ`, if particles at `x` have the potential energy `V x`. -/
noncomputable def energy {N : ℕ} (V ψ : (Fin N → Space) → ℝ) : ℝ :=
  kinetic ψ + ∫ x, V x * ψ x ^ 2

/-- The edges of a cell, which has one electron and a unit of uniform positive charge. -/
noncomputable def edge : Fin 3 → Space :=
  ![!₂[6.448, 0, 0], !₂[0, 6.448, 0], !₂[0, 0, 6.448]]

/-- The electric potential at `r` of the positive charge in `n` cells along each edge. -/
noncomputable def background (n : ℕ) (r : Space) : ℝ :=
  ∫ t in Set.Icc (0 : Fin 3 → ℝ) (fun _ => n), 1 / ‖r - ∑ k, t k • edge k‖

/-- The Coulomb energy of electrons at `x` and of that positive charge. -/
noncomputable def coulomb {N : ℕ} (n : ℕ) (x : Fin N → Space) : ℝ :=
  (∑ i, ∑ j ∈ Finset.Iio i, 1 / ‖x i - x j‖) - (∑ i, background n (x i)) +
    (∫ t in Set.Icc (0 : Fin 3 → ℝ) (fun _ => n), background n (∑ k, t k • edge k)) / 2

/-- At every large enough size, every state's energy per electron is at least `bound`. -/
def Claim (bound : ℝ) : Prop :=
  ∀ᶠ n : ℕ in Filter.atTop, ∀ ψ, IsState (n ^ 3) (n ^ 3 / 2) ψ →
    n ^ 3 * bound ≤ energy (coulomb n) ψ
```

## Numerical facts

These assertions were checked in ball arithmetic. The proof assumes them, as the proposition `Facts` about exact real numbers, with their definitions in the namespace `Numerics`. A body of `...` stands for an array in the certificate.

```python
M = 512

@table(2 * M)
def w(m: Nat) -> Real:
    return 2 * real(M) - m - (real(M) if m == 0 else 0)

@table(2 * M)
def c(m: Nat) -> Real:
    return real(m) ** 2 + 1 / 6

assert show(sum(w(m1) * sum(w(m2) * sum(w(m3) * (1 / ((16 / 25) * c(m1) + (16 / 25) * c(m2) + (625 / 1024) * c(m3))) for m3 in range(2 * M)) for m2 in range(2 * M)) for m1 in range(2 * M)) / (8 * real(M) ** 4)) >= 2.230369
```

The calls to `show` printed:

```text
[2.230369260539937532088234 +/- 3.82e-25]
```

## Proof

Comments that start with `-->` or `/->` are Lean's own output: what is new in the first goal and its hypotheses before the next tactic, apart from very long entries. In them, … is a subterm that hasn't changed since that goal or hypothesis was last shown.

```lean
section
open MeasureTheory Real Set

noncomputable def hk (s q : ℝ) : ℝ := ((4*π*s)^(3/2:ℝ))⁻¹ * exp (-q/(4*s))

lemma hk_nonneg (s q : ℝ) (hs : 0 < s) : 0 ≤ hk s q := by
  unfold hk; /-> ⊢ 0 ≤ ((4 * π * s) ^ (3 / 2))⁻¹ * rexp (-q / (4 * s)) -/ positivity

lemma hk_le (s q : ℝ) (hs : 0 < s) (hq : 0 ≤ q) : hk s q ≤ ((4*π*s)^(3/2:ℝ))⁻¹ := by
  unfold hk
  --> ⊢ ((4 * π * s) ^ (3 / 2))⁻¹ * rexp (-q / (4 * s)) ≤ ((4 * π * s) ^ (3 / 2))⁻¹
  have : exp (-q/(4*s)) ≤ 1 := by
    apply exp_le_one_iff.mpr
    --> ⊢ -q / (4 * s) ≤ 0
    have : 0 ≤ q/(4*s) := by positivity
    rw [neg_div]; /-> ⊢ -(q / (4 * s)) ≤ 0 -/ linarith
  have h2 : 0 ≤ ((4*π*s)^(3/2:ℝ))⁻¹ := by positivity
  nlinarith

lemma hk_eq_aux (r x : ℝ) (hx : 0 < x) :
    hk x (r^2) = (2 * ((4*π)^(3/2:ℝ))⁻¹) *
      ((|(-1/2:ℝ)| * x ^ ((-1/2:ℝ) - 1)) • exp (-(r^2/4) * (x ^ (-1/2:ℝ))^2)) := by
  unfold hk
  --> ⊢ ((4 * π * x) ^ (3 / 2))⁻¹ * rexp (-r ^ 2 / (4 * x)) = …
  have h1 : (4*π*x)^(3/2:ℝ) = (4*π)^(3/2:ℝ) * x^(3/2:ℝ) := by
    rw [mul_rpow (by positivity) hx.le]
  have h2 : x ^ ((-1/2:ℝ) - 1) = (x^(3/2:ℝ))⁻¹ := by
    rw [← rpow_neg hx.le]; /-> ⊢ x ^ (-1 / 2 - 1) = x ^ (-(3 / 2)) -/ norm_num
  have h3 : (x ^ (-1/2:ℝ))^2 = x⁻¹ := by
    rw [← rpow_natCast, ← rpow_mul hx.le, ← rpow_neg_one]; /-> ⊢ x ^ (-1 / 2 * ↑2) = x ^ (-1) -/ norm_num
  rw [h1, h2, h3]
  --> ⊢ ((4 * π) ^ (3 / 2) * x ^ (3 / 2))⁻¹ * rexp (-r ^ 2 / (4 * x)) = 2 * ((4 * π) ^ (3 / 2))⁻¹ * (|-1 / 2| * (x ^ (3 / 2))⁻¹) • rexp (-(r ^ 2 / 4) * x⁻¹)
  have h4 : |(-1/2:ℝ)| = 1/2 := by rw [abs_of_neg (by norm_num)]; /-> ⊢ -(-1 / 2) = 1 / 2 -/ norm_num
  rw [h4, smul_eq_mul, mul_inv]
  --> ⊢ ((4 * π) ^ (3 / 2))⁻¹ * (x ^ (3 / 2))⁻¹ * rexp (-r ^ 2 / (4 * x)) = 2 * ((4 * π) ^ (3 / 2))⁻¹ * (1 / 2 * (x ^ (3 / 2))⁻¹ * rexp (-(r ^ 2 / 4) * x⁻¹))
  have h5 : -r^2/(4*x) = -(r^2/4) * x⁻¹ := by field_simp
  rw [h5]; /-> ⊢ … * rexp (-(r ^ 2 / 4) * x⁻¹) = … -/ ring

lemma coulomb_rep' (r : ℝ) (hr : 0 ≤ r) : 1 / r = 4*π * ∫ s in Ioi (0:ℝ), hk s (r^2) := by
  have h := integral_comp_rpow_Ioi (fun y => exp (-(r^2/4) * y^2)) (p := -1/2) (by norm_num)
  --> h : ∫ (x : ℝ) in Ioi 0, (|-1 / 2| * x ^ (-1 / 2 - 1)) • rexp (-(r ^ 2 / 4) * (x ^ (-1 / 2)) ^ 2) = ∫ (y : ℝ) in Ioi 0, rexp (-(r ^ 2 / 4) * y ^ 2)
  have h0 : ∫ s in Ioi (0:ℝ), hk s (r^2) = ∫ x in Ioi (0:ℝ), (2 * ((4*π)^(3/2:ℝ))⁻¹) *
      ((|(-1/2:ℝ)| * x ^ ((-1/2:ℝ) - 1)) • exp (-(r^2/4) * (x ^ (-1/2:ℝ))^2)) :=
    setIntegral_congr_fun measurableSet_Ioi (fun x hx => hk_eq_aux r x hx)
  rw [h0, integral_const_mul, h, integral_gaussian_Ioi]
  --> ⊢ 1 / r = 4 * π * (2 * ((4 * π) ^ (3 / 2))⁻¹ * (√(π / (r ^ 2 / 4)) / 2))
  have h6 : (4*π)^(3/2:ℝ) = 4*π*√(4*π) := by
    rw [show (3/2:ℝ) = 1 + 1/2 by norm_num, rpow_add (by positivity), rpow_one, sqrt_eq_rpow]
  have h7 : √(π/(r^2/4)) = √(4*π)/r := by
    rw [show π/(r^2/4) = (4*π)/r^2 by field_simp, sqrt_div (by positivity), sqrt_sq hr]
  rw [h6, h7]
  --> ⊢ 1 / r = 4 * π * (2 * (4 * π * √(4 * π))⁻¹ * (√(4 * π) / r / 2))
  have : 0 < √(4*π) := by positivity
  rcases eq_or_lt_of_le hr with h | h
  --> h : 0 = r
  · subst h; simp
  --> h : 0 < r
  · field_simp

lemma hk_integrableOn (r : ℝ) (hr : 0 < r) : IntegrableOn (fun s => hk s (r^2)) (Ioi 0) := by
  have h := (integrableOn_Ioi_comp_rpow_iff (fun y => exp (-(r^2/4) * y^2)) (p := -1/2) (by norm_num)).mpr
    ((integrable_exp_neg_mul_sq (by positivity)).integrableOn)
  --> h : IntegrableOn (fun x => (|-1 / 2| * x ^ (-1 / 2 - 1)) • rexp (-(r ^ 2 / 4) * (x ^ (-1 / 2)) ^ 2)) (Ioi 0) volume
  have h2 := Integrable.const_mul h (2 * ((4*π)^(3/2:ℝ))⁻¹)
  --> h2 : Integrable (fun x => 2 * ((4 * π) ^ (3 / 2))⁻¹ * (|-1 / 2| * x ^ (-1 / 2 - 1)) • rexp (-(r ^ 2 / 4) * (x ^ (-1 / 2)) ^ 2)) (volume.restrict (Ioi 0))
  exact IntegrableOn.congr_fun h2 (fun x hx => (hk_eq_aux r x hx).symm) measurableSet_Ioi

lemma sq_identity (u v z : Space) (a b : ℝ) (hab : 0 < a + b) :
    a * ‖u - z‖^2 + b * ‖v - z‖^2 =
      (a+b) * ‖((a+b)⁻¹ • (a • u + b • v)) - z‖^2 + a*b/(a+b) * ‖u - v‖^2 := by
  have e1 : ((a+b)⁻¹ • (a • u + b • v)) - z = (a+b)⁻¹ • (a • (u - z) + b • (v - z)) := by
    rw [smul_sub, smul_sub]
    --> ⊢ (a + b)⁻¹ • (a • u + b • v) - z = (a + b)⁻¹ • (a • u - a • z + (b • v - b • z))
    have : a • u - a • z + (b • v - b • z) = (a • u + b • v) - (a+b) • z := by
      rw [add_smul]; /-> ⊢ a • u - a • z + (b • v - b • z) = a • u + b • v - (a • z + b • z) -/ abel
    rw [this, smul_sub, smul_smul, inv_mul_cancel₀ hab.ne', one_smul]
  have e2 : u - v = (u - z) - (v - z) := by abel
  rw [e1, e2]
  --> ⊢ a * ‖u - z‖ ^ 2 + b * ‖v - z‖ ^ 2 = (a + b) * ‖(a + b)⁻¹ • (a • (u - z) + b • (v - z))‖ ^ 2 + a * b / (a + b) * ‖u - z - (v - z)‖ ^ 2
  generalize u - z = p
  --> p : Space
  --> ⊢ a * ‖p‖ ^ 2 + b * ‖v - z‖ ^ 2 = (a + b) * ‖(a + b)⁻¹ • (a • p + b • (v - z))‖ ^ 2 + a * b / (a + b) * ‖p - (v - z)‖ ^ 2
  generalize v - z = q
  --> q : Space
  --> ⊢ a * ‖p‖ ^ 2 + b * ‖q‖ ^ 2 = (a + b) * ‖(a + b)⁻¹ • (a • p + b • q)‖ ^ 2 + a * b / (a + b) * ‖p - q‖ ^ 2
  rw [norm_smul, mul_pow, norm_add_sq_real, norm_sub_sq_real, norm_smul, norm_smul,
    real_inner_smul_left, real_inner_smul_right]
  --> ⊢ a * ‖p‖ ^ 2 + b * ‖q‖ ^ 2 = (a + b) * (‖(a + b)⁻¹‖ ^ 2 * ((‖a‖ * ‖p‖) ^ 2 + 2 * (a * (b * inner ℝ p q)) + (‖b‖ * ‖q‖) ^ 2)) + a * b / (a + b) * (‖p‖ ^ 2 - 2 * inner ℝ p q + ‖q‖ ^ 2)
  simp only [Real.norm_eq_abs, mul_pow, sq_abs]
  --> ⊢ a * ‖p‖ ^ 2 + b * ‖q‖ ^ 2 = (a + b) * ((a + b)⁻¹ ^ 2 * (a ^ 2 * ‖p‖ ^ 2 + 2 * (a * (b * inner ℝ p q)) + b ^ 2 * ‖q‖ ^ 2)) + …
  field_simp
  --> ⊢ (a * ‖p‖ ^ 2 + b * ‖q‖ ^ 2) * (a + b) = a * (a * ‖p‖ ^ 2 + b * 2 * inner ℝ p q) + b ^ 2 * ‖q‖ ^ 2 + a * b * …
  ring

lemma gauss_int (b : ℝ) (hb : 0 < b) (c : Space) :
    ∫ z : Space, exp (-b * ‖c - z‖^2) = (π/b)^(3/2:ℝ) := by
  have h := GaussianFourier.integral_rexp_neg_mul_sq_norm (V := Space) hb
  --> h : ∫ (v : Space), rexp (-b * ‖v‖ ^ 2) = (π / b) ^ (↑(Module.finrank ℝ Space) / 2)
  rw [integral_sub_left_eq_self (fun z : Space => exp (-b * ‖z‖^2)) volume c, h]
  --> ⊢ (π / b) ^ (↑(Module.finrank ℝ Space) / 2) = (π / b) ^ (3 / 2)
  simp

lemma gauss_integrable (b : ℝ) (hb : 0 < b) (c : Space) :
    Integrable (fun z : Space => exp (-b * ‖c - z‖^2)) := by
  have h := GaussianFourier.integrable_cexp_neg_mul_sq_norm_add (V := Space) (b := b) (by simpa using hb) 0 0
  --> h : Integrable (fun v => Complex.exp (-↑b * ↑‖v‖ ^ 2 + 0 * ↑(inner ℝ 0 v))) volume
  have h2 : Integrable (fun z : Space => exp (-b * ‖z‖^2)) := by
    have := h.re
    --> this : Integrable (fun x => RCLike.re (Complex.exp (-↑b * ↑‖x‖ ^ 2 + 0 * ↑(inner ℝ 0 x)))) volume
    refine this.congr (Filter.Eventually.of_forall fun z => ?_)
    --> z : Space
    --> ⊢ (fun x => RCLike.re (Complex.exp (-↑b * ↑‖x‖ ^ 2 + 0 * ↑(inner ℝ 0 x)))) z = (fun z => rexp (-b * ‖z‖ ^ 2)) z
    simp
    --> ⊢ (Complex.exp (-(↑b * ↑‖z‖ ^ 2))).re = rexp (-(b * ‖z‖ ^ 2))
    rw [← Complex.ofReal_pow, ← Complex.ofReal_mul, ← Complex.ofReal_neg, Complex.exp_ofReal_re]
  exact h2.comp_sub_left c
end

section
open MeasureTheory Real Set

lemma hk_int_one (γ : ℝ) (hγ : 0 < γ) (c : Space) : ∫ z : Space, hk γ (‖c - z‖^2) = 1 := by
  unfold hk
  --> ⊢ ∫ (z : Space), ((4 * π * γ) ^ (3 / 2))⁻¹ * rexp (-‖c - z‖ ^ 2 / (4 * γ)) = 1
  rw [integral_const_mul]
  --> ⊢ ((4 * π * γ) ^ (3 / 2))⁻¹ * ∫ (a : Space), rexp (-‖c - a‖ ^ 2 / (4 * γ)) = 1
  have : ∀ z : Space, exp (-‖c - z‖^2/(4*γ)) = exp (-(1/(4*γ)) * ‖c - z‖^2) := by
    intro z; congr 1; /-> z : Space  ⊢ -‖c - z‖ ^ 2 / (4 * γ) = -(1 / (4 * γ)) * ‖c - z‖ ^ 2 -/ field_simp
  simp_rw [this]
  --> ⊢ ((4 * π * γ) ^ (3 / 2))⁻¹ * ∫ (a : Space), rexp (-(1 / (4 * γ)) * ‖c - a‖ ^ 2) = 1
  rw [gauss_int _ (by positivity)]
  --> ⊢ ((4 * π * γ) ^ (3 / 2))⁻¹ * (π / (1 / (4 * γ))) ^ (3 / 2) = 1
  rw [show π/(1/(4*γ)) = 4*π*γ by field_simp]
  --> ⊢ ((4 * π * γ) ^ (3 / 2))⁻¹ * (4 * π * γ) ^ (3 / 2) = 1
  exact inv_mul_cancel₀ (by positivity)

lemma hk_integrable (γ : ℝ) (hγ : 0 < γ) (c : Space) : Integrable (fun z : Space => hk γ (‖c - z‖^2)) := by
  unfold hk
  --> ⊢ Integrable (fun z => ((4 * π * γ) ^ (3 / 2))⁻¹ * rexp (-‖c - z‖ ^ 2 / (4 * γ))) volume
  have : ∀ z : Space, exp (-‖c - z‖^2/(4*γ)) = exp (-(1/(4*γ)) * ‖c - z‖^2) := by
    intro z; congr 1; field_simp
  simp_rw [this]
  --> ⊢ Integrable (fun z => ((4 * π * γ) ^ (3 / 2))⁻¹ * rexp (-(1 / (4 * γ)) * ‖c - z‖ ^ 2)) volume
  exact (gauss_integrable _ (by positivity) c).const_mul _

lemma hk_mul (α β : ℝ) (hα : 0 < α) (hβ : 0 < β) (u v z : Space) :
    hk α (‖u - z‖^2) * hk β (‖v - z‖^2) = hk (α+β) (‖u - v‖^2) *
      hk (α*β/(α+β)) (‖((1/(4*α)+1/(4*β))⁻¹ • ((1/(4*α)) • u + (1/(4*β)) • v)) - z‖^2) := by
  unfold hk
  --> ⊢ ((4 * π * α) ^ (3 / 2))⁻¹ * rexp (-‖u - z‖ ^ 2 / (4 * α)) * (((4 * π * β) ^ (3 / 2))⁻¹ * rexp (-‖v - z‖ ^ 2 / (4 * β))) = ((4 * π * (α + β)) ^ (3 / 2))⁻¹ * rexp (-‖u - v‖ ^ 2 / (4 * (α + β))) * (((4 * π * (α * β / (α + β))) ^ (3 / 2))⁻¹ * rexp (-… ^ 2 / (4 * (α * β / (α + β)))))
  have hc : (4*π*α)^(3/2:ℝ) * (4*π*β)^(3/2:ℝ) = (4*π*(α+β))^(3/2:ℝ) * (4*π*(α*β/(α+β)))^(3/2:ℝ) := by
    rw [← mul_rpow (by positivity) (by positivity), ← mul_rpow (by positivity) (by positivity)]
    --> ⊢ (4 * π * α * (4 * π * β)) ^ (3 / 2) = (4 * π * (α + β) * (4 * π * (α * β / (α + β)))) ^ (3 / 2)
    congr 1; /-> ⊢ 4 * π * α * (4 * π * β) = 4 * π * (α + β) * (4 * π * (α * β / (α + β))) -/ field_simp
  have hs := sq_identity u v z (1/(4*α)) (1/(4*β)) (by positivity)
  --> hs : 1 / (4 * α) * ‖u - z‖ ^ 2 + 1 / (4 * β) * ‖v - z‖ ^ 2 = (1 / (4 * α) + 1 / (4 * β)) * ‖(1 / (4 * α) + 1 / (4 * β))⁻¹ • ((1 / (4 * α)) • u + (1 / (4 * β)) • v) - z‖ ^ 2 + 1 / (4 * α) * (1 / (4 * β)) / (1 / (4 * α) + 1 / (4 * β)) * ‖u - v‖ ^ 2
  set m := ((1/(4*α)+1/(4*β))⁻¹ • ((1/(4*α)) • u + (1/(4*β)) • v))
  --> ⊢ … = … * (… * rexp (-‖m - z‖ ^ 2 / (4 * (α * β / (α + β)))))
  have he : -‖u - z‖^2/(4*α) + -‖v - z‖^2/(4*β) =
      -‖u - v‖^2/(4*(α+β)) + -‖m - z‖^2/(4*(α*β/(α+β))) := by
    have h1 : -‖u - z‖^2/(4*α) + -‖v - z‖^2/(4*β) = -(1/(4*α) * ‖u - z‖^2 + 1/(4*β) * ‖v - z‖^2) := by
      field_simp; /-> ⊢ -(‖u - z‖ ^ 2 * β) + -(α * ‖v - z‖ ^ 2) = -(‖u - z‖ ^ 2 * β + α * ‖v - z‖ ^ 2) -/ ring
    rw [h1, hs]; field_simp; /-> ⊢ -(((β + α) ^ 2 * ‖m - z‖ ^ 2 + α * β * ‖u - v‖ ^ 2) * (α + β)) = (β + α) * (-(α * β * ‖u - v‖ ^ 2) + -(‖m - z‖ ^ 2 * (α + β) ^ 2)) -/ ring
  calc _ = ((4*π*α)^(3/2:ℝ) * (4*π*β)^(3/2:ℝ))⁻¹ * exp (-‖u - z‖^2/(4*α) + -‖v - z‖^2/(4*β)) := by
        rw [exp_add, mul_inv]; /-> ⊢ … = ((4 * π * α) ^ (3 / 2))⁻¹ * ((4 * π * β) ^ (3 / 2))⁻¹ * (rexp (-‖u - z‖ ^ 2 / (4 * α)) * rexp (-‖v - z‖ ^ 2 / (4 * β))) -/ ring
    _ = _ := by rw [hc, he, exp_add, mul_inv]; /-> ⊢ ((4 * π * (α + β)) ^ (3 / 2))⁻¹ * … * (rexp (-‖u - v‖ ^ 2 / (4 * (α + β))) * …) = ((4 * π * (α + β)) ^ (3 / 2))⁻¹ * rexp (-‖u - v‖ ^ 2 / (4 * (α + β))) * (((4 * π * (α * β / (α + β))) ^ (3 / 2))⁻¹ * rexp (-‖m - z‖ ^ 2 / (4 * (α * β / (α + β))))) -/ ring

lemma hk_cont (α : ℝ) : Continuous (fun q => hk α q) := by unfold hk; /-> ⊢ Continuous fun q => ((4 * π * α) ^ (3 / 2))⁻¹ * rexp (-q / (4 * α)) -/ fun_prop

lemma hk_bdd_integrable {Ω : Type*} [MeasurableSpace Ω] (m : Measure Ω) [IsFiniteMeasure m]
    (α : ℝ) (hα : 0 < α) (d : Ω → Space) (hd : Measurable d) :
    Integrable (fun w => hk α (‖d w‖^2)) m := by
  refine Integrable.of_bound ?_ (((4*π*α)^(3/2:ℝ))⁻¹) (Filter.Eventually.of_forall fun w => ?_)
  --> ⊢ AEStronglyMeasurable (fun w => hk α (‖d w‖ ^ 2)) m
  · exact ((hk_cont α).measurable.comp (hd.norm.pow_const 2)).aestronglyMeasurable
  --> w : Ω  ⊢ ‖hk α (‖d w‖ ^ 2)‖ ≤ ((4 * π * α) ^ (3 / 2))⁻¹
  · rw [Real.norm_eq_abs, abs_of_nonneg (hk_nonneg _ _ hα)]
    --> ⊢ hk α (‖d w‖ ^ 2) ≤ ((4 * π * α) ^ (3 / 2))⁻¹
    exact hk_le _ _ hα (by positivity)

lemma lemX (μ ν : Measure Space) [IsFiniteMeasure μ] [IsFiniteMeasure ν] (α β : ℝ) (hα : 0 < α) (hβ : 0 < β) :
    Integrable (fun z : Space => (∫ u, hk α (‖u - z‖^2) ∂μ) * (∫ v, hk β (‖v - z‖^2) ∂ν)) ∧
    ∫ z : Space, (∫ u, hk α (‖u - z‖^2) ∂μ) * (∫ v, hk β (‖v - z‖^2) ∂ν) =
      ∫ u, ∫ v, hk (α+β) (‖u - v‖^2) ∂ν ∂μ := by
  set F : Space → (Space × Space) → ℝ := fun z p => hk α (‖p.1 - z‖^2) * hk β (‖p.2 - z‖^2) with hF
  have hcont : Continuous (Function.uncurry F) := by
    simp only [hF, Function.uncurry_def]
    --> ⊢ Continuous fun p => hk α (‖p.2.1 - p.1‖ ^ 2) * hk β (‖p.2.2 - p.1‖ ^ 2)
    have := hk_cont α; have := hk_cont β
    --> this✝ : Continuous fun q => hk α q;  this : Continuous fun q => hk β q
    fun_prop
  have hγ : 0 < α*β/(α+β) := by positivity
  have hsec : ∀ p : Space × Space, Integrable (fun z => F z p) := by
    intro p
    --> p : Space × Space
    simp only [hF, hk_mul α β hα hβ]
    --> ⊢ Integrable (fun z => hk (α + β) (‖p.1 - p.2‖ ^ 2) * hk (α * β / (α + β)) (‖(1 / (4 * α) + 1 / (4 * β))⁻¹ • ((1 / (4 * α)) • p.1 + (1 / (4 * β)) • p.2) - z‖ ^ 2)) volume
    exact (hk_integrable _ hγ _).const_mul _
  have hint : ∀ p : Space × Space, ∫ z, F z p = hk (α+β) (‖p.1 - p.2‖^2) := by
    intro p
    --> p : Space × Space
    simp only [hF, hk_mul α β hα hβ]
    --> ⊢ ∫ (z : Space), hk (α + β) (‖p.1 - p.2‖ ^ 2) * hk (α * β / (α + β)) (‖(1 / (4 * α) + 1 / (4 * β))⁻¹ • ((1 / (4 * α)) • p.1 + (1 / (4 * β)) • p.2) - z‖ ^ 2) = hk (α + β) (‖p.1 - p.2‖ ^ 2)
    rw [integral_const_mul, hk_int_one _ hγ, mul_one]
  have hI2 : Integrable (fun p : Space × Space => hk (α+β) (‖p.1 - p.2‖^2)) (μ.prod ν) :=
    hk_bdd_integrable _ _ (by positivity) (fun p : Space × Space => p.1 - p.2) (by fun_prop)
  have hI : Integrable (Function.uncurry F) (volume.prod (μ.prod ν)) := by
    rw [integrable_prod_iff' hcont.aestronglyMeasurable]
    --> ⊢ (∀ᵐ (y : Space × Space) ∂μ.prod ν, Integrable (fun x => Function.uncurry F (x, y)) volume) ∧ Integrable (fun y => ∫ (x : Space), ‖Function.uncurry F (x, y)‖ ∂volume) (μ.prod ν)
    refine ⟨Filter.Eventually.of_forall fun p => hsec p, ?_⟩
    --> ⊢ Integrable (fun y => ∫ (x : Space), ‖Function.uncurry F (x, y)‖ ∂volume) (μ.prod ν)
    refine hI2.congr (Filter.Eventually.of_forall fun p => ?_)
    --> p : Space × Space
    --> ⊢ (fun p => hk (α + β) (‖p.1 - p.2‖ ^ 2)) p = (fun y => ∫ (x : Space), ‖Function.uncurry F (x, y)‖ ∂volume) p
    simp only [Function.uncurry_apply_pair]
    --> ⊢ hk (α + β) (‖p.1 - p.2‖ ^ 2) = ∫ (x : Space), ‖F x p‖ ∂volume
    rw [← hint p]
    --> ⊢ ∫ (z : Space), F z p = ∫ (x : Space), ‖F x p‖ ∂volume
    refine integral_congr_ae (Filter.Eventually.of_forall fun z => ?_)
    --> z : Space  ⊢ (fun z => F z p) z = (fun x => ‖F x p‖) z
    simp only [hF]
    --> ⊢ hk α (‖p.1 - z‖ ^ 2) * hk β (‖p.2 - z‖ ^ 2) = ‖hk α (‖p.1 - z‖ ^ 2) * hk β (‖p.2 - z‖ ^ 2)‖
    rw [Real.norm_eq_abs, abs_of_nonneg (mul_nonneg (hk_nonneg _ _ hα) (hk_nonneg _ _ hβ))]
  have hprod : ∀ z, ∫ p, F z p ∂(μ.prod ν) = (∫ u, hk α (‖u - z‖^2) ∂μ) * (∫ v, hk β (‖v - z‖^2) ∂ν) := by
    intro z
    --> z : Space
    exact integral_prod_mul (fun u => hk α (‖u - z‖^2)) (fun v => hk β (‖v - z‖^2))
  constructor
  --> ⊢ Integrable (fun z => (∫ (u : Space), hk α (‖u - z‖ ^ 2) ∂μ) * ∫ (v : Space), hk β (‖v - z‖ ^ 2) ∂ν) volume
  · have := hI.integral_prod_left
    --> this : Integrable (fun x => ∫ (y : Space × Space), Function.uncurry F (x, y) ∂μ.prod ν) volume
    refine this.congr (Filter.Eventually.of_forall fun z => ?_)
    --> z : Space  ⊢ (fun x => ∫ (y : Space × Space), Function.uncurry F (x, y) ∂μ.prod ν) z = … z
    exact hprod z
  --> ⊢ ∫ (z : Space), (∫ (u : Space), hk α (‖u - z‖ ^ 2) ∂μ) * ∫ (v : Space), hk β (‖v - z‖ ^ 2) ∂ν = ∫ (u : Space), ∫ (v : Space), hk (α + β) (‖u - v‖ ^ 2) ∂ν ∂μ
  · simp_rw [← hprod]
    --> ⊢ ∫ (z : Space), ∫ (p : Space × Space), F z p ∂μ.prod ν = …
    rw [integral_integral_swap hI]
    --> ⊢ ∫ (y : Space × Space), ∫ (x : Space), F x y ∂μ.prod ν = …
    simp_rw [hint]
    --> ⊢ ∫ (y : Space × Space), hk (α + β) (‖y.1 - y.2‖ ^ 2) ∂μ.prod ν = …
    exact integral_prod _ hI2
end

section
open MeasureTheory Real Set

lemma lemPD (μ ν : Measure Space) [IsFiniteMeasure μ] [IsFiniteMeasure ν] (a s : ℝ) (ha : 0 ≤ a) (hs : 0 < s) :
    0 ≤ (∫ u, ∫ v, hk (s+2*a) (‖u - v‖^2) ∂μ ∂μ) - 2 * (∫ u, ∫ v, hk (s+a) (‖u - v‖^2) ∂ν ∂μ)
      + ∫ u, ∫ v, hk s (‖u - v‖^2) ∂ν ∂ν := by
  have h1 := lemX μ μ (a+s/2) (a+s/2) (by positivity) (by positivity)
  --> h1 : Integrable (fun z => (∫ (u : Space), hk (a + s / 2) (‖u - z‖ ^ 2) ∂μ) * ∫ (v : Space), hk (a + s / 2) (‖v - z‖ ^ 2) ∂μ) volume ∧ ∫ (z : Space), (∫ (u : Space), hk (a + s / 2) (‖u - z‖ ^ 2) ∂μ) * ∫ (v : Space), hk (a + s / 2) (‖v - z‖ ^ 2) ∂μ = ∫ (u : Space), ∫ (v : Space), hk (a + s / 2 + (a + s / 2)) (‖u - v‖ ^ 2) ∂μ ∂μ
  have h2 := lemX μ ν (a+s/2) (s/2) (by positivity) (by positivity)
  --> h2 : Integrable (fun z => (∫ (u : Space), hk (a + s / 2) (‖u - z‖ ^ 2) ∂μ) * ∫ (v : Space), hk (s / 2) (‖v - z‖ ^ 2) ∂ν) volume ∧ ∫ (z : Space), (∫ (u : Space), hk (a + s / 2) (‖u - z‖ ^ 2) ∂μ) * ∫ (v : Space), hk (s / 2) (‖v - z‖ ^ 2) ∂ν = ∫ (u : Space), ∫ (v : Space), hk (a + s / 2 + s / 2) (‖u - v‖ ^ 2) ∂ν ∂μ
  have h3 := lemX ν ν (s/2) (s/2) (by positivity) (by positivity)
  --> h3 : Integrable (fun z => (∫ (u : Space), hk (s / 2) (‖u - z‖ ^ 2) ∂ν) * ∫ (v : Space), hk (s / 2) (‖v - z‖ ^ 2) ∂ν) volume ∧ ∫ (z : Space), (∫ (u : Space), hk (s / 2) (‖u - z‖ ^ 2) ∂ν) * ∫ (v : Space), hk (s / 2) (‖v - z‖ ^ 2) ∂ν = ∫ (u : Space), ∫ (v : Space), hk (s / 2 + s / 2) (‖u - v‖ ^ 2) ∂ν ∂ν
  rw [show a+s/2+(a+s/2) = s+2*a by ring] at h1
  --> h1 : … ∧ … = ∫ (u : Space), ∫ (v : Space), hk (s + 2 * a) (‖u - v‖ ^ 2) ∂μ ∂μ
  rw [show a+s/2+s/2 = s+a by ring] at h2
  --> h2 : … ∧ … = ∫ (u : Space), ∫ (v : Space), hk (s + a) (‖u - v‖ ^ 2) ∂ν ∂μ
  rw [show s/2+s/2 = s by ring] at h3
  --> h3 : … ∧ … = ∫ (u : Space), ∫ (v : Space), hk s (‖u - v‖ ^ 2) ∂ν ∂ν
  have e := integral_add (h1.1.sub (h2.1.const_mul 2)) h3.1
  simp only [Pi.sub_apply] at e
  rw [integral_sub h1.1 (h2.1.const_mul 2), integral_const_mul] at e
  rw [← h1.2, ← h2.2, ← h3.2, ← e]
  --> ⊢ 0 ≤ ∫ (a_1 : Space), (∫ (u : Space), hk (a + s / 2) (‖u - a_1‖ ^ 2) ∂μ) * ∫ (u : Space), hk (a + s / 2) (‖u - a_1‖ ^ 2) ∂μ - 2 * ((∫ (u : Space), hk (a + s / 2) (‖u - a_1‖ ^ 2) ∂μ) * ∫ (v : Space), hk (s / 2) (‖v - a_1‖ ^ 2) ∂ν) + (∫ (v : Space), hk (s / 2) (‖v - a_1‖ ^ 2) ∂ν) * ∫ (v : Space), hk (s / 2) (‖v - a_1‖ ^ 2) ∂ν
  refine integral_nonneg fun z => ?_
  --> z : Space
  --> ⊢ 0 z ≤ (∫ (u : Space), hk (a + s / 2) (‖u - z‖ ^ 2) ∂μ) * ∫ (u : Space), hk (a + s / 2) (‖u - z‖ ^ 2) ∂μ - 2 * ((∫ (u : Space), hk (a + s / 2) (‖u - z‖ ^ 2) ∂μ) * ∫ (v : Space), hk (s / 2) (‖v - z‖ ^ 2) ∂ν) + (∫ (v : Space), hk (s / 2) (‖v - z‖ ^ 2) ∂ν) * ∫ (v : Space), hk (s / 2) (‖v - z‖ ^ 2) ∂ν
  simp only [Pi.zero_apply]
  --> ⊢ 0 ≤ (∫ (u : Space), hk (a + s / 2) (‖u - z‖ ^ 2) ∂μ) * ∫ (u : Space), hk (a + s / 2) (‖u - z‖ ^ 2) ∂μ - 2 * ((∫ (u : Space), hk (a + s / 2) (‖u - z‖ ^ 2) ∂μ) * ∫ (v : Space), hk (s / 2) (‖v - z‖ ^ 2) ∂ν) + (∫ (v : Space), hk (s / 2) (‖v - z‖ ^ 2) ∂ν) * ∫ (v : Space), hk (s / 2) (‖v - z‖ ^ 2) ∂ν
  nlinarith [sq_nonneg ((∫ u, hk (a+s/2) (‖u - z‖^2) ∂μ) - (∫ v, hk (s/2) (‖v - z‖^2) ∂ν))]

lemma lemDom (f : ℝ → ℝ) (hm : AEStronglyMeasurable f (volume.restrict (Ioi 0))) (A B : ℝ)
    (h0 : ∀ s, 0 < s → 0 ≤ f s) (hA : ∀ s, 0 < s → f s ≤ A) (hB : ∀ s, 0 < s → f s ≤ B * s^(-3/2:ℝ)) :
    IntegrableOn f (Ioi 0) ∧ ∀ S, 0 < S → ∫ s in Ioi 0, f s ≤ A*S + 2*B*S^(-1/2:ℝ) := by
  have hI1 : ∀ S, 0 < S → IntegrableOn f (Ioc 0 S) := by
    intro S hS
    --> S : ℝ;  hS : 0 < S
    haveI : IsFiniteMeasure (volume.restrict (Ioc (0:ℝ) S)) := ⟨by simp⟩
    refine Integrable.of_bound (hm.mono_measure (Measure.restrict_mono Ioc_subset_Ioi_self le_rfl)) A ?_
    --> ⊢ ∀ᵐ (x : ℝ) ∂volume.restrict (Ioc 0 S), ‖f x‖ ≤ A
    filter_upwards [ae_restrict_mem measurableSet_Ioc] with s hs
    --> s : ℝ;  hs : s ∈ Ioc 0 S  ⊢ ‖f s‖ ≤ A
    rw [Real.norm_eq_abs, abs_of_nonneg (h0 s hs.1)]; /-> ⊢ f s ≤ A -/ exact hA s hs.1
  have hR : ∀ S, 0 < S → IntegrableOn (fun s => B * s^(-3/2:ℝ)) (Ioi S) := fun S hS =>
    (integrableOn_Ioi_rpow_of_lt (by norm_num) hS).const_mul B
  have hI2 : ∀ S, 0 < S → IntegrableOn f (Ioi S) := by
    intro S hS
    --> S : ℝ;  hS : 0 < S
    refine Integrable.mono' (hR S hS) (hm.mono_measure (Measure.restrict_mono (Ioi_subset_Ioi hS.le) le_rfl)) ?_
    --> ⊢ ∀ᵐ (a : ℝ) ∂volume.restrict (Ioi S), ‖f a‖ ≤ B * a ^ (-3 / 2)
    filter_upwards [ae_restrict_mem measurableSet_Ioi] with s hs
    --> s : ℝ;  hs : s ∈ Ioi S  ⊢ ‖f s‖ ≤ B * s ^ (-3 / 2)
    have : 0 < s := hS.trans hs
    rw [Real.norm_eq_abs, abs_of_nonneg (h0 s this)]; /-> ⊢ f s ≤ B * s ^ (-3 / 2) -/ exact hB s this
  have hU : ∀ S, 0 < S → Ioi (0:ℝ) = Ioc 0 S ∪ Ioi S := fun S hS => (Ioc_union_Ioi_eq_Ioi hS.le).symm
  refine ⟨by rw [hU 1 one_pos]; exact (hI1 1 one_pos).union (hI2 1 one_pos), fun S hS => ?_⟩
  --> S : ℝ;  hS : 0 < S
  rw [hU S hS, setIntegral_union (Ioc_disjoint_Ioi le_rfl) measurableSet_Ioi (hI1 S hS) (hI2 S hS)]
  --> ⊢ ∫ (x : ℝ) in Ioc 0 S, f x ∂volume + ∫ (x : ℝ) in Ioi S, f x ∂volume ≤ A * S + 2 * B * S ^ (-1 / 2)
  have e1 : ∫ s in Ioc 0 S, f s ≤ A * S := by
    calc ∫ s in Ioc 0 S, f s ≤ ∫ s in Ioc 0 S, A :=
          setIntegral_mono_on (hI1 S hS) (by simp) measurableSet_Ioc (fun s hs => hA s hs.1)
      _ = A * S := by simp [hS.le]; /-> ⊢ S * A = A * S -/ ring
  have e2 : ∫ s in Ioi S, f s ≤ 2*B*S^(-1/2:ℝ) := by
    calc ∫ s in Ioi S, f s ≤ ∫ s in Ioi S, B * s^(-3/2:ℝ) :=
          setIntegral_mono_on (hI2 S hS) (hR S hS) measurableSet_Ioi (fun s hs => hB s (hS.trans hs))
      _ = 2*B*S^(-1/2:ℝ) := by
          rw [integral_const_mul, integral_Ioi_rpow_of_lt (by norm_num) hS]
          --> ⊢ B * (-S ^ (-3 / 2 + 1) / (-3 / 2 + 1)) = 2 * B * S ^ (-1 / 2)
          norm_num; /-> ⊢ B * (S ^ (-(1 / 2)) / (1 / 2)) = 2 * B * S ^ (-(1 / 2)) -/ ring
  linarith

lemma hk_meas : Measurable (fun p : ℝ × ℝ => hk p.1 p.2) := by
  unfold hk; /-> ⊢ Measurable fun p => ((4 * π * p.1) ^ (3 / 2))⁻¹ * rexp (-p.2 / (4 * p.1)) -/ fun_prop

lemma lemT {Ω : Type*} [MeasurableSpace Ω] (m : Measure Ω) [SFinite m] (ω : Ω → ℝ) (d : Ω → Space)
    (hω : Integrable ω m) (hω0 : ∀ w, 0 ≤ ω w) (hωm : Measurable ω) (hd : Measurable d) (A B : ℝ)
    (hA : ∀ s, 0 < s → ∫ w, ω w * hk s (‖d w‖^2) ∂m ≤ A)
    (hB : ∀ s, 0 < s → ∫ w, ω w * hk s (‖d w‖^2) ∂m ≤ B * s^(-3/2:ℝ)) :
    Integrable (fun w => ω w * (1 / ‖d w‖)) m ∧
    IntegrableOn (fun s => ∫ w, ω w * hk s (‖d w‖^2) ∂m) (Ioi 0) ∧
    ∫ w, ω w * (1 / ‖d w‖) ∂m = 4*π * ∫ s in Ioi 0, ∫ w, ω w * hk s (‖d w‖^2) ∂m := by
  set F : ℝ → Ω → ℝ := fun s w => ω w * hk s (‖d w‖^2) with hF
  have hmeas : Measurable (Function.uncurry F) := by
    simp only [hF, Function.uncurry_def]
    --> ⊢ Measurable fun p => ω p.2 * hk p.1 (‖d p.2‖ ^ 2)
    have h1 : Measurable (fun p : ℝ × Ω => hk p.1 (‖d p.2‖^2)) :=
      hk_meas.comp (measurable_fst.prodMk ((hd.comp measurable_snd).norm.pow_const 2))
    exact (hωm.comp measurable_snd).mul h1
  have hpos : ∀ s, 0 < s → ∀ w, 0 ≤ F s w := fun s hs w => mul_nonneg (hω0 w) (hk_nonneg _ _ hs)
  have hD := lemDom (fun s => ∫ w, F s w ∂m)
    (hmeas.aestronglyMeasurable.integral_prod_right') A B
    (fun s hs => integral_nonneg (hpos s hs)) hA hB
  --> hD : IntegrableOn (fun s => ∫ (w : Ω), F s w ∂m) (Ioi 0) volume ∧ ∀ (S : ℝ), 0 < S → ∫ (s : ℝ) in Ioi 0, ∫ (w : Ω), F s w ∂m ≤ A * S + 2 * B * S ^ (-1 / 2)
  have hI : Integrable (Function.uncurry F) ((volume.restrict (Ioi 0)).prod m) := by
    rw [integrable_prod_iff hmeas.aestronglyMeasurable]
    --> ⊢ (∀ᵐ (x : ℝ) ∂volume.restrict (Ioi 0), Integrable (fun y => Function.uncurry F (x, y)) m) ∧ Integrable (fun x => ∫ (y : Ω), ‖Function.uncurry F (x, y)‖ ∂m) (volume.restrict (Ioi 0))
    constructor
    --> ⊢ ∀ᵐ (x : ℝ) ∂volume.restrict (Ioi 0), Integrable (fun y => Function.uncurry F (x, y)) m
    · filter_upwards [ae_restrict_mem measurableSet_Ioi] with s hs
      --> s : ℝ;  hs : s ∈ Ioi 0  ⊢ Integrable (fun y => Function.uncurry F (s, y)) m
      simp only [Function.uncurry_apply_pair, hF]
      --> ⊢ Integrable (fun y => ω y * hk s (‖d y‖ ^ 2)) m
      refine hω.mul_bdd (c := ((4*π*s)^(3/2:ℝ))⁻¹) ?_ (Filter.Eventually.of_forall fun w => ?_)
      --> ⊢ AEStronglyMeasurable (fun y => hk s (‖d y‖ ^ 2)) m
      · exact ((hk_cont s).measurable.comp (hd.norm.pow_const 2)).aestronglyMeasurable
      --> w : Ω  ⊢ ‖hk s (‖d w‖ ^ 2)‖ ≤ ((4 * π * s) ^ (3 / 2))⁻¹
      · rw [Real.norm_eq_abs, abs_of_nonneg (hk_nonneg _ _ hs)]
        --> ⊢ hk s (‖d w‖ ^ 2) ≤ ((4 * π * s) ^ (3 / 2))⁻¹
        exact hk_le _ _ hs (by positivity)
    --> ⊢ Integrable (fun x => ∫ (y : Ω), ‖Function.uncurry F (x, y)‖ ∂m) (volume.restrict (Ioi 0))
    · refine hD.1.congr ?_
      --> ⊢ (fun s => ∫ (w : Ω), F s w ∂m) =ᵐ[volume.restrict (Ioi 0)] fun x => ∫ (y : Ω), ‖Function.uncurry F (x, y)‖ ∂m
      filter_upwards [ae_restrict_mem measurableSet_Ioi] with s hs
      --> s : ℝ;  hs : s ∈ Ioi 0  ⊢ ∫ (w : Ω), F s w ∂m = ∫ (y : Ω), ‖Function.uncurry F (s, y)‖ ∂m
      refine integral_congr_ae (Filter.Eventually.of_forall fun w => ?_)
      --> w : Ω  ⊢ F s w = (fun y => ‖Function.uncurry F (s, y)‖) w
      simp only [Function.uncurry_apply_pair]
      --> ⊢ F s w = ‖F s w‖
      rw [Real.norm_eq_abs, abs_of_nonneg (hpos s hs w)]
  have hin : ∀ w, ∫ s in Ioi 0, F s w = (4*π)⁻¹ * (ω w * (1 / ‖d w‖)) := by
    intro w
    --> w : Ω
    simp only [hF]
    --> ⊢ ∫ (s : ℝ) in Ioi 0, ω w * hk s (‖d w‖ ^ 2) = (4 * π)⁻¹ * (ω w * (1 / ‖d w‖))
    rw [integral_const_mul, coulomb_rep' ‖d w‖ (norm_nonneg _)]
    --> ⊢ ω w * ∫ (a : ℝ) in Ioi 0, hk a (‖d w‖ ^ 2) = (4 * π)⁻¹ * (ω w * (4 * π * ∫ (s : ℝ) in Ioi 0, hk s (‖d w‖ ^ 2)))
    have : (0:ℝ) < 4*π := by positivity
    field_simp
  refine ⟨?_, hD.1, ?_⟩
  --> ⊢ Integrable (fun w => ω w * (1 / ‖d w‖)) m
  · have := (hI.integral_prod_right).const_mul (4*π)
    --> this : Integrable (fun x => 4 * π * ∫ (x_1 : ℝ) in Ioi 0, Function.uncurry F (x_1, x)) m
    refine this.congr (Filter.Eventually.of_forall fun w => ?_)
    --> w : Ω
    --> ⊢ (fun x => 4 * π * ∫ (x_1 : ℝ) in Ioi 0, Function.uncurry F (x_1, x)) w = (fun w => ω w * (1 / ‖d w‖)) w
    simp only [Function.uncurry_apply_pair]
    --> ⊢ 4 * π * ∫ (x : ℝ) in Ioi 0, F x w = ω w * (1 / ‖d w‖)
    rw [hin w]
    --> ⊢ 4 * π * ((4 * π)⁻¹ * (ω w * (1 / ‖d w‖))) = ω w * (1 / ‖d w‖)
    have : (0:ℝ) < 4*π := by positivity
    field_simp
  --> ⊢ ∫ (w : Ω), ω w * (1 / ‖d w‖) ∂m = 4 * π * ∫ (s : ℝ) in Ioi 0, ∫ (w : Ω), ω w * hk s (‖d w‖ ^ 2) ∂m
  · rw [integral_integral_swap hI]
    --> ⊢ ∫ (w : Ω), ω w * (1 / ‖d w‖) ∂m = 4 * π * ∫ (y : Ω), ∫ (x : ℝ) in Ioi 0, F x y ∂m
    simp_rw [hin]
    --> ⊢ ∫ (w : Ω), ω w * (1 / ‖d w‖) ∂m = 4 * π * ∫ (y : Ω), (4 * π)⁻¹ * (ω y * (1 / ‖d y‖)) ∂m
    rw [integral_const_mul]
    --> ⊢ ∫ (w : Ω), ω w * (1 / ‖d w‖) ∂m = 4 * π * ((4 * π)⁻¹ * ∫ (a : Ω), ω a * (1 / ‖d a‖) ∂m)
    have : (0:ℝ) < 4*π := by positivity
    field_simp
end

section
open MeasureTheory Real Set

noncomputable def pt (s : Fin 3 → ℝ) : Space := ∑ k, s k • edge k
def Q (n : ℕ) : Set (Fin 3 → ℝ) := Set.Icc (0 : Fin 3 → ℝ) (fun _ => (n:ℝ))

lemma pt_eq (s : Fin 3 → ℝ) : pt s = (6.448:ℝ) • (WithLp.toLp 2 s : Space) := by
  ext i
  --> i : Fin 3  ⊢ (pt s).ofLp i = (6.448 • WithLp.toLp 2 s).ofLp i
  simp only [pt, edge, Fin.sum_univ_three]
  --> ⊢ (s 0 • ![!₂[6.448, 0, 0], !₂[0, 6.448, 0], !₂[0, 0, 6.448]] 0 + s 1 • ![!₂[6.448, 0, 0], !₂[0, 6.448, 0], !₂[0, 0, 6.448]] 1 + s 2 • ![!₂[6.448, 0, 0], !₂[0, 6.448, 0], !₂[0, 0, 6.448]] 2).ofLp i = (6.448 • WithLp.toLp 2 s).ofLp i
  fin_cases i <;> simp [mul_comm]

lemma pt_cont : Continuous pt := by
  have : pt = fun s => (6.448:ℝ) • (WithLp.toLp 2 s : Space) := funext pt_eq
  rw [this]; /-> ⊢ Continuous fun s => 6.448 • WithLp.toLp 2 s -/ fun_prop

lemma pt_meas : Measurable pt := pt_cont.measurable

lemma cv (f : Space → ℝ) : ∫ s, f (pt s) = ((6.448:ℝ)^3)⁻¹ * ∫ y, f y := by
  simp_rw [pt_eq]
  --> ⊢ ∫ (s : Fin 3 → ℝ), f (6.448 • WithLp.toLp 2 s) = (6.448 ^ 3)⁻¹ * ∫ (y : Space), f y
  have h := (PiLp.volume_preserving_toLp (Fin 3)).integral_comp
    (MeasurableEquiv.toLp 2 (Fin 3 → ℝ)).measurableEmbedding (fun y : Space => f ((6.448:ℝ) • y))
  --> h : ∫ (x : Fin 3 → ℝ), f (6.448 • WithLp.toLp 2 x) ∂volume = ∫ (y : WithLp 2 (Fin 3 → ℝ)), f (6.448 • y) ∂volume
  have h' : ∫ s : Fin 3 → ℝ, f ((6.448:ℝ) • (WithLp.toLp 2 s : Space)) = ∫ y : Space, f ((6.448:ℝ) • y) := h
  rw [h', Measure.integral_comp_smul]
  --> ⊢ |(6.448 ^ Module.finrank ℝ Space)⁻¹| • ∫ (x : Space), f x = (6.448 ^ 3)⁻¹ * ∫ (y : Space), f y
  simp
  --> ⊢ |6.448| ^ 3 = 6.448 ^ 3 ∨ ∫ (x : Space), f x = 0
  left
  --> ⊢ |6.448| ^ 3 = 6.448 ^ 3
  rw [abs_of_pos (by norm_num)]

lemma cv_integrable (f : Space → ℝ) (hf : Integrable f) : Integrable (fun s => f (pt s)) := by
  simp_rw [pt_eq]
  --> ⊢ Integrable (fun s => f (6.448 • WithLp.toLp 2 s)) volume
  have h1 : Integrable (fun y : Space => f ((6.448:ℝ) • y)) := hf.comp_smul (by norm_num)
  exact (PiLp.volume_preserving_toLp (Fin 3)).integrable_comp_of_integrable h1

lemma shift_int (f : ℝ → ℝ) (a : ℝ) : ∫ s in Ioi 0, f (s + a) = ∫ s in Ioi a, f s := by
  rw [← integral_indicator measurableSet_Ioi, ← integral_indicator measurableSet_Ioi,
    ← integral_add_right_eq_self (fun s => (Ioi a).indicator f s) a]
  --> ⊢ ∫ (x : ℝ), (Ioi 0).indicator (fun s => f (s + a)) x = ∫ (x : ℝ), (Ioi a).indicator f (x + a) ∂volume
  congr 1; ext s
  --> s : ℝ  ⊢ (Ioi 0).indicator (fun s => f (s + a)) s = (Ioi a).indicator f (s + a)
  simp [indicator]

lemma shift_integrable (f : ℝ → ℝ) (a : ℝ) (hf : IntegrableOn f (Ioi a)) :
    IntegrableOn (fun s => f (s + a)) (Ioi 0) := by
  rw [← integrable_indicator_iff measurableSet_Ioi] at hf ⊢
  --> hf : Integrable ((Ioi a).indicator f) volume
  --> ⊢ Integrable ((Ioi 0).indicator fun s => f (s + a)) volume
  have := hf.comp_add_right a
  --> this : Integrable (fun t => (Ioi a).indicator f (t + a)) volume
  refine this.congr (Filter.Eventually.of_forall fun s => ?_)
  --> s : ℝ  ⊢ (fun t => (Ioi a).indicator f (t + a)) s = (Ioi 0).indicator (fun s => f (s + a)) s
  simp [indicator]

lemma sum_sym {N : ℕ} (g : Fin N → Fin N → ℝ) (hg : ∀ i j, g i j = g j i) :
    ∑ i, ∑ j, g i j = ∑ i, g i i + 2 * ∑ i, ∑ j ∈ Finset.Iio i, g i j := …  -- left out, as it's proved elsewhere

lemma hk_zero_int (c : ℝ) (hc : 0 < c) :
    IntegrableOn (fun s => hk s 0) (Ioi c) ∧ ∫ s in Ioi c, hk s 0 = 2 * ((4*π)^(3/2:ℝ))⁻¹ * c^(-1/2:ℝ) := by
  have he : EqOn (fun s => ((4*π)^(3/2:ℝ))⁻¹ * s^(-3/2:ℝ)) (fun s => hk s 0) (Ioi c) := by
    intro s hs
    --> s : ℝ;  hs : s ∈ Ioi c  ⊢ (fun s => ((4 * π) ^ (3 / 2))⁻¹ * s ^ (-3 / 2)) s = (fun s => hk s 0) s
    have hs' : 0 < s := hc.trans hs
    simp only [hk]
    --> ⊢ ((4 * π) ^ (3 / 2))⁻¹ * s ^ (-3 / 2) = ((4 * π * s) ^ (3 / 2))⁻¹ * rexp (-0 / (4 * s))
    rw [mul_rpow (by positivity) hs'.le, mul_inv, ← rpow_neg hs'.le]; simp; left; /-> ⊢ s ^ (-3 / 2) = s ^ (-(3 / 2)) -/ norm_num
  constructor
  --> ⊢ IntegrableOn (fun s => hk s 0) (Ioi c) volume
  · exact IntegrableOn.congr_fun (Integrable.const_mul (integrableOn_Ioi_rpow_of_lt (a := -3/2) (by norm_num) hc) _) he measurableSet_Ioi
  --> ⊢ ∫ (s : ℝ) in Ioi c, hk s 0 = 2 * ((4 * π) ^ (3 / 2))⁻¹ * c ^ (-1 / 2)
  · rw [← setIntegral_congr_fun measurableSet_Ioi he, integral_const_mul,
      integral_Ioi_rpow_of_lt (by norm_num) hc]
    --> ⊢ ((4 * π) ^ (3 / 2))⁻¹ * (-c ^ (-3 / 2 + 1) / (-3 / 2 + 1)) = 2 * ((4 * π) ^ (3 / 2))⁻¹ * c ^ (-1 / 2)
    norm_num; /-> ⊢ ((4 * π) ^ (3 / 2))⁻¹ * (c ^ (-(1 / 2)) / (1 / 2)) = 2 * ((4 * π) ^ (3 / 2))⁻¹ * c ^ (-(1 / 2)) -/ ring
end

section
open MeasureTheory Real Set

instance finQ (n : ℕ) : IsFiniteMeasure (volume.restrict (Q n)) :=
  ⟨by rw [Measure.restrict_apply_univ]; /-> ⊢ volume (Q n) < ⊤ -/ exact isCompact_Icc.measure_lt_top⟩

lemma hkQ_le (n : ℕ) (x : Space) (s : ℝ) (hs : 0 < s) :
    ∫ σ in Q n, hk s (‖x - pt σ‖^2) ≤ ((6.448:ℝ)^3)⁻¹ := by
  have h1 := cv (fun y => hk s (‖x - y‖^2))
  --> h1 : ∫ (s_1 : Fin 3 → ℝ), hk s (‖x - pt s_1‖ ^ 2) = (6.448 ^ 3)⁻¹ * ∫ (y : Space), hk s (‖x - y‖ ^ 2)
  rw [hk_int_one s hs, mul_one] at h1
  --> h1 : ∫ (s_1 : Fin 3 → ℝ), hk s (‖x - pt s_1‖ ^ 2) = (6.448 ^ 3)⁻¹
  rw [← h1]
  --> ⊢ ∫ (σ : Fin 3 → ℝ) in Q n, hk s (‖x - pt σ‖ ^ 2) ≤ ∫ (s_1 : Fin 3 → ℝ), hk s (‖x - pt s_1‖ ^ 2)
  exact setIntegral_le_integral (cv_integrable _ (hk_integrable s hs x))
    (Filter.Eventually.of_forall fun σ => hk_nonneg _ _ hs)

lemma hk_le_B {Ω : Type*} [MeasurableSpace Ω] (m : Measure Ω) [IsFiniteMeasure m] (d : Ω → Space)
    (hd : Measurable d) (s : ℝ) (hs : 0 < s) :
    ∫ w, hk s (‖d w‖^2) ∂m ≤ (m.real univ * ((4*π)^(3/2:ℝ))⁻¹) * s^(-3/2:ℝ) := by
  calc ∫ w, hk s (‖d w‖^2) ∂m ≤ ∫ w, ((4*π*s)^(3/2:ℝ))⁻¹ ∂m :=
        integral_mono (hk_bdd_integrable m s hs d hd) (integrable_const _)
          (fun w => hk_le _ _ hs (by positivity))
    _ = _ := by
        rw [integral_const, smul_eq_mul, mul_rpow (by positivity) hs.le, mul_inv, ← rpow_neg hs.le]
        --> ⊢ m.real univ * (((4 * π) ^ (3 / 2))⁻¹ * s ^ (-(3 / 2))) = m.real univ * ((4 * π) ^ (3 / 2))⁻¹ * s ^ (-3 / 2)
        norm_num; /-> ⊢ m.real univ * (((4 * π) ^ (3 / 2))⁻¹ * s ^ (-(3 / 2))) = m.real univ * ((4 * π) ^ (3 / 2))⁻¹ * s ^ (-(3 / 2)) -/ ring

lemma bg_rep (n : ℕ) (x : Space) :
    IntegrableOn (fun s => ∫ σ in Q n, hk s (‖x - pt σ‖^2)) (Ioi 0) ∧
    background n x = 4*π * ∫ s in Ioi 0, ∫ σ in Q n, hk s (‖x - pt σ‖^2) := by
  have hd : Measurable (fun σ => x - pt σ) := measurable_const.sub pt_meas
  have h := lemT (volume.restrict (Q n)) (fun _ => 1) (fun σ => x - pt σ) (integrable_const _)
    (fun _ => zero_le_one) measurable_const hd ((6.448:ℝ)^3)⁻¹ _
    (fun s hs => by simpa using hkQ_le n x s hs)
    (fun s hs => by simpa using hk_le_B (volume.restrict (Q n)) _ hd s hs)
  --> h : Integrable (fun w => 1 * (1 / ‖x - pt w‖)) (volume.restrict (Q n)) ∧ IntegrableOn (fun s => ∫ (w : Fin 3 → ℝ) in Q n, 1 * hk s (‖x - pt w‖ ^ 2)) (Ioi 0) volume ∧ ∫ (w : Fin 3 → ℝ) in Q n, 1 * (1 / ‖x - pt w‖) = 4 * π * ∫ (s : ℝ) in Ioi 0, ∫ (w : Fin 3 → ℝ) in Q n, 1 * hk s (‖x - pt w‖ ^ 2)
  simp only [one_mul] at h
  --> h : Integrable (fun w => 1 / ‖x - pt w‖) (volume.restrict (Q n)) ∧ IntegrableOn (fun s => ∫ (w : Fin 3 → ℝ) in Q n, hk s (‖x - pt w‖ ^ 2)) (Ioi 0) volume ∧ ∫ (w : Fin 3 → ℝ) in Q n, 1 / ‖x - pt w‖ = 4 * π * ∫ (s : ℝ) in Ioi 0, ∫ (w : Fin 3 → ℝ) in Q n, hk s (‖x - pt w‖ ^ 2)
  exact ⟨h.2.1, h.2.2⟩

lemma self_rep (n : ℕ) :
    IntegrableOn (fun s => ∫ σ in Q n, ∫ τ in Q n, hk s (‖pt σ - pt τ‖^2)) (Ioi 0) ∧
    ∫ t in Q n, background n (pt t) = 4*π * ∫ s in Ioi 0, ∫ σ in Q n, ∫ τ in Q n, hk s (‖pt σ - pt τ‖^2) := by
  set m := (volume.restrict (Q n)).prod (volume.restrict (Q n))
  have hd : Measurable (fun p : (Fin 3 → ℝ) × (Fin 3 → ℝ) => pt p.1 - pt p.2) :=
    (pt_meas.comp measurable_fst).sub (pt_meas.comp measurable_snd)
  have hp : ∀ s, 0 < s → ∫ p, hk s (‖pt p.1 - pt p.2‖^2) ∂m = ∫ σ in Q n, ∫ τ in Q n, hk s (‖pt σ - pt τ‖^2) :=
    fun s hs => integral_prod _ (hk_bdd_integrable m s hs _ hd)
  have h := lemT m (fun _ => 1) (fun p => pt p.1 - pt p.2) (integrable_const _)
    (fun _ => zero_le_one) measurable_const hd ((volume.restrict (Q n)).real univ * ((6.448:ℝ)^3)⁻¹) _
    (fun s hs => by
      --> s : ℝ;  hs : 0 < s
      --> ⊢ ∫ (w : (Fin 3 → ℝ) × (Fin 3 → ℝ)), 1 * hk s (‖pt w.1 - pt w.2‖ ^ 2) ∂m ≤ (volume.restrict (Q n)).real univ * (6.448 ^ 3)⁻¹
      simp only [one_mul]
      --> ⊢ ∫ (w : (Fin 3 → ℝ) × (Fin 3 → ℝ)), hk s (‖pt w.1 - pt w.2‖ ^ 2) ∂m ≤ …
      rw [hp s hs]
      --> ⊢ ∫ (σ : Fin 3 → ℝ) (τ : Fin 3 → ℝ) in Q n, hk s (‖pt σ - pt τ‖ ^ 2) ≤ …
      calc _ ≤ ∫ σ in Q n, ((6.448:ℝ)^3)⁻¹ := by
            refine integral_mono_of_nonneg (Filter.Eventually.of_forall fun σ => integral_nonneg fun τ => hk_nonneg _ _ hs)
              (integrable_const _) (Filter.Eventually.of_forall fun σ => hkQ_le n _ s hs)
        _ = _ := by rw [integral_const, smul_eq_mul])
    (fun s hs => by simpa using hk_le_B m _ hd s hs)
  --> h : Integrable (fun w => 1 * (1 / ‖pt w.1 - pt w.2‖)) m ∧ IntegrableOn (fun s => ∫ (w : (Fin 3 → ℝ) × (Fin 3 → ℝ)), 1 * hk s (‖pt w.1 - pt w.2‖ ^ 2) ∂m) (Ioi 0) volume ∧ ∫ (w : (Fin 3 → ℝ) × (Fin 3 → ℝ)), 1 * (1 / ‖pt w.1 - pt w.2‖) ∂m = 4 * π * ∫ (s : ℝ) in Ioi 0, ∫ (w : (Fin 3 → ℝ) × (Fin 3 → ℝ)), 1 * hk s (‖pt w.1 - pt w.2‖ ^ 2) ∂m
  simp only [one_mul] at h
  --> h : Integrable (fun w => 1 / ‖pt w.1 - pt w.2‖) m ∧ IntegrableOn (fun s => ∫ (w : (Fin 3 → ℝ) × (Fin 3 → ℝ)), hk s (‖pt w.1 - pt w.2‖ ^ 2) ∂m) (Ioi 0) volume ∧ ∫ (w : (Fin 3 → ℝ) × (Fin 3 → ℝ)), 1 / ‖pt w.1 - pt w.2‖ ∂m = 4 * π * ∫ (s : ℝ) in Ioi 0, ∫ (w : (Fin 3 → ℝ) × (Fin 3 → ℝ)), hk s (‖pt w.1 - pt w.2‖ ^ 2) ∂m
  refine ⟨h.2.1.congr_fun (fun s hs => hp s hs) measurableSet_Ioi, ?_⟩
  --> ⊢ ∫ (t : Fin 3 → ℝ) in Q n, background n (pt t) = 4 * π * ∫ (s : ℝ) in Ioi 0, ∫ (σ : Fin 3 → ℝ) (τ : Fin 3 → ℝ) in Q n, hk s (‖pt σ - pt τ‖ ^ 2)
  have e1 : ∫ t in Q n, background n (pt t) = ∫ p, 1 / ‖pt p.1 - pt p.2‖ ∂m := (integral_prod _ h.1).symm
  rw [e1, h.2.2, setIntegral_congr_fun measurableSet_Ioi (fun s hs => hp s hs)]
end

section
open MeasureTheory Real Set

lemma int_lin4 {Ω : Type*} [MeasurableSpace Ω] (m : Measure Ω) (f1 f2 f3 f4 : Ω → ℝ) (c : ℝ)
    (i1 : Integrable f1 m) (i2 : Integrable f2 m) (i3 : Integrable f3 m) (i4 : Integrable f4 m) :
    ∫ s, (c * f1 s + 2 * f2 s - 2 * f3 s + f4 s) ∂m = c * ∫ s, f1 s ∂m + 2 * ∫ s, f2 s ∂m - 2 * ∫ s, f3 s ∂m + ∫ s, f4 s ∂m := by
  have j1 : Integrable (fun s => c * f1 s) m := i1.const_mul c
  have j2 : Integrable (fun s => 2 * f2 s) m := i2.const_mul 2
  have j3 : Integrable (fun s => 2 * f3 s) m := i3.const_mul 2
  have j12 : Integrable (fun s => c * f1 s + 2 * f2 s) m := j1.add j2
  have j123 : Integrable (fun s => c * f1 s + 2 * f2 s - 2 * f3 s) m := j12.sub j3
  rw [integral_add j123 i4, integral_sub j12 j3, integral_add j1 j2, integral_const_mul,
    integral_const_mul, integral_const_mul]

lemma pointwise (n N : ℕ) (x : Fin N → Space) (hx : Function.Injective x) (a : ℝ) (ha : 0 < a) :
    -(N * (4*π*(((4*π)^(3/2:ℝ))⁻¹ * (2*a)^(-1/2:ℝ) + a * ((6.448:ℝ)^3)⁻¹))) ≤ coulomb n x := by
  set μ : Measure Space := Measure.count.map x with hμ
  set ν : Measure Space := (volume.restrict (Q n)).map pt with hν
  have int_mu : ∀ f : Space → ℝ, Measurable f → ∫ u, f u ∂μ = ∑ i, f (x i) := by
    intro f hf
    --> f : Space → ℝ;  hf : Measurable f
    rw [hμ, integral_map (measurable_from_top).aemeasurable hf.aestronglyMeasurable, integral_count]
  have int_nu : ∀ f : Space → ℝ, Measurable f → ∫ u, f u ∂ν = ∫ σ in Q n, f (pt σ) := by
    intro f hf
    --> f : Space → ℝ;  hf : Measurable f
    rw [hν, integral_map pt_meas.aemeasurable hf.aestronglyMeasurable]
  set aS : ℝ → ℝ := fun s => ∑ i, ∑ j ∈ Finset.Iio i, hk s (‖x i - x j‖^2) with haS
  set bS : ℝ → ℝ := fun s => ∑ i, ∫ σ in Q n, hk s (‖x i - pt σ‖^2) with hbS
  set cS : ℝ → ℝ := fun s => ∫ σ in Q n, ∫ τ in Q n, hk s (‖pt σ - pt τ‖^2) with hcS
  have hm1 : ∀ t (u : Space), Measurable (fun v : Space => hk t (‖u - v‖^2)) := by
    intro t u; /-> t : ℝ;  u : Space -/ exact (hk_cont t).measurable.comp ((measurable_const.sub measurable_id).norm.pow_const 2)
  have hm1' : ∀ t (v : Space), Measurable (fun u : Space => hk t (‖u - v‖^2)) := by
    intro t u; /-> t : ℝ;  u : Space  ⊢ Measurable fun u_1 => hk t (‖u_1 - u‖ ^ 2) -/ exact (hk_cont t).measurable.comp ((measurable_id.sub measurable_const).norm.pow_const 2)
  have hm2 : ∀ t, Measurable (fun u : Space => ∫ σ in Q n, hk t (‖u - pt σ‖^2)) := by
    intro t
    --> t : ℝ
    have hc : Continuous (fun p : Space × (Fin 3 → ℝ) => hk t (‖p.1 - pt p.2‖^2)) := by
      exact (hk_cont t).comp (((continuous_fst.sub (pt_cont.comp continuous_snd)).norm).pow 2)
    exact (hc.stronglyMeasurable.integral_prod_right (ν := volume.restrict (Q n))).measurable
  have PD : ∀ s, 0 < s → 0 ≤ N * hk (s+2*a) 0 + 2 * aS (s+2*a) - 2 * bS (s+a) + cS s := by
    intro s hs
    --> s : ℝ;  hs : 0 < s
    have h := lemPD μ ν a s ha.le hs
    --> h : 0 ≤ ∫ (u : Space), ∫ (v : Space), hk (s + 2 * a) (‖u - v‖ ^ 2) ∂μ ∂μ - 2 * ∫ (u : Space), ∫ (v : Space), hk (s + a) (‖u - v‖ ^ 2) ∂ν ∂μ + ∫ (u : Space), ∫ (v : Space), hk s (‖u - v‖ ^ 2) ∂ν ∂ν
    have e1 : ∫ u, ∫ v, hk (s+2*a) (‖u - v‖^2) ∂μ ∂μ = N * hk (s+2*a) 0 + 2 * aS (s+2*a) := by
      simp_rw [int_mu _ (hm1 _ _)]
      --> ⊢ ∫ (u : Space), ∑ i, hk (s + 2 * a) (‖u - x i‖ ^ 2) ∂μ = ↑N * hk (s + 2 * a) 0 + 2 * aS (s + 2 * a)
      rw [int_mu _ (Finset.measurable_sum _ fun j _ => hm1' _ _)]
      --> ⊢ ∑ i, ∑ i_1, hk (s + 2 * a) (‖x i - x i_1‖ ^ 2) = ↑N * hk (s + 2 * a) 0 + 2 * aS (s + 2 * a)
      rw [sum_sym _ (fun i j => by rw [norm_sub_rev])]
      --> ⊢ ∑ i, hk (s + 2 * a) (‖x i - x i‖ ^ 2) + 2 * ∑ i, ∑ j < i, hk (s + 2 * a) (‖x i - x j‖ ^ 2) = …
      simp [haS]
    have e2 : ∫ u, ∫ v, hk (s+a) (‖u - v‖^2) ∂ν ∂μ = bS (s+a) := by
      simp_rw [int_nu _ (hm1 _ _)]
      --> ⊢ ∫ (u : Space), ∫ (σ : Fin 3 → ℝ) in Q n, hk (s + a) (‖u - pt σ‖ ^ 2) ∂μ = bS (s + a)
      rw [int_mu _ (hm2 _)]
    have e3 : ∫ u, ∫ v, hk s (‖u - v‖^2) ∂ν ∂ν = cS s := by
      simp_rw [int_nu _ (hm1 _ _)]
      --> ⊢ ∫ (u : Space), ∫ (σ : Fin 3 → ℝ) in Q n, hk s (‖u - pt σ‖ ^ 2) ∂ν = cS s
      rw [int_nu _ (hm2 _)]
    rw [e1, e2, e3] at h; /-> h : 0 ≤ ↑N * hk (s + 2 * a) 0 + 2 * aS (s + 2 * a) - 2 * bS (s + a) + cS s -/ exact h
  have hne : ∀ i j : Fin N, j ∈ Finset.Iio i → 0 < ‖x i - x j‖ := by
    intro i j hj
    --> i j : Fin N;  hj : j ∈ Finset.Iio i
    rw [norm_pos_iff, sub_ne_zero]
    --> ⊢ x i ≠ x j
    intro h; have := hx h; subst this; /-> hj : i ∈ Finset.Iio i;  h : x i = x i  ⊢ False -/ simp at hj
  have ia : IntegrableOn aS (Ioi 0) :=
    integrable_finsetSum _ fun i _ => integrable_finsetSum _ fun j hj => hk_integrableOn _ (hne i j hj)
  have ib : IntegrableOn bS (Ioi 0) := integrable_finsetSum _ fun i _ => (bg_rep n (x i)).1
  have ic : IntegrableOn cS (Ioi 0) := (self_rep n).1
  have hVa : ∑ i, ∑ j ∈ Finset.Iio i, 1 / ‖x i - x j‖ = 4*π * ∫ s in Ioi 0, aS s := by
    simp only [haS]
    --> ⊢ ∑ i, ∑ j < i, 1 / ‖x i - x j‖ = 4 * π * ∫ (s : ℝ) in Ioi 0, ∑ i, ∑ j < i, hk s (‖x i - x j‖ ^ 2)
    rw [integral_finsetSum _ fun i _ => integrable_finsetSum _ fun j hj => hk_integrableOn _ (hne i j hj),
      Finset.mul_sum]
    --> ⊢ ∑ i, ∑ j < i, 1 / ‖x i - x j‖ = ∑ i, 4 * π * ∫ (a : ℝ) in Ioi 0, ∑ i_1 < i, hk a (‖x i - x i_1‖ ^ 2)
    refine Finset.sum_congr rfl fun i _ => ?_
    --> i : Fin N;  x✝ : i ∈ Finset.univ
    --> ⊢ ∑ j < i, 1 / ‖x i - x j‖ = 4 * π * ∫ (a : ℝ) in Ioi 0, ∑ i_1 < i, hk a (‖x i - x i_1‖ ^ 2)
    rw [integral_finsetSum _ fun j hj => hk_integrableOn _ (hne i j hj), Finset.mul_sum]
    --> ⊢ ∑ j < i, 1 / ‖x i - x j‖ = ∑ i_1 < i, 4 * π * ∫ (a : ℝ) in Ioi 0, hk a (‖x i - x i_1‖ ^ 2)
    exact Finset.sum_congr rfl fun j _ => coulomb_rep' _ (norm_nonneg _)
  have hVb : ∑ i, background n (x i) = 4*π * ∫ s in Ioi 0, bS s := by
    simp only [hbS]
    --> ⊢ ∑ i, background n (x i) = 4 * π * ∫ (s : ℝ) in Ioi 0, ∑ i, ∫ (σ : Fin 3 → ℝ) in Q n, hk s (‖x i - pt σ‖ ^ 2)
    rw [integral_finsetSum _ fun i _ => (bg_rep n (x i)).1, Finset.mul_sum]
    --> ⊢ ∑ i, background n (x i) = ∑ i, 4 * π * ∫ (a : ℝ) in Ioi 0, ∫ (σ : Fin 3 → ℝ) in Q n, hk a (‖x i - pt σ‖ ^ 2)
    exact Finset.sum_congr rfl fun i _ => (bg_rep n (x i)).2
  have hVc : ∫ t in Q n, background n (pt t) = 4*π * ∫ s in Ioi 0, cS s := (self_rep n).2
  have hV : coulomb n x = 4*π * ((∫ s in Ioi 0, aS s) - (∫ s in Ioi 0, bS s) + (∫ s in Ioi 0, cS s)/2) := by
    have : coulomb n x = (∑ i, ∑ j ∈ Finset.Iio i, 1 / ‖x i - x j‖) - (∑ i, background n (x i)) +
      (∫ t in Q n, background n (pt t)) / 2 := rfl
    rw [this, hVa, hVb, hVc]; /-> ⊢ ((4 * π * ∫ (s : ℝ) in Ioi 0, aS s) - 4 * π * ∫ (s : ℝ) in Ioi 0, bS s) + (4 * π * ∫ (s : ℝ) in Ioi 0, cS s) / 2 = … -/ ring
  have h2a : (0:ℝ) < 2*a := by positivity
  have a0 : ∀ s, 0 < s → 0 ≤ aS s := fun s hs =>
    Finset.sum_nonneg fun i _ => Finset.sum_nonneg fun j _ => hk_nonneg _ _ hs
  have key : 0 ≤ N * (∫ s in Ioi (2*a), hk s 0) + 2 * (∫ s in Ioi (2*a), aS s) - 2 * (∫ s in Ioi a, bS s)
      + ∫ s in Ioi 0, cS s := by
    have h := int_lin4 (volume.restrict (Ioi 0)) (fun s => hk (s+2*a) 0) (fun s => aS (s+2*a))
      (fun s => bS (s+a)) cS N
      (shift_integrable (fun s => hk s 0) _ (hk_zero_int _ h2a).1)
      (shift_integrable aS _ (ia.mono_set (Ioi_subset_Ioi h2a.le)))
      (shift_integrable bS _ (ib.mono_set (Ioi_subset_Ioi ha.le))) ic
    --> h : ∫ (s : ℝ) in Ioi 0, ↑N * hk (s + 2 * a) 0 + 2 * aS (s + 2 * a) - 2 * bS (s + a) + cS s = (((↑N * ∫ (s : ℝ) in Ioi 0, hk (s + 2 * a) 0) + 2 * ∫ (s : ℝ) in Ioi 0, aS (s + 2 * a)) - 2 * ∫ (s : ℝ) in Ioi 0, bS (s + a)) + ∫ (s : ℝ) in Ioi 0, cS s
    rw [shift_int (fun s => hk s 0), shift_int aS, shift_int bS] at h
    --> h : … = (((↑N * ∫ (s : ℝ) in Ioi (2 * a), hk s 0) + 2 * ∫ (s : ℝ) in Ioi (2 * a), aS s) - 2 * ∫ (s : ℝ) in Ioi a, bS s) + ∫ (s : ℝ) in Ioi 0, cS s
    rw [← h]
    --> ⊢ 0 ≤ ∫ (s : ℝ) in Ioi 0, ↑N * hk (s + 2 * a) 0 + 2 * aS (s + 2 * a) - 2 * bS (s + a) + cS s
    exact setIntegral_nonneg measurableSet_Ioi fun s hs => PD s hs
  have k1 : ∫ s in Ioi (2*a), aS s ≤ ∫ s in Ioi 0, aS s :=
    setIntegral_mono_set ia ((ae_restrict_mem measurableSet_Ioi).mono fun s hs => a0 s hs)
      (Ioi_subset_Ioi h2a.le).eventuallyLE
  have k2 : ∫ s in Ioi 0, bS s ≤ a * (N * ((6.448:ℝ)^3)⁻¹) + ∫ s in Ioi a, bS s := by
    rw [← Ioc_union_Ioi_eq_Ioi ha.le, setIntegral_union (Ioc_disjoint_Ioi le_rfl) measurableSet_Ioi
      (ib.mono_set Ioc_subset_Ioi_self) (ib.mono_set (Ioi_subset_Ioi ha.le))]
    --> ⊢ (∫ (x : ℝ) in Ioc 0 a, bS x) + ∫ (x : ℝ) in Ioi a, bS x ≤ a * (↑N * (6.448 ^ 3)⁻¹) + ∫ (s : ℝ) in Ioi a, bS s
    have : ∫ s in Ioc 0 a, bS s ≤ ∫ s in Ioc 0 a, (N * ((6.448:ℝ)^3)⁻¹ : ℝ) := by
      refine setIntegral_mono_on (ib.mono_set Ioc_subset_Ioi_self) (integrable_const _) measurableSet_Ioc fun s hs => ?_
      --> s : ℝ;  hs : s ∈ Ioc 0 a  ⊢ bS s ≤ ↑N * (6.448 ^ 3)⁻¹
      calc bS s ≤ ∑ i : Fin N, ((6.448:ℝ)^3)⁻¹ := Finset.sum_le_sum fun i _ => hkQ_le n _ s hs.1
        _ = _ := by simp
    have e : ∫ s in Ioc 0 a, (N * ((6.448:ℝ)^3)⁻¹ : ℝ) = a * (N * ((6.448:ℝ)^3)⁻¹) := by
      simp [ha.le]
    linarith
  rw [(hk_zero_int _ h2a).2] at key
  --> key : 0 ≤ ((↑N * (2 * ((4 * π) ^ (3 / 2))⁻¹ * (2 * a) ^ (-1 / 2)) + 2 * ∫ (s : ℝ) in Ioi (2 * a), aS s) - 2 * ∫ (s : ℝ) in Ioi a, bS s) + ∫ (s : ℝ) in Ioi 0, cS s
  rw [hV]
  --> ⊢ … ≤ 4 * π * (((∫ (s : ℝ) in Ioi 0, aS s) - ∫ (s : ℝ) in Ioi 0, bS s) + (∫ (s : ℝ) in Ioi 0, cS s) / 2)
  have hpi : (0:ℝ) < 4*π := by positivity
  have : -(N * (((4*π)^(3/2:ℝ))⁻¹ * (2*a)^(-1/2:ℝ) + a * ((6.448:ℝ)^3)⁻¹)) ≤
      (∫ s in Ioi 0, aS s) - (∫ s in Ioi 0, bS s) + (∫ s in Ioi 0, cS s)/2 := by
    linarith
  nlinarith
end

section
open MeasureTheory Real Set

lemma const_val : 4*π*(((4*π)^(3/2:ℝ))⁻¹ * (2*((6.448:ℝ)^2/(8*π)))^(-1/2:ℝ) + ((6.448:ℝ)^2/(8*π)) * ((6.448:ℝ)^3)⁻¹)
    = 3/(2*6.448) := by
  have h6 : (4*π)^(3/2:ℝ) = 4*π*√(4*π) := by
    rw [show (3/2:ℝ) = 1 + 1/2 by norm_num, rpow_add (by positivity), rpow_one, sqrt_eq_rpow]
  have h7 : (2*((6.448:ℝ)^2/(8*π)))^(-1/2:ℝ) = √(4*π)/6.448 := by
    rw [show (-1/2:ℝ) = -(1/2) by norm_num, rpow_neg (by positivity), ← sqrt_eq_rpow,
      show 2*((6.448:ℝ)^2/(8*π)) = 6.448^2/(4*π) by field_simp; ring, sqrt_div (by positivity),
      sqrt_sq (by norm_num), inv_div]
  rw [h6, h7]
  --> ⊢ 4 * π * ((4 * π * √(4 * π))⁻¹ * (√(4 * π) / 6.448) + 6.448 ^ 2 / (8 * π) * (6.448 ^ 3)⁻¹) = 3 / (2 * 6.448)
  have : 0 < √(4*π) := by positivity
  field_simp
  --> ⊢ (8 + 4) * 2 = 8 * 3
  ring

lemma ae_inj (N : ℕ) : ∀ᵐ x : Fin N → Space, Function.Injective x := …  -- left out, as it's proved elsewhere

theorem lower : Claim (-0.23264) := by
  refine Filter.Eventually.of_forall fun n ψ hψ => ?_
  --> n : ℕ;  ψ : (Fin (n ^ 3) → Space) → ℝ;  hψ : IsState (n ^ 3) (n ^ 3 / 2) ψ
  --> ⊢ ↑n ^ 3 * -0.23264 ≤ energy (coulomb n) ψ
  obtain ⟨-, -, -, hnorm⟩ := hψ
  --> hnorm : ∫ (x : Fin (n ^ 3) → Space), ψ x ^ 2 = 1
  have hI : Integrable (fun x => ψ x ^ 2) := by
    by_contra h; rw [integral_undef h] at hnorm; /-> hnorm : 0 = 1;  h : ¬Integrable (fun x => ψ x ^ 2) volume  ⊢ False -/ norm_num at hnorm
  have hkin : 0 ≤ kinetic ψ := by
    unfold kinetic
    --> ⊢ 0 ≤ 1 / 2 * ∫ (x : Fin (n ^ 3) → Space), ∑ i, ∑ k, (fderiv ℝ ψ x) (Pi.single i (EuclideanSpace.single k 1)) ^ 2
    exact mul_nonneg (by norm_num) (integral_nonneg fun x => by positivity)
  have hpw : ∀ᵐ x : Fin (n^3) → Space, -(((n^3 : ℕ) : ℝ) * (3/(2*6.448))) * ψ x ^ 2 ≤ coulomb n x * ψ x ^ 2 := by
    filter_upwards [ae_inj (n^3)] with x hx
    --> x : Fin (n ^ 3) → Space;  hx : Function.Injective x
    have := pointwise n (n^3) x hx ((6.448:ℝ)^2/(8*π)) (by positivity)
    --> this : -(↑(n ^ 3) * (4 * π * (((4 * π) ^ (3 / 2))⁻¹ * (2 * (6.448 ^ 2 / (8 * π))) ^ (-1 / 2) + 6.448 ^ 2 / (8 * π) * (6.448 ^ 3)⁻¹))) ≤ coulomb n x
    rw [const_val] at this
    --> this : -(↑(n ^ 3) * (3 / (2 * 6.448))) ≤ coulomb n x
    exact mul_le_mul_of_nonneg_right this (by positivity)
  have hpot : -(((n^3 : ℕ) : ℝ) * (3/(2*6.448))) ≤ ∫ x, coulomb n x * ψ x ^ 2 := by
    by_cases hi : Integrable (fun x => coulomb n x * ψ x ^ 2)
    --> hi : Integrable (fun x => coulomb n x * ψ x ^ 2) volume
    · have := integral_mono_ae (hI.const_mul _) hi hpw
      --> this : ∫ (x : Fin (n ^ 3) → Space), -(↑(n ^ 3) * (3 / (2 * 6.448))) * ψ x ^ 2 ≤ ∫ (x : Fin (n ^ 3) → Space), coulomb n x * ψ x ^ 2
      rw [integral_const_mul, hnorm, mul_one] at this
      --> this : -(↑(n ^ 3) * (3 / (2 * 6.448))) ≤ ∫ (x : Fin (n ^ 3) → Space), coulomb n x * ψ x ^ 2
      exact this
    --> hi : ¬Integrable (fun x => coulomb n x * ψ x ^ 2) volume
    · rw [integral_undef hi]
      --> ⊢ -(↑(n ^ 3) * (3 / (2 * 6.448))) ≤ 0
      have : (0:ℝ) ≤ ((n^3 : ℕ) : ℝ) * (3/(2*6.448)) := by positivity
      linarith
  unfold energy
  --> ⊢ ↑n ^ 3 * -0.23264 ≤ kinetic ψ + ∫ (x : Fin (n ^ 3) → Space), coulomb n x * ψ x ^ 2
  have hn : (0:ℝ) ≤ ((n^3 : ℕ) : ℝ) := by positivity
  push_cast at hpot hn ⊢
  --> hpot : -(↑n ^ 3 * (3 / (2 * 6.448))) ≤ ∫ (x : Fin (n ^ 3) → Space), coulomb n x * ψ x ^ 2
  --> hn : 0 ≤ ↑n ^ 3
  nlinarith
end

section
open MeasureTheory Real Set Equiv

noncomputable def slater {N : ℕ} (a : Fin N → Fin N → Space → ℝ) (x : Fin N → Space) : ℝ :=
  ∑ σ : Perm (Fin N), ((Perm.sign σ : ℤ) : ℝ) * ∏ i, a i (σ i) (x i)

lemma lemG {N : ℕ} (a b : Fin N → Fin N → Space → ℝ)
    (hint : ∀ i j l, Integrable (fun y => a i j y * b i l y)) :
    ∫ x, slater a x * slater b x =
      ∑ σ : Perm (Fin N), ∑ τ : Perm (Fin N), ((Perm.sign σ : ℤ) : ℝ) * ((Perm.sign τ : ℤ) : ℝ) *
        ∏ i, ∫ y, a i (σ i) y * b i (τ i) y := by
  have h1 : ∀ x, slater a x * slater b x = ∑ σ : Perm (Fin N), ∑ τ : Perm (Fin N),
      ((Perm.sign σ : ℤ) : ℝ) * ((Perm.sign τ : ℤ) : ℝ) * ∏ i, (a i (σ i) (x i) * b i (τ i) (x i)) := by
    intro x
    --> x : Fin N → Space
    simp only [slater, Finset.sum_mul_sum, Finset.prod_mul_distrib]
    --> ⊢ ∑ i, ∑ j, (↑↑(Perm.sign i) * ∏ i_1, a i_1 (i i_1) (x i_1)) * (↑↑(Perm.sign j) * ∏ i, b i (j i) (x i)) = ∑ x_1, ∑ x_2, ↑↑(Perm.sign x_1) * ↑↑(Perm.sign x_2) * ((∏ x_3, a x_3 (x_1 x_3) (x x_3)) * ∏ x_3, b x_3 (x_2 x_3) (x x_3))
    refine Finset.sum_congr rfl fun σ _ => Finset.sum_congr rfl fun τ _ => by ring
  have hI : ∀ σ τ : Perm (Fin N), Integrable (fun x : Fin N → Space =>
      ((Perm.sign σ : ℤ) : ℝ) * ((Perm.sign τ : ℤ) : ℝ) * ∏ i, (a i (σ i) (x i) * b i (τ i) (x i))) := by
    intro σ τ
    --> σ τ : Perm (Fin N)
    exact (Integrable.fintype_prod (f := fun i y => a i (σ i) y * b i (τ i) y)
      (μ := fun _ => volume) (fun i => hint i _ _)).const_mul _
  simp_rw [h1]
  --> ⊢ ∫ (x : Fin N → Space), ∑ σ, ∑ τ, ↑↑(Perm.sign σ) * ↑↑(Perm.sign τ) * ∏ i, a i (σ i) (x i) * b i (τ i) (x i) = …
  rw [integral_finsetSum _ fun σ _ => integrable_finsetSum _ fun τ _ => hI σ τ]
  --> ⊢ ∑ i, ∫ (a_1 : Fin N → Space), ∑ i_1, ↑↑(Perm.sign i) * ↑↑(Perm.sign i_1) * ∏ i_2, a i_2 (i i_2) (a_1 i_2) * b i_2 (i_1 i_2) (a_1 i_2) ∂volume = …
  refine Finset.sum_congr rfl fun σ _ => ?_
  --> σ : Perm (Fin N);  x✝ : σ ∈ Finset.univ
  --> ⊢ ∫ (a_1 : Fin N → Space), ∑ i, ↑↑(Perm.sign σ) * ↑↑(Perm.sign i) * ∏ i_1, a i_1 (σ i_1) (a_1 i_1) * b i_1 (i i_1) (a_1 i_1) ∂volume = …
  rw [integral_finsetSum _ fun τ _ => hI σ τ]
  --> ⊢ ∑ i, ∫ (a_1 : Fin N → Space), … ∂volume = …
  refine Finset.sum_congr rfl fun τ _ => ?_
  --> τ : Perm (Fin N);  x✝ : τ ∈ Finset.univ
  --> ⊢ ∫ (a_1 : Fin N → Space), ↑↑(Perm.sign σ) * ↑↑(Perm.sign τ) * ∏ i, a i (σ i) (a_1 i) * b i (τ i) (a_1 i) ∂volume = …
  rw [integral_const_mul]
  --> ⊢ ↑↑(Perm.sign σ) * ↑↑(Perm.sign τ) * ∫ (a_1 : Fin N → Space), … ∂volume = …
  congr 1
  --> ⊢ ∫ (a_1 : Fin N → Space), ∏ i, a i (σ i) (a_1 i) * b i (τ i) (a_1 i) ∂volume = ∏ i, ∫ (y : Space), a i (σ i) y * b i (τ i) y
  exact integral_fintype_prod_volume_eq_prod (fun i y => a i (σ i) y * b i (τ i) y)

lemma sign_sq {N : ℕ} (σ : Perm (Fin N)) : ((Perm.sign σ : ℤ) : ℝ) * ((Perm.sign σ : ℤ) : ℝ) = 1 := by
  rcases Int.units_eq_one_or (Perm.sign σ) with h | h <;> simp [h]

lemma perm_two {N : ℕ} (σ τ : Perm (Fin N)) (a b : Fin N) (hab : a ≠ b)
    (h : ∀ i, i ≠ a → i ≠ b → τ i = σ i) : τ = σ ∨ τ = σ * swap a b := by
  have hρ : ∀ i, i ≠ a → i ≠ b → (σ⁻¹ * τ) i = i := by
    intro i h1 h2; /-> i : Fin N;  h1 : i ≠ a;  h2 : i ≠ b -/ simp [h i h1 h2]
  set ρ := σ⁻¹ * τ with hρd
  have hτ : τ = σ * ρ := by simp [hρd]
  have ha : ρ a = a ∨ ρ a = b := by
    by_contra hc; push Not at hc
    --> hc : ρ a ≠ a ∧ ρ a ≠ b  ⊢ False
    have := hρ (ρ a) hc.1 hc.2
    --> this : ρ (ρ a) = ρ a
    exact hc.1 (ρ.injective this)
  have hb : ρ b = a ∨ ρ b = b := by
    by_contra hc; push Not at hc
    --> hc : ρ b ≠ a ∧ ρ b ≠ b  ⊢ False
    have := hρ (ρ b) hc.1 hc.2
    --> this : ρ (ρ b) = ρ b
    exact hc.2 (ρ.injective this)
  rcases ha with ha | ha
  --> ha : ρ a = a
  · left
    --> ⊢ τ = σ
    have hb' : ρ b = b := by
      rcases hb with hb | hb
      --> hb : ρ b = a
      · exact absurd (ρ.injective (ha.trans hb.symm)) hab
      --> hb : ρ b = b
      · exact hb
    have : ρ = 1 := by
      ext i
      --> i : Fin N  ⊢ ↑(ρ i) = ↑(1 i)
      by_cases h1 : i = a
      --> h1 : i = a
      · subst h1; /-> hab : i ≠ b;  h : ∀ (i_1 : Fin N), i_1 ≠ i → i_1 ≠ b → τ i_1 = σ i_1;  hρ : ∀ (i_1 : Fin N), i_1 ≠ i → i_1 ≠ b → ρ i_1 = i_1;  hb : ρ b = i ∨ ρ b = b;  ha : ρ i = i -/ simp [ha]
      --> h1 : ¬i = a
      by_cases h2 : i = b
      --> h2 : i = b
      · subst h2; /-> hab : a ≠ i;  h : ∀ (i_1 : Fin N), i_1 ≠ a → i_1 ≠ i → τ i_1 = σ i_1;  hρ : ∀ (i_1 : Fin N), i_1 ≠ a → i_1 ≠ i → ρ i_1 = i_1;  hb : ρ i = a ∨ ρ i = i;  hb' : ρ i = i -/ simp [hb']
      --> h2 : ¬i = b
      simp [hρ i h1 h2]
    rw [hτ, this, mul_one]
  --> ha : ρ a = b
  · right
    --> ⊢ τ = σ * swap a b
    have hb' : ρ b = a := by
      rcases hb with hb | hb
      --> hb : ρ b = a
      · exact hb
      --> hb : ρ b = b
      · exact absurd (ρ.injective (ha.trans hb.symm)) hab
    have : ρ = swap a b := by
      ext i
      --> i : Fin N  ⊢ ↑(ρ i) = ↑((swap a b) i)
      by_cases h1 : i = a
      --> h1 : i = a
      · subst h1; /-> hab : i ≠ b;  h : ∀ (i_1 : Fin N), i_1 ≠ i → i_1 ≠ b → τ i_1 = σ i_1;  hρ : ∀ (i_1 : Fin N), i_1 ≠ i → i_1 ≠ b → ρ i_1 = i_1;  hb : ρ b = i ∨ ρ b = b;  ha : ρ i = b;  hb' : ρ b = i  ⊢ ↑(ρ i) = ↑((swap i b) i) -/ simp [ha]
      --> h1 : ¬i = a
      by_cases h2 : i = b
      --> h2 : i = b
      · subst h2; /-> hab : a ≠ i;  h : ∀ (i_1 : Fin N), i_1 ≠ a → i_1 ≠ i → τ i_1 = σ i_1;  hρ : ∀ (i_1 : Fin N), i_1 ≠ a → i_1 ≠ i → ρ i_1 = i_1;  hb : ρ i = a ∨ ρ i = i;  ha : ρ a = i;  hb' : ρ i = a  ⊢ ↑(ρ i) = ↑((swap a i) i) -/ simp [hb']
      --> h2 : ¬i = b
      simp [hρ i h1 h2, swap_apply_of_ne_of_ne h1 h2]
    rw [hτ, this]

lemma comb2 {N : ℕ} (M : Fin N → Fin N → Fin N → ℝ) (s : Fin N → Fin N → ℝ) (a b : Fin N) (hab : a ≠ b)
    (hM : ∀ i, i ≠ a → i ≠ b → ∀ j l, M i j l = if j = l then s i j else 0) :
    ∑ σ : Perm (Fin N), ∑ τ : Perm (Fin N), ((Perm.sign σ : ℤ) : ℝ) * ((Perm.sign τ : ℤ) : ℝ) *
        ∏ i, M i (σ i) (τ i) =
    ∑ σ : Perm (Fin N), (∏ i ∈ (Finset.univ.erase a).erase b, s i (σ i)) *
      (M a (σ a) (σ a) * M b (σ b) (σ b) - M a (σ a) (σ b) * M b (σ b) (σ a)) := by
  refine Finset.sum_congr rfl fun σ _ => ?_
  --> σ : Perm (Fin N);  x✝ : σ ∈ Finset.univ
  --> ⊢ ∑ τ, ↑↑(Perm.sign σ) * ↑↑(Perm.sign τ) * ∏ i, M i (σ i) (τ i) = (∏ i ∈ (Finset.univ.erase a).erase b, s i (σ i)) * (M a (σ a) (σ a) * M b (σ b) (σ b) - M a (σ a) (σ b) * M b (σ b) (σ a))
  have hne : σ ≠ σ * swap a b := by
    intro h
    --> h : σ = σ * swap a b  ⊢ False
    have : swap a b = 1 := by simpa using h.symm
    exact hab (by simpa using (swap_eq_one_iff.mp this))
  have hb : b ∈ Finset.univ.erase a := Finset.mem_erase.mpr ⟨hab.symm, Finset.mem_univ b⟩
  have split : ∀ f : Fin N → ℝ, ∏ i, f i = (∏ i ∈ (Finset.univ.erase a).erase b, f i) * (f a * f b) := by
    intro f
    --> f : Fin N → ℝ
    rw [← Finset.mul_prod_erase Finset.univ f (Finset.mem_univ a), ← Finset.mul_prod_erase _ f hb]; /-> ⊢ f a * (f b * ∏ x ∈ (Finset.univ.erase a).erase b, f x) = … -/ ring
  rw [Finset.sum_eq_add σ (σ * swap a b) hne]
  --> ⊢ ↑↑(Perm.sign σ) * ↑↑(Perm.sign σ) * ∏ i, M i (σ i) (σ i) + ↑↑(Perm.sign σ) * ↑↑(Perm.sign (σ * swap a b)) * ∏ i, M i (σ i) ((σ * swap a b) i) = …
  · rw [sign_sq, Perm.sign_mul, Perm.sign_swap hab, split, split]
    --> ⊢ 1 * ((∏ i ∈ (Finset.univ.erase a).erase b, M i (σ i) (σ i)) * (M a (σ a) (σ a) * M b (σ b) (σ b))) + ↑↑(Perm.sign σ) * ↑↑(Perm.sign σ * -1) * ((∏ i ∈ (Finset.univ.erase a).erase b, M i (σ i) ((σ * swap a b) i)) * (M a (σ a) ((σ * swap a b) a) * M b (σ b) ((σ * swap a b) b))) = …
    have e1 : ∏ i ∈ (Finset.univ.erase a).erase b, M i (σ i) (σ i) = ∏ i ∈ (Finset.univ.erase a).erase b, s i (σ i) :=
      Finset.prod_congr rfl fun i hi => by
        --> i : Fin N;  hi : i ∈ (Finset.univ.erase a).erase b  ⊢ M i (σ i) (σ i) = s i (σ i)
        have h2 := Finset.ne_of_mem_erase hi
        --> h2 : i ≠ b
        have h1 := Finset.ne_of_mem_erase (Finset.mem_of_mem_erase hi)
        --> h1 : i ≠ a
        rw [hM i h1 h2]; /-> ⊢ (if σ i = σ i then s i (σ i) else 0) = s i (σ i) -/ simp
    have e2 : ∏ i ∈ (Finset.univ.erase a).erase b, M i (σ i) ((σ * swap a b) i) = ∏ i ∈ (Finset.univ.erase a).erase b, s i (σ i) :=
      Finset.prod_congr rfl fun i hi => by
        --> i : Fin N;  hi : i ∈ (Finset.univ.erase a).erase b  ⊢ M i (σ i) ((σ * swap a b) i) = s i (σ i)
        have h2 := Finset.ne_of_mem_erase hi
        --> h2 : i ≠ b
        have h1 := Finset.ne_of_mem_erase (Finset.mem_of_mem_erase hi)
        --> h1 : i ≠ a
        rw [hM i h1 h2]; /-> ⊢ (if σ i = (σ * swap a b) i then s i (σ i) else 0) = s i (σ i) -/ simp [swap_apply_of_ne_of_ne h1 h2]
    rw [e1, e2]
    --> ⊢ 1 * (… * (M a (σ a) (σ a) * M b (σ b) (σ b))) + ↑↑(Perm.sign σ) * ↑↑(Perm.sign σ * -1) * ((∏ i ∈ (Finset.univ.erase a).erase b, s i (σ i)) * (M a (σ a) ((σ * swap a b) a) * M b (σ b) ((σ * swap a b) b))) = (∏ i ∈ (Finset.univ.erase a).erase b, s i (σ i)) * …
    simp only [Perm.mul_apply, swap_apply_left, swap_apply_right]
    --> ⊢ … + … * (… * (M a (σ a) (σ b) * M b (σ b) (σ a))) = …
    have := sign_sq σ
    --> this : ↑↑(Perm.sign σ) * ↑↑(Perm.sign σ) = 1
    push_cast
    --> ⊢ … + ↑↑(Perm.sign σ) * (↑↑(Perm.sign σ) * -1) * … = …
    linear_combination (- (∏ i ∈ (Finset.univ.erase a).erase b, s i (σ i)) * (M a (σ a) (σ b) * M b (σ b) (σ a))) * this
  --> ⊢ ∀ c ∈ Finset.univ, c ≠ σ ∧ c ≠ σ * swap a b → ↑↑(Perm.sign σ) * ↑↑(Perm.sign c) * ∏ i, M i (σ i) (c i) = 0
  · intro τ _ hτ
    --> τ : Perm (Fin N);  a✝ : τ ∈ Finset.univ;  hτ : τ ≠ σ ∧ τ ≠ σ * swap a b
    --> ⊢ ↑↑(Perm.sign σ) * ↑↑(Perm.sign τ) * ∏ i, M i (σ i) (τ i) = 0
    have : ∃ i, i ≠ a ∧ i ≠ b ∧ τ i ≠ σ i := by
      by_contra hc; push Not at hc
      --> hc : ∀ (i : Fin N), i ≠ a → i ≠ b → τ i = σ i  ⊢ False
      rcases perm_two σ τ a b hab hc with h | h
      --> h : τ = σ
      · exact hτ.1 h
      --> h : τ = σ * swap a b
      · exact hτ.2 h
    obtain ⟨i, h1, h2, h3⟩ := this
    --> i : Fin N;  h1 : i ≠ a;  h2 : i ≠ b;  h3 : τ i ≠ σ i
    rw [Finset.prod_eq_zero (Finset.mem_univ i) (by rw [hM i h1 h2]; simp [Ne.symm h3]), mul_zero]
  --> ⊢ σ ∉ Finset.univ → ↑↑(Perm.sign σ) * ↑↑(Perm.sign σ) * ∏ i, M i (σ i) (σ i) = 0
  · simp
  --> ⊢ σ * swap a b ∉ Finset.univ → ↑↑(Perm.sign σ) * ↑↑(Perm.sign (σ * swap a b)) * ∏ i, M i (σ i) ((σ * swap a b) i) = 0
  · simp

lemma comb1 {N : ℕ} (M : Fin N → Fin N → Fin N → ℝ) (s : Fin N → Fin N → ℝ) (a : Fin N)
    (hM : ∀ i, i ≠ a → ∀ j l, M i j l = if j = l then s i j else 0) :
    ∑ σ : Perm (Fin N), ∑ τ : Perm (Fin N), ((Perm.sign σ : ℤ) : ℝ) * ((Perm.sign τ : ℤ) : ℝ) *
        ∏ i, M i (σ i) (τ i) = ∑ σ : Perm (Fin N), (∏ i ∈ Finset.univ.erase a, s i (σ i)) * M a (σ a) (σ a) := by
  refine Finset.sum_congr rfl fun σ _ => ?_
  --> σ : Perm (Fin N);  x✝ : σ ∈ Finset.univ
  --> ⊢ ∑ τ, ↑↑(Perm.sign σ) * ↑↑(Perm.sign τ) * ∏ i, M i (σ i) (τ i) = (∏ i ∈ Finset.univ.erase a, s i (σ i)) * M a (σ a) (σ a)
  rw [Finset.sum_eq_single σ]
  --> ⊢ ↑↑(Perm.sign σ) * ↑↑(Perm.sign σ) * ∏ i, M i (σ i) (σ i) = …
  · rw [sign_sq, one_mul, ← Finset.mul_prod_erase Finset.univ _ (Finset.mem_univ a), mul_comm]
    --> ⊢ (∏ x ∈ Finset.univ.erase a, M x (σ x) (σ x)) * M a (σ a) (σ a) = …
    congr 1
    --> ⊢ ∏ x ∈ Finset.univ.erase a, M x (σ x) (σ x) = ∏ i ∈ Finset.univ.erase a, s i (σ i)
    exact Finset.prod_congr rfl fun i hi => by rw [hM i (Finset.ne_of_mem_erase hi)]; /-> i : Fin N;  hi : i ∈ Finset.univ.erase a  ⊢ (if σ i = σ i then s i (σ i) else 0) = s i (σ i) -/ simp
  --> ⊢ ∀ b ∈ Finset.univ, b ≠ σ → ↑↑(Perm.sign σ) * ↑↑(Perm.sign b) * ∏ i, M i (σ i) (b i) = 0
  · intro τ _ hτ
    --> τ : Perm (Fin N);  a✝ : τ ∈ Finset.univ;  hτ : τ ≠ σ
    --> ⊢ ↑↑(Perm.sign σ) * ↑↑(Perm.sign τ) * ∏ i, M i (σ i) (τ i) = 0
    have : ∃ i, i ≠ a ∧ τ i ≠ σ i := by
      by_contra hc; push Not at hc
      --> hc : ∀ (i : Fin N), i ≠ a → τ i = σ i  ⊢ False
      apply hτ
      --> ⊢ τ = σ
      ext i
      --> i : Fin N  ⊢ ↑(τ i) = ↑(σ i)
      by_cases h1 : i = a
      --> h1 : i = a
      · subst h1
        --> hM : ∀ (i_1 : Fin N), i_1 ≠ i → ∀ (j l : Fin N), M i_1 j l = if j = l then s i_1 j else 0
        --> hc : ∀ (i_1 : Fin N), i_1 ≠ i → τ i_1 = σ i_1
        by_contra h2
        --> h2 : ¬↑(τ i) = ↑(σ i)  ⊢ False
        have h2' : τ i ≠ σ i := fun h => h2 (by rw [h])
        have h3 : σ.symm (τ i) ≠ i := by
          intro h; apply h2'; have := congrArg σ h; /-> h : (Equiv.symm σ) (τ i) = i;  this : σ ((Equiv.symm σ) (τ i)) = σ i  ⊢ τ i = σ i -/ simpa using this
        have := hc _ h3
        --> this : τ ((Equiv.symm σ) (τ i)) = σ ((Equiv.symm σ) (τ i))
        simp at this
        --> this : (Equiv.symm σ) (τ i) = i
        exact h3 this
      --> h1 : ¬i = a
      · rw [hc i h1]
    obtain ⟨i, h1, h3⟩ := this
    --> i : Fin N;  h1 : i ≠ a;  h3 : τ i ≠ σ i
    rw [Finset.prod_eq_zero (Finset.mem_univ i) (by rw [hM i h1]; simp [Ne.symm h3]), mul_zero]
  --> ⊢ σ ∉ Finset.univ → ↑↑(Perm.sign σ) * ↑↑(Perm.sign σ) * ∏ i, M i (σ i) (σ i) = 0
  · simp
end

section
open MeasureTheory Real Set Equiv

lemma lemG_int {N : ℕ} (a b : Fin N → Fin N → Space → ℝ)
    (hint : ∀ i j l, Integrable (fun y => a i j y * b i l y)) :
    Integrable (fun x => slater a x * slater b x) := by
  have h1 : ∀ x, slater a x * slater b x = ∑ σ : Perm (Fin N), ∑ τ : Perm (Fin N),
      ((Perm.sign σ : ℤ) : ℝ) * ((Perm.sign τ : ℤ) : ℝ) * ∏ i, (a i (σ i) (x i) * b i (τ i) (x i)) := by
    intro x
    --> x : Fin N → Space
    simp only [slater, Finset.sum_mul_sum, Finset.prod_mul_distrib]
    --> ⊢ ∑ i, ∑ j, (↑↑(Perm.sign i) * ∏ i_1, a i_1 (i i_1) (x i_1)) * (↑↑(Perm.sign j) * ∏ i, b i (j i) (x i)) = ∑ x_1, ∑ x_2, ↑↑(Perm.sign x_1) * ↑↑(Perm.sign x_2) * ((∏ x_3, a x_3 (x_1 x_3) (x x_3)) * ∏ x_3, b x_3 (x_2 x_3) (x x_3))
    refine Finset.sum_congr rfl fun σ _ => Finset.sum_congr rfl fun τ _ => by ring
  simp_rw [h1]
  --> ⊢ Integrable (fun x => ∑ σ, ∑ τ, ↑↑(Perm.sign σ) * ↑↑(Perm.sign τ) * ∏ i, a i (σ i) (x i) * b i (τ i) (x i)) volume
  exact integrable_finsetSum _ fun σ _ => integrable_finsetSum _ fun τ _ =>
    (Integrable.fintype_prod (f := fun i y => a i (σ i) y * b i (τ i) y)
      (μ := fun _ => volume) (fun i => hint i _ _)).const_mul _

noncomputable def sS (up : ℕ) {N : ℕ} (i j : Fin N) : ℝ := if (i.val < up ↔ j.val < up) then 1 else 0
lemma sS_sq (up : ℕ) {N : ℕ} (i j : Fin N) : sS up i j * sS up i j = sS up i j := by unfold sS; /-> ⊢ ((if ↑i < up ↔ ↑j < up then 1 else 0) * if ↑i < up ↔ ↑j < up then 1 else 0) = if ↑i < up ↔ ↑j < up then 1 else 0 -/ split_ifs <;> simp
lemma sS_nonneg (up : ℕ) {N : ℕ} (i j : Fin N) : 0 ≤ sS up i j := by unfold sS; /-> ⊢ 0 ≤ if ↑i < up ↔ ↑j < up then 1 else 0 -/ split_ifs <;> simp
lemma sS_self (up : ℕ) {N : ℕ} (i : Fin N) : sS up i i = 1 := by simp [sS]
lemma sS_symm (up : ℕ) {N : ℕ} (i j : Fin N) : sS up i j = sS up j i := by
  unfold sS; congr 1; /-> ⊢ (↑i < up ↔ ↑j < up) = (↑j < up ↔ ↑i < up) -/ exact propext ⟨Iff.symm, Iff.symm⟩
lemma sS_four (up : ℕ) {N : ℕ} (a b a' b' : Fin N) :
    sS up a a' * sS up b b' * (sS up a b' * sS up b a') = sS up a a' * sS up b b' * sS up a' b' := by
  unfold sS
  --> ⊢ ((if ↑a < up ↔ ↑a' < up then 1 else 0) * if ↑b < up ↔ ↑b' < up then 1 else 0) * ((if ↑a < up ↔ ↑b' < up then 1 else 0) * if ↑b < up ↔ ↑a' < up then 1 else 0) = ((if ↑a < up ↔ ↑a' < up then 1 else 0) * if ↑b < up ↔ ↑b' < up then 1 else 0) * if ↑a' < up ↔ ↑b' < up then 1 else 0
  by_cases h1 : a.val < up <;> by_cases h2 : b.val < up <;> by_cases h3 : a'.val < up <;> by_cases h4 : b'.val < up <;>
    simp [h1, h2, h3, h4]

noncomputable def rowS (up : ℕ) {N : ℕ} (φ : Fin N → Space → ℝ) : Fin N → Fin N → Space → ℝ :=
  fun i j y => sS up i j * φ j y
noncomputable def wS (up : ℕ) {N : ℕ} (σ : Perm (Fin N)) : ℝ := ∏ i, sS up i (σ i)
noncomputable def ZZ (up N : ℕ) : ℝ := ∑ σ : Perm (Fin N), wS up σ

lemma wS_nonneg (up : ℕ) {N : ℕ} (σ : Perm (Fin N)) : 0 ≤ wS up σ := Finset.prod_nonneg fun i _ => sS_nonneg up _ _
lemma ZZ_pos (up N : ℕ) : 0 < ZZ up N := by
  unfold ZZ
  --> ⊢ 0 < ∑ σ, wS up σ
  have h1 : wS up (1 : Perm (Fin N)) = 1 := by simp [wS, sS_self]
  calc (0:ℝ) < wS up (1 : Perm (Fin N)) := by rw [h1]; /-> ⊢ 0 < 1 -/ norm_num
    _ ≤ _ := Finset.single_le_sum (f := fun σ : Perm (Fin N) => wS up σ) (fun σ _ => wS_nonneg up σ) (Finset.mem_univ _)

lemma slater_w {N : ℕ} (r : Fin N → Fin N → Space → ℝ) (c : Fin N → Space → ℝ) (x : Fin N → Space) :
    (∏ i, c i (x i)) * slater r x = slater (fun i j y => c i y * r i j y) x := by
  simp only [slater, Finset.mul_sum, Finset.prod_mul_distrib]
  --> ⊢ ∑ i, (∏ i, c i (x i)) * (↑↑(Perm.sign i) * ∏ i_1, r i_1 (i i_1) (x i_1)) = ∑ x_1, ↑↑(Perm.sign x_1) * ((∏ i, c i (x i)) * ∏ x_2, r x_2 (x_1 x_2) (x x_2))
  exact Finset.sum_congr rfl fun σ _ => by ring

structure Orb (up : ℕ) {N : ℕ} (φ : Fin N → Space → ℝ) : Prop where
  smooth : ∀ j, ContDiff ℝ (⊤ : ℕ∞) (φ j)
  supp : ∀ j, HasCompactSupport (φ j)
  orth : ∀ j l, (j.val < up ↔ l.val < up) → ∫ y, φ j y * φ l y = if j = l then 1 else 0

lemma Orb.int3 {up N : ℕ} {φ : Fin N → Space → ℝ} (h : Orb up φ) (c : Space → ℝ) (hc : Continuous c) (j l : Fin N) :
    Integrable (fun y => φ j y * (c y * φ l y)) :=
  ((h.smooth j).continuous.mul (hc.mul (h.smooth l).continuous)).integrable_of_hasCompactSupport
    ((h.supp j).mul_right)

lemma Orb.rint {up N : ℕ} {φ : Fin N → Space → ℝ} (h : Orb up φ) (c : Space → ℝ) (hc : Continuous c) (i j l : Fin N) :
    Integrable (fun y => rowS up φ i j y * (c y * rowS up φ i l y)) ∧
    ∫ y, rowS up φ i j y * (c y * rowS up φ i l y) = sS up i j * sS up i l * ∫ y, φ j y * (c y * φ l y) := by
  have e : ∀ y, rowS up φ i j y * (c y * rowS up φ i l y) = sS up i j * sS up i l * (φ j y * (c y * φ l y)) := by
    intro y; unfold rowS; /-> y : Space  ⊢ sS up i j * φ j y * (c y * (sS up i l * φ l y)) = sS up i j * sS up i l * (φ j y * (c y * φ l y)) -/ ring
  simp_rw [e]
  --> ⊢ Integrable (fun y => sS up i j * sS up i l * (φ j y * (c y * φ l y))) volume ∧ ∫ (y : Space), sS up i j * sS up i l * (φ j y * (c y * φ l y)) = …
  exact ⟨(h.int3 c hc j l).const_mul _, integral_const_mul _ _⟩

lemma Orb.gram {up N : ℕ} {φ : Fin N → Space → ℝ} (h : Orb up φ) (i j l : Fin N) :
    sS up i j * sS up i l * ∫ y, φ j y * (1 * φ l y) = if j = l then sS up i j else 0 := by
  simp only [one_mul]
  --> ⊢ sS up i j * sS up i l * ∫ (y : Space), φ j y * φ l y = if j = l then sS up i j else 0
  by_cases hjl : j = l
  --> hjl : j = l
  · subst hjl; rw [h.orth j j Iff.rfl]; /-> ⊢ (sS up i j * sS up i j * if j = j then 1 else 0) = if j = j then sS up i j else 0 -/ simp [sS_sq]
  --> hjl : ¬j = l
  · simp only [hjl, if_false]
    --> ⊢ sS up i j * sS up i l * ∫ (y : Space), φ j y * φ l y = 0
    by_cases h1 : (i.val < up ↔ j.val < up)
    --> h1 : ↑i < up ↔ ↑j < up
    · by_cases h2 : (i.val < up ↔ l.val < up)
      --> h2 : ↑i < up ↔ ↑l < up
      · rw [h.orth j l (h1.symm.trans h2)]; /-> ⊢ (sS up i j * sS up i l * if j = l then 1 else 0) = 0 -/ simp [hjl]
      --> h2 : ¬(↑i < up ↔ ↑l < up)
      · simp [sS, h2]
    --> h1 : ¬(↑i < up ↔ ↑j < up)
    · simp [sS, h1]

lemma sum_perm {N : ℕ} (up : ℕ) (g : Fin N → ℝ) :
    ∑ a : Fin N, ∑ σ : Perm (Fin N), wS up σ * g (σ a) = ZZ up N * ∑ j, g j := by
  rw [Finset.sum_comm]
  --> ⊢ ∑ y, ∑ x, wS up y * g (y x) = ZZ up N * ∑ j, g j
  simp_rw [← Finset.mul_sum, fun σ : Perm (Fin N) => Equiv.sum_comp σ g]
  --> ⊢ ∑ x, wS up x * ∑ i, g i = ZZ up N * ∑ i, g i
  rw [← Finset.sum_mul]; /-> ⊢ (∑ i, wS up i) * ∑ i, g i = ZZ up N * ∑ i, g i -/ rfl

lemma norm_slater {up N : ℕ} {φ : Fin N → Space → ℝ} (h : Orb up φ) :
    ∫ x, slater (rowS up φ) x ^ 2 = ZZ up N := by
  simp_rw [pow_two]
  --> ⊢ ∫ (x : Fin N → Space), slater (rowS up φ) x * slater (rowS up φ) x = ZZ up N
  have hi : ∀ i j l, Integrable (fun y => rowS up φ i j y * rowS up φ i l y) := fun i j l => by
    --> i j l : Fin N  ⊢ Integrable (fun y => rowS up φ i j y * rowS up φ i l y) volume
    simpa using (h.rint (fun _ => 1) continuous_const i j l).1
  rw [lemG _ _ hi]
  --> ⊢ ∑ σ, ∑ τ, ↑↑(Perm.sign σ) * ↑↑(Perm.sign τ) * ∏ i, ∫ (y : Space), rowS up φ i (σ i) y * rowS up φ i (τ i) y = ZZ up N
  have hv : ∀ i j l, ∫ y, rowS up φ i j y * rowS up φ i l y = if j = l then sS up i j else 0 := fun i j l => by
    --> i j l : Fin N  ⊢ ∫ (y : Space), rowS up φ i j y * rowS up φ i l y = if j = l then sS up i j else 0
    have := (h.rint (fun _ => 1) continuous_const i j l).2
    --> this : ∫ (y : Space), rowS up φ i j y * (1 * rowS up φ i l y) = sS up i j * sS up i l * ∫ (y : Space), φ j y * (1 * φ l y)
    rw [h.gram] at this
    --> this : ∫ (y : Space), rowS up φ i j y * (1 * rowS up φ i l y) = if j = l then sS up i j else 0
    simpa using this
  simp_rw [hv]
  --> ⊢ (∑ x, ∑ x_1, ↑↑(Perm.sign x) * ↑↑(Perm.sign x_1) * ∏ x_2, if x x_2 = x_1 x_2 then sS up x_2 (x x_2) else 0) = ZZ up N
  unfold ZZ
  --> ⊢ … = ∑ σ, wS up σ
  refine Finset.sum_congr rfl fun σ _ => ?_
  --> σ : Perm (Fin N);  x✝ : σ ∈ Finset.univ
  --> ⊢ (∑ x, ↑↑(Perm.sign σ) * ↑↑(Perm.sign x) * ∏ x_1, if σ x_1 = x x_1 then sS up x_1 (σ x_1) else 0) = wS up σ
  rw [Finset.sum_eq_single σ]
  --> ⊢ (↑↑(Perm.sign σ) * ↑↑(Perm.sign σ) * ∏ x, if σ x = σ x then sS up x (σ x) else 0) = wS up σ
  · simp [sign_sq, wS]
  --> ⊢ ∀ b ∈ Finset.univ, b ≠ σ → (↑↑(Perm.sign σ) * ↑↑(Perm.sign b) * ∏ x, if σ x = b x then sS up x (σ x) else 0) = 0
  · intro τ _ hτ
    --> τ : Perm (Fin N);  a✝ : τ ∈ Finset.univ;  hτ : τ ≠ σ
    --> ⊢ (↑↑(Perm.sign σ) * ↑↑(Perm.sign τ) * ∏ x, if σ x = τ x then sS up x (σ x) else 0) = 0
    have : ∃ i, σ i ≠ τ i := by
      by_contra hc; push Not at hc; /-> hc : ∀ (i : Fin N), σ i = τ i  ⊢ False -/ exact hτ (Equiv.ext fun i => (hc i).symm)
    obtain ⟨i, hi⟩ := this
    --> i : Fin N;  hi : σ i ≠ τ i
    rw [Finset.prod_eq_zero (Finset.mem_univ i) (by simp [hi]), mul_zero]
  --> ⊢ σ ∉ Finset.univ → (↑↑(Perm.sign σ) * ↑↑(Perm.sign σ) * ∏ x, if σ x = σ x then sS up x (σ x) else 0) = 0
  · simp

lemma one_a {up N : ℕ} {φ : Fin N → Space → ℝ} (h : Orb up φ) (f : Space → ℝ) (hf : Continuous f) (a : Fin N) :
    Integrable (fun x => slater (rowS up φ) x ^ 2 * f (x a)) ∧
    ∫ x, slater (rowS up φ) x ^ 2 * f (x a) = ∑ σ : Perm (Fin N), wS up σ * ∫ y, φ (σ a) y * (f y * φ (σ a) y) := by
  set c : Fin N → Space → ℝ := fun i => if i = a then f else fun _ => 1 with hc
  have hcc : ∀ i, Continuous (c i) := by
    intro i; simp only [hc]; split_ifs
    --> i : Fin N;  h✝ : i = a  ⊢ Continuous f
    · exact hf
    --> i : Fin N;  h✝ : ¬i = a  ⊢ Continuous fun x => 1
    · exact continuous_const
  have e : ∀ x, slater (rowS up φ) x ^ 2 * f (x a) =
      slater (rowS up φ) x * slater (fun i j y => c i y * rowS up φ i j y) x := by
    intro x
    --> x : Fin N → Space
    rw [← slater_w]
    --> ⊢ slater (rowS up φ) x ^ 2 * f (x a) = slater (rowS up φ) x * ((∏ i, c i (x i)) * slater (rowS up φ) x)
    have : ∏ i, c i (x i) = f (x a) := by
      rw [Finset.prod_eq_single a (fun i _ hi => by simp [hc, hi]) (by simp)]; /-> ⊢ c a (x a) = f (x a) -/ simp [hc]
    rw [this]; /-> ⊢ slater (rowS up φ) x ^ 2 * f (x a) = slater (rowS up φ) x * (f (x a) * slater (rowS up φ) x) -/ ring
  simp_rw [e]
  --> ⊢ Integrable (fun x => slater (rowS up φ) x * slater (fun i j y => c i y * rowS up φ i j y) x) volume ∧ ∫ (x : Fin N → Space), slater (rowS up φ) x * slater (fun i j y => c i y * rowS up φ i j y) x = …
  refine ⟨lemG_int _ _ (fun i j l => (h.rint _ (hcc i) i j l).1), ?_⟩
  --> ⊢ ∫ (x : Fin N → Space), slater (rowS up φ) x * slater (fun i j y => c i y * rowS up φ i j y) x = ∑ σ, wS up σ * ∫ (y : Space), φ (σ a) y * (f y * φ (σ a) y)
  rw [lemG _ _ (fun i j l => (h.rint _ (hcc i) i j l).1)]
  --> ⊢ ∑ σ, ∑ τ, ↑↑(Perm.sign σ) * ↑↑(Perm.sign τ) * ∏ i, ∫ (y : Space), rowS up φ i (σ i) y * (c i y * rowS up φ i (τ i) y) = …
  rw [comb1 (fun i j l => ∫ y, rowS up φ i j y * (c i y * rowS up φ i l y)) (sS up) a (fun i hi j l => by
    --> i : Fin N;  hi : i ≠ a;  j l : Fin N
    --> ⊢ ∫ (y : Space), rowS up φ i j y * (c i y * rowS up φ i l y) = if j = l then sS up i j else 0
    rw [(h.rint _ (hcc i) i j l).2]
    --> ⊢ sS up i j * sS up i l * ∫ (y : Space), φ j y * (c i y * φ l y) = if j = l then sS up i j else 0
    simp only [hc, hi, if_false]; /-> ⊢ sS up i j * sS up i l * ∫ (y : Space), φ j y * (1 * φ l y) = if j = l then sS up i j else 0 -/ exact h.gram i j l)]
  --> ⊢ ∑ σ, (∏ i ∈ Finset.univ.erase a, sS up i (σ i)) * ∫ (y : Space), rowS up φ a (σ a) y * (c a y * rowS up φ a (σ a) y) = …
  refine Finset.sum_congr rfl fun σ _ => ?_
  --> σ : Perm (Fin N);  x✝ : σ ∈ Finset.univ
  --> ⊢ (∏ i ∈ Finset.univ.erase a, sS up i (σ i)) * ∫ (y : Space), rowS up φ a (σ a) y * (c a y * rowS up φ a (σ a) y) = wS up σ * ∫ (y : Space), φ (σ a) y * (f y * φ (σ a) y)
  rw [(h.rint _ (hcc a) a _ _).2]
  --> ⊢ … * (sS up a (σ a) * sS up a (σ a) * ∫ (y : Space), φ (σ a) y * (c a y * φ (σ a) y)) = …
  simp only [hc, if_true]
  --> ⊢ … * (sS up a (σ a) * sS up a (σ a) * …) = wS up σ * ∫ (y : Space), φ (σ a) y * (f y * φ (σ a) y)
  rw [wS, ← Finset.mul_prod_erase Finset.univ _ (Finset.mem_univ a)]
  --> ⊢ … = (sS up a (σ a) * ∏ x ∈ Finset.univ.erase a, sS up x (σ x)) * …
  linear_combination ((∏ i ∈ Finset.univ.erase a, sS up i (σ i)) * ∫ y, φ (σ a) y * (f y * φ (σ a) y)) * sS_sq up a (σ a)

lemma onebody {up N : ℕ} {φ : Fin N → Space → ℝ} (h : Orb up φ) (f : Space → ℝ) (hf : Continuous f) :
    ∫ x, slater (rowS up φ) x ^ 2 * ∑ a, f (x a) = ZZ up N * ∑ j, ∫ y, φ j y * (f y * φ j y) := by
  have e0 : ∀ x : Fin N → Space, slater (rowS up φ) x ^ 2 * ∑ a, f (x a) =
      ∑ a, slater (rowS up φ) x ^ 2 * f (x a) := fun x => Finset.mul_sum _ _ _
  simp_rw [e0]
  --> ⊢ ∫ (x : Fin N → Space), ∑ a, slater (rowS up φ) x ^ 2 * f (x a) = …
  rw [integral_finsetSum _ fun a _ => (one_a h f hf a).1]
  --> ⊢ ∑ i, ∫ (a : Fin N → Space), slater (rowS up φ) a ^ 2 * f (a i) = …
  simp_rw [(one_a h f hf _).2]
  --> ⊢ ∑ x, ∑ σ, wS up σ * ∫ (y : Space), φ (σ x) y * (f y * φ (σ x) y) = …
  exact sum_perm up (fun j => ∫ y, φ j y * (f y * φ j y))

lemma two_ab {up N : ℕ} {φ : Fin N → Space → ℝ} (h : Orb up φ) (f : Space → ℝ) (hf : Continuous f) (a b : Fin N)
    (hab : a ≠ b) :
    Integrable (fun x => slater (rowS up φ) x ^ 2 * (f (x a) * f (x b))) ∧
    ∫ x, slater (rowS up φ) x ^ 2 * (f (x a) * f (x b)) = ∑ σ : Perm (Fin N), wS up σ *
      ((∫ y, φ (σ a) y * (f y * φ (σ a) y)) * (∫ y, φ (σ b) y * (f y * φ (σ b) y)) -
       sS up (σ a) (σ b) * ((∫ y, φ (σ a) y * (f y * φ (σ b) y)) * (∫ y, φ (σ b) y * (f y * φ (σ a) y)))) := by
  set c : Fin N → Space → ℝ := fun i => if i = a ∨ i = b then f else fun _ => 1 with hc
  have hcc : ∀ i, Continuous (c i) := by
    intro i; simp only [hc]; split_ifs
    --> i : Fin N;  h✝ : i = a ∨ i = b  ⊢ Continuous f
    · exact hf
    --> i : Fin N;  h✝ : ¬(i = a ∨ i = b)  ⊢ Continuous fun x => 1
    · exact continuous_const
  have e : ∀ x, slater (rowS up φ) x ^ 2 * (f (x a) * f (x b)) =
      slater (rowS up φ) x * slater (fun i j y => c i y * rowS up φ i j y) x := by
    intro x
    --> x : Fin N → Space
    rw [← slater_w]
    --> ⊢ … = slater (rowS up φ) x * ((∏ i, c i (x i)) * slater (rowS up φ) x)
    have : ∏ i, c i (x i) = f (x a) * f (x b) := by
      rw [Finset.prod_eq_mul a b hab (fun i _ hi => by simp [hc, hi.1, hi.2]) (by simp) (by simp)]; /-> ⊢ c a (x a) * c b (x b) = f (x a) * f (x b) -/ simp [hc]
    rw [this]; /-> ⊢ … = slater (rowS up φ) x * (f (x a) * f (x b) * slater (rowS up φ) x) -/ ring
  simp_rw [e]
  --> ⊢ Integrable (fun x => slater (rowS up φ) x * slater (fun i j y => c i y * rowS up φ i j y) x) volume ∧ ∫ (x : Fin N → Space), slater (rowS up φ) x * slater (fun i j y => c i y * rowS up φ i j y) x = …
  refine ⟨lemG_int _ _ (fun i j l => (h.rint _ (hcc i) i j l).1), ?_⟩
  --> ⊢ ∫ (x : Fin N → Space), slater (rowS up φ) x * slater (fun i j y => c i y * rowS up φ i j y) x = ∑ σ, wS up σ * (((∫ (y : Space), φ (σ a) y * (f y * φ (σ a) y)) * ∫ (y : Space), φ (σ b) y * (f y * φ (σ b) y)) - sS up (σ a) (σ b) * ((∫ (y : Space), φ (σ a) y * (f y * φ (σ b) y)) * ∫ (y : Space), φ (σ b) y * (f y * φ (σ a) y)))
  rw [lemG _ _ (fun i j l => (h.rint _ (hcc i) i j l).1)]
  --> ⊢ ∑ σ, ∑ τ, ↑↑(Perm.sign σ) * ↑↑(Perm.sign τ) * ∏ i, ∫ (y : Space), rowS up φ i (σ i) y * (c i y * rowS up φ i (τ i) y) = …
  rw [comb2 (fun i j l => ∫ y, rowS up φ i j y * (c i y * rowS up φ i l y)) (sS up) a b hab (fun i hi hi' j l => by
    --> i : Fin N;  hi : i ≠ a;  hi' : i ≠ b;  j l : Fin N
    --> ⊢ ∫ (y : Space), rowS up φ i j y * (c i y * rowS up φ i l y) = if j = l then sS up i j else 0
    rw [(h.rint _ (hcc i) i j l).2]
    --> ⊢ sS up i j * sS up i l * ∫ (y : Space), φ j y * (c i y * φ l y) = if j = l then sS up i j else 0
    simp only [hc, hi, hi', or_self, if_false]; exact h.gram i j l)]
  --> ⊢ ∑ σ, (∏ i ∈ (Finset.univ.erase a).erase b, sS up i (σ i)) * (((∫ (y : Space), rowS up φ a (σ a) y * (c a y * rowS up φ a (σ a) y)) * ∫ (y : Space), rowS up φ b (σ b) y * (c b y * rowS up φ b (σ b) y)) - (∫ (y : Space), rowS up φ a (σ a) y * (c a y * rowS up φ a (σ b) y)) * ∫ (y : Space), rowS up φ b (σ b) y * (c b y * rowS up φ b (σ a) y)) = …
  refine Finset.sum_congr rfl fun σ _ => ?_
  --> σ : Perm (Fin N);  x✝ : σ ∈ Finset.univ  ⊢ (long)
  simp only [(h.rint _ (hcc _) _ _ _).2]
  --> ⊢ … * ((sS up a (σ a) * sS up a (σ a) * ∫ (y : Space), φ (σ a) y * (c a y * φ (σ a) y)) * (sS up b (σ b) * sS up b (σ b) * ∫ (y : Space), φ (σ b) y * (c b y * φ (σ b) y)) - (sS up a (σ a) * sS up a (σ b) * ∫ (y : Space), φ (σ a) y * (c a y * φ (σ b) y)) * (sS up b (σ b) * sS up b (σ a) * ∫ (y : Space), φ (σ b) y * (c b y * φ (σ a) y))) = …
  simp only [hc, true_or, or_true, if_true]
  have hb : b ∈ Finset.univ.erase a := Finset.mem_erase.mpr ⟨hab.symm, Finset.mem_univ b⟩
  rw [wS, ← Finset.mul_prod_erase Finset.univ _ (Finset.mem_univ a), ← Finset.mul_prod_erase _ _ hb]
  set P := ∏ i ∈ (Finset.univ.erase a).erase b, sS up i (σ i)
  set F1 := ∫ y, φ (σ a) y * (f y * φ (σ a) y)
  --> ⊢ P * (sS up a (σ a) * sS up a (σ a) * F1 * (sS up b (σ b) * sS up b (σ b) * …) - (sS up a (σ a) * sS up a (σ b) * ∫ (y : Space), φ (σ a) y * (f y * φ (σ b) y)) * (sS up b (σ b) * sS up b (σ a) * …)) = sS up a (σ a) * (sS up b (σ b) * P) * ((F1 * ∫ (y : Space), φ (σ b) y * (f y * φ (σ b) y)) - sS up (σ a) (σ b) * ((∫ (y : Space), φ (σ a) y * (f y * φ (σ b) y)) * ∫ (y : Space), φ (σ b) y * (f y * φ (σ a) y)))
  set F2 := ∫ y, φ (σ b) y * (f y * φ (σ b) y)
  --> ⊢ P * (sS up a (σ a) * sS up a (σ a) * F1 * (sS up b (σ b) * sS up b (σ b) * F2) - …) = sS up a (σ a) * (sS up b (σ b) * P) * (F1 * F2 - …)
  set F3 := ∫ y, φ (σ a) y * (f y * φ (σ b) y)
  --> ⊢ P * (… - sS up a (σ a) * sS up a (σ b) * F3 * …) = sS up a (σ a) * (sS up b (σ b) * P) * (F1 * F2 - sS up (σ a) (σ b) * (F3 * …))
  set F4 := ∫ y, φ (σ b) y * (f y * φ (σ a) y)
  --> ⊢ P * (… - sS up a (σ a) * sS up a (σ b) * F3 * (sS up b (σ b) * sS up b (σ a) * F4)) = sS up a (σ a) * (sS up b (σ b) * P) * (F1 * F2 - sS up (σ a) (σ b) * (F3 * F4))
  have q1 := sS_sq up a (σ a)
  --> q1 : sS up a (σ a) * sS up a (σ a) = sS up a (σ a)
  have q2 := sS_sq up b (σ b)
  --> q2 : sS up b (σ b) * sS up b (σ b) = sS up b (σ b)
  have q3 := sS_four up a b (σ a) (σ b)
  --> q3 : sS up a (σ a) * sS up b (σ b) * (sS up a (σ b) * sS up b (σ a)) = sS up a (σ a) * sS up b (σ b) * sS up (σ a) (σ b)
  linear_combination (P * F1 * F2 * sS up b (σ b) * sS up b (σ b)) * q1 + (P * F1 * F2 * sS up a (σ a)) * q2 - (P * F3 * F4) * q3

lemma twobody {up N : ℕ} {φ : Fin N → Space → ℝ} (h : Orb up φ) (f : Space → ℝ) (hf : Continuous f) :
    ∫ x, slater (rowS up φ) x ^ 2 * ∑ a, ∑ b ∈ Finset.Iio a, f (x a) * f (x b) =
      ZZ up N * (((∑ j, ∫ y, φ j y * (f y * φ j y))^2 -
        ∑ j, ∑ l, sS up j l * (∫ y, φ j y * (f y * φ l y))^2) / 2) := by
  set F : Fin N → Fin N → ℝ := fun j l => ∫ y, φ j y * (f y * φ l y) with hF
  have hFs : ∀ j l, F j l = F l j := by
    intro j l; simp only [hF]; congr 1; ext y; /-> j l : Fin N;  y : Space  ⊢ φ j y * (f y * φ l y) = φ l y * (f y * φ j y) -/ ring
  have hne : ∀ a : Fin N, ∀ b ∈ Finset.Iio a, a ≠ b := by
    intro a b hb; simp at hb; /-> a b : Fin N;  hb : b < a -/ exact (ne_of_lt hb).symm
  simp_rw [Finset.mul_sum]
  --> ⊢ ∫ (x : Fin N → Space), ∑ x_1, ∑ i < x_1, slater (rowS up φ) x ^ 2 * (f (x x_1) * f (x i)) = …
  rw [integral_finsetSum _ fun a _ => integrable_finsetSum _ fun b hb => (two_ab h f hf a b (hne a b hb)).1]
  --> ⊢ ∑ i, ∫ (a : Fin N → Space), ∑ i_1 < i, slater (rowS up φ) a ^ 2 * (f (a i) * f (a i_1)) = …
  have e1 : ∀ a : Fin N, ∫ x, ∑ b ∈ Finset.Iio a, slater (rowS up φ) x ^ 2 * (f (x a) * f (x b)) =
      ∑ b ∈ Finset.Iio a, ∑ σ : Perm (Fin N), wS up σ * (F (σ a) (σ a) * F (σ b) (σ b) - sS up (σ a) (σ b) * (F (σ a) (σ b) * F (σ b) (σ a))) := by
    intro a
    --> a : Fin N
    rw [integral_finsetSum _ fun b hb => (two_ab h f hf a b (hne a b hb)).1]
    --> ⊢ ∑ i < a, ∫ (a_1 : Fin N → Space), slater (rowS up φ) a_1 ^ 2 * (f (a_1 a) * f (a_1 i)) = …
    exact Finset.sum_congr rfl fun b hb => (two_ab h f hf a b (hne a b hb)).2
  simp_rw [e1]
  --> ⊢ ∑ x, ∑ b < x, ∑ σ, wS up σ * (F (σ x) (σ x) * F (σ b) (σ b) - sS up (σ x) (σ b) * (F (σ x) (σ b) * F (σ b) (σ x))) = …
  simp_rw [Finset.sum_comm (s := Finset.Iio _) (t := Finset.univ)]
  --> ⊢ ∑ x, ∑ y, ∑ x_1 < x, wS up y * (F (y x) (y x) * F (y x_1) (y x_1) - sS up (y x) (y x_1) * (F (y x) (y x_1) * F (y x_1) (y x))) = …
  rw [Finset.sum_comm]
  --> ⊢ ∑ y, ∑ x, … = …
  have e2 : ∀ σ : Perm (Fin N), ∑ a, ∑ b ∈ Finset.Iio a, wS up σ * (F (σ a) (σ a) * F (σ b) (σ b) - sS up (σ a) (σ b) * (F (σ a) (σ b) * F (σ b) (σ a)))
      = wS up σ * (((∑ j, F j j)^2 - ∑ j, ∑ l, sS up j l * (F j l)^2) / 2) := by
    intro σ
    --> σ : Perm (Fin N)
    simp_rw [← Finset.mul_sum]
    --> ⊢ wS up σ * ∑ i, ∑ i_1 < i, (F (σ i) (σ i) * F (σ i_1) (σ i_1) - sS up (σ i) (σ i_1) * (F (σ i) (σ i_1) * F (σ i_1) (σ i))) = …
    congr 1
    --> ⊢ ∑ i, ∑ i_1 < i, (F (σ i) (σ i) * F (σ i_1) (σ i_1) - sS up (σ i) (σ i_1) * (F (σ i) (σ i_1) * F (σ i_1) (σ i))) = ((∑ j, F j j) ^ 2 - ∑ j, ∑ l, sS up j l * F j l ^ 2) / 2
    have hs := sum_sym (fun a b => F (σ a) (σ a) * F (σ b) (σ b) - sS up (σ a) (σ b) * (F (σ a) (σ b) * F (σ b) (σ a)))
      (fun a b => by rw [sS_symm up (σ a) (σ b)]; /-> a b : Fin N  ⊢ F (σ a) (σ a) * F (σ b) (σ b) - sS up (σ b) (σ a) * (F (σ a) (σ b) * F (σ b) (σ a)) = F (σ b) (σ b) * F (σ a) (σ a) - sS up (σ b) (σ a) * (F (σ b) (σ a) * F (σ a) (σ b)) -/ ring)
    --> hs : ∑ i, ∑ j, (F (σ i) (σ i) * F (σ j) (σ j) - sS up (σ i) (σ j) * (F (σ i) (σ j) * F (σ j) (σ i))) = ∑ i, (F (σ i) (σ i) * F (σ i) (σ i) - sS up (σ i) (σ i) * (F (σ i) (σ i) * F (σ i) (σ i))) + 2 * ∑ i, ∑ j < i, (F (σ i) (σ i) * F (σ j) (σ j) - sS up (σ i) (σ j) * (F (σ i) (σ j) * F (σ j) (σ i)))
    simp only [sS_self, one_mul, sub_self, Finset.sum_const_zero, zero_add] at hs
    --> hs : ∑ i, ∑ j, (F (σ i) (σ i) * F (σ j) (σ j) - sS up (σ i) (σ j) * (F (σ i) (σ j) * F (σ j) (σ i))) = 2 * ∑ i, ∑ j < i, (F (σ i) (σ i) * F (σ j) (σ j) - sS up (σ i) (σ j) * (F (σ i) (σ j) * F (σ j) (σ i)))
    have e3 : ∑ a, ∑ b, (F (σ a) (σ a) * F (σ b) (σ b) - sS up (σ a) (σ b) * (F (σ a) (σ b) * F (σ b) (σ a))) =
        ∑ j, ∑ l, (F j j * F l l - sS up j l * (F j l * F l j)) := by
      rw [← Equiv.sum_comp σ (fun j => ∑ l, (F j j * F l l - sS up j l * (F j l * F l j)))]
      --> ⊢ … = ∑ i, ∑ l, (F (σ i) (σ i) * F l l - sS up (σ i) l * (F (σ i) l * F l (σ i)))
      refine Finset.sum_congr rfl fun a _ => ?_
      --> a : Fin N;  x✝ : a ∈ Finset.univ
      --> ⊢ … = ∑ l, (F (σ a) (σ a) * F l l - sS up (σ a) l * (F (σ a) l * F l (σ a)))
      rw [← Equiv.sum_comp σ (fun l => (F (σ a) (σ a) * F l l - sS up (σ a) l * (F (σ a) l * F l (σ a))))]
    rw [e3] at hs
    --> hs : ∑ j, ∑ l, (F j j * F l l - sS up j l * (F j l * F l j)) = …
    have e4 : ∑ j, ∑ l, (F j j * F l l - sS up j l * (F j l * F l j)) = (∑ j, F j j)^2 - ∑ j, ∑ l, sS up j l * (F j l)^2 := by
      simp_rw [Finset.sum_sub_distrib]
      --> ⊢ ∑ x, ∑ x_1, F x x * F x_1 x_1 - ∑ x, ∑ x_1, sS up x x_1 * (F x x_1 * F x_1 x) = …
      rw [pow_two, Finset.sum_mul_sum]
      --> ⊢ … = ∑ i, ∑ j, F i i * F j j - ∑ j, ∑ l, sS up j l * F j l ^ 2
      congr 1
      --> ⊢ ∑ x, ∑ x_1, sS up x x_1 * (F x x_1 * F x_1 x) = ∑ j, ∑ l, sS up j l * F j l ^ 2
      refine Finset.sum_congr rfl fun j _ => Finset.sum_congr rfl fun l _ => ?_
      --> j : Fin N;  x✝¹ : j ∈ Finset.univ;  l : Fin N;  x✝ : l ∈ Finset.univ
      --> ⊢ sS up j l * (F j l * F l j) = sS up j l * F j l ^ 2
      rw [hFs l j]; /-> ⊢ sS up j l * (F j l * F j l) = sS up j l * F j l ^ 2 -/ ring
    rw [e4] at hs
    --> hs : (∑ j, F j j) ^ 2 - ∑ j, ∑ l, sS up j l * F j l ^ 2 = …
    linarith
  simp_rw [e2]
  --> ⊢ ∑ x, wS up x * (((∑ j, F j j) ^ 2 - ∑ j, ∑ l, sS up j l * F j l ^ 2) / 2) = …
  rw [← Finset.sum_mul]; /-> ⊢ (∑ i, wS up i) * … = … -/ rfl
end

section
open MeasureTheory Real Set Equiv

lemma rowS_smooth {up N : ℕ} {φ : Fin N → Space → ℝ} (h : Orb up φ) (i j : Fin N) : ContDiff ℝ (⊤ : ℕ∞) (rowS up φ i j) :=
  contDiff_const.mul (h.smooth j)

lemma rowS_fderiv {up N : ℕ} {φ : Fin N → Space → ℝ} (h : Orb up φ) (i j : Fin N) (y v : Space) :
    fderiv ℝ (rowS up φ i j) y v = sS up i j * fderiv ℝ (φ j) y v := by
  have : fderiv ℝ (rowS up φ i j) y = sS up i j • fderiv ℝ (φ j) y :=
    fderiv_const_mul (((h.smooth j).differentiable (by simp)) y) _
  rw [this]; /-> ⊢ (sS up i j • fderiv ℝ (φ j) y) v = sS up i j * (fderiv ℝ (φ j) y) v -/ simp

lemma slater_hasFDeriv {up N : ℕ} {φ : Fin N → Space → ℝ} (h : Orb up φ) (x : Fin N → Space) :
    HasFDerivAt (slater (rowS up φ)) (∑ σ : Perm (Fin N), ((Perm.sign σ : ℤ) : ℝ) •
      ∑ m, (∏ j ∈ Finset.univ.erase m, rowS up φ j (σ j) (x j)) •
        ((fderiv ℝ (rowS up φ m (σ m)) (x m)).comp (ContinuousLinearMap.proj m : (Fin N → Space) →L[ℝ] Space))) x := by
  have hd : ∀ σ : Perm (Fin N), HasFDerivAt (fun x : Fin N → Space => ∏ m, rowS up φ m (σ m) (x m))
      (∑ m, (∏ j ∈ Finset.univ.erase m, rowS up φ j (σ j) (x j)) •
        ((fderiv ℝ (rowS up φ m (σ m)) (x m)).comp (ContinuousLinearMap.proj m : (Fin N → Space) →L[ℝ] Space))) x := by
    intro σ
    --> σ : Perm (Fin N)
    refine HasFDerivAt.finsetProd (fun m _ => ?_)
    --> m : Fin N;  x✝ : m ∈ Finset.univ
    --> ⊢ HasFDerivAt (fun x => rowS up φ m (σ m) (x m)) (fderiv ℝ (rowS up φ m (σ m)) (x m) ∘SL ContinuousLinearMap.proj m) x
    exact (((rowS_smooth h m (σ m)).differentiable (by simp)) (x m)).hasFDerivAt.comp x
      (ContinuousLinearMap.proj m : (Fin N → Space) →L[ℝ] Space).hasFDerivAt
  exact HasFDerivAt.fun_sum (fun σ _ => (hd σ).const_mul _)

lemma slater_fderiv {up N : ℕ} {φ : Fin N → Space → ℝ} (h : Orb up φ) (x : Fin N → Space) (i : Fin N) (v : Space) :
    fderiv ℝ (slater (rowS up φ)) x (Pi.single i v) =
      slater (fun m j => if m = i then (fun y => fderiv ℝ (rowS up φ m j) y v) else rowS up φ m j) x := by
  rw [(slater_hasFDeriv h x).fderiv]
  --> ⊢ (∑ σ, ↑↑(Perm.sign σ) • ∑ m, (∏ j ∈ Finset.univ.erase m, rowS up φ j (σ j) (x j)) • fderiv ℝ (rowS up φ m (σ m)) (x m) ∘SL ContinuousLinearMap.proj m) (Pi.single i v) = …
  simp only [slater, sum_apply, smul_apply, smul_eq_mul,
    ContinuousLinearMap.comp_apply, ContinuousLinearMap.proj_apply]
  --> ⊢ ∑ x_1, ↑↑(Perm.sign x_1) * ∑ i_1, (∏ j ∈ Finset.univ.erase i_1, rowS up φ j (x_1 j) (x j)) * (fderiv ℝ (rowS up φ i_1 (x_1 i_1)) (x i_1)) (Pi.single i v i_1) = ∑ x_1, ↑↑(Perm.sign x_1) * ∏ x_2, (if x_2 = i then fun y => (fderiv ℝ (rowS up φ x_2 (x_1 x_2)) y) v else rowS up φ x_2 (x_1 x_2)) (x x_2)
  refine Finset.sum_congr rfl fun σ _ => ?_
  --> σ : Perm (Fin N);  x✝ : σ ∈ Finset.univ
  --> ⊢ ↑↑(Perm.sign σ) * ∑ i_1, (∏ j ∈ Finset.univ.erase i_1, rowS up φ j (σ j) (x j)) * (fderiv ℝ (rowS up φ i_1 (σ i_1)) (x i_1)) (Pi.single i v i_1) = ↑↑(Perm.sign σ) * ∏ x_1, (if x_1 = i then fun y => (fderiv ℝ (rowS up φ x_1 (σ x_1)) y) v else rowS up φ x_1 (σ x_1)) (x x_1)
  congr 1
  --> ⊢ ∑ i_1, (∏ j ∈ Finset.univ.erase i_1, rowS up φ j (σ j) (x j)) * (fderiv ℝ (rowS up φ i_1 (σ i_1)) (x i_1)) (Pi.single i v i_1) = ∏ x_1, (if x_1 = i then fun y => (fderiv ℝ (rowS up φ x_1 (σ x_1)) y) v else rowS up φ x_1 (σ x_1)) (x x_1)
  rw [Finset.sum_eq_single i (fun m _ hm => by simp [Pi.single_eq_of_ne hm]) (by simp)]
  --> ⊢ (∏ j ∈ Finset.univ.erase i, rowS up φ j (σ j) (x j)) * (fderiv ℝ (rowS up φ i (σ i)) (x i)) (Pi.single i v i) = …
  rw [← Finset.prod_erase_mul _ _ (Finset.mem_univ i)]
  --> ⊢ … = (∏ x_1 ∈ Finset.univ.erase i, …) * (if i = i then fun y => (fderiv ℝ (rowS up φ i (σ i)) y) v else rowS up φ i (σ i)) (x i)
  simp only [Pi.single_eq_same, if_true]
  --> ⊢ … * … v = … * (fderiv ℝ (rowS up φ i (σ i)) (x i)) v
  congr 1
  --> ⊢ ∏ j ∈ Finset.univ.erase i, rowS up φ j (σ j) (x j) = ∏ x_1 ∈ Finset.univ.erase i, …
  refine Finset.prod_congr rfl fun j hj => ?_
  --> j : Fin N;  hj : j ∈ Finset.univ.erase i
  --> ⊢ rowS up φ j (σ j) (x j) = (if j = i then fun y => (fderiv ℝ (rowS up φ j (σ j)) y) v else rowS up φ j (σ j)) (x j)
  simp [Finset.ne_of_mem_erase hj]

lemma Orb.dint {up N : ℕ} {φ : Fin N → Space → ℝ} (h : Orb up φ) (v : Space) (j l : Fin N) :
    Integrable (fun y => fderiv ℝ (φ j) y v * fderiv ℝ (φ l) y v) := by
  have hc : ∀ j, Continuous (fun y => fderiv ℝ (φ j) y v) := fun j =>
    ((h.smooth j).continuous_fderiv (by simp)).clm_apply continuous_const
  refine ((hc j).mul (hc l)).integrable_of_hasCompactSupport ?_
  --> ⊢ HasCompactSupport ((fun y => (fderiv ℝ (φ j) y) v) * fun y => (fderiv ℝ (φ l) y) v)
  exact ((h.supp j).fderiv_apply (𝕜 := ℝ) v).mul_right

lemma kin_ik {up N : ℕ} {φ : Fin N → Space → ℝ} (h : Orb up φ) (i : Fin N) (v : Space) :
    Integrable (fun x => fderiv ℝ (slater (rowS up φ)) x (Pi.single i v) ^ 2) ∧
    ∫ x, fderiv ℝ (slater (rowS up φ)) x (Pi.single i v) ^ 2 =
      ∑ σ : Perm (Fin N), wS up σ * ∫ y, fderiv ℝ (φ (σ i)) y v * fderiv ℝ (φ (σ i)) y v := by
  simp_rw [slater_fderiv h, pow_two]
  have hval : ∀ m j l, Integrable (fun y => (if m = i then (fun y => fderiv ℝ (rowS up φ m j) y v) else rowS up φ m j) y *
      (if m = i then (fun y => fderiv ℝ (rowS up φ m l) y v) else rowS up φ m l) y) ∧
      ∫ y, (if m = i then (fun y => fderiv ℝ (rowS up φ m j) y v) else rowS up φ m j) y *
      (if m = i then (fun y => fderiv ℝ (rowS up φ m l) y v) else rowS up φ m l) y =
      if m = i then sS up m j * sS up m l * ∫ y, fderiv ℝ (φ j) y v * fderiv ℝ (φ l) y v
        else (if j = l then sS up m j else 0) := by
    intro m j l
    --> m j l : Fin N
    by_cases hm : m = i
    --> hm : m = i
    · simp only [hm, if_true]
      --> ⊢ Integrable (fun y => (fderiv ℝ (rowS up φ i j) y) v * (fderiv ℝ (rowS up φ i l) y) v) volume ∧ ∫ (y : Space), (fderiv ℝ (rowS up φ i j) y) v * (fderiv ℝ (rowS up φ i l) y) v = sS up i j * sS up i l * …
      have e : ∀ y, fderiv ℝ (rowS up φ i j) y v * fderiv ℝ (rowS up φ i l) y v =
          sS up i j * sS up i l * (fderiv ℝ (φ j) y v * fderiv ℝ (φ l) y v) := by
        intro y; rw [rowS_fderiv h, rowS_fderiv h]; /-> y : Space  ⊢ sS up i j * (fderiv ℝ (φ j) y) v * (sS up i l * (fderiv ℝ (φ l) y) v) = … -/ ring
      simp_rw [e]
      --> ⊢ Integrable (fun y => sS up i j * sS up i l * ((fderiv ℝ (φ j) y) v * (fderiv ℝ (φ l) y) v)) volume ∧ ∫ (y : Space), sS up i j * sS up i l * ((fderiv ℝ (φ j) y) v * (fderiv ℝ (φ l) y) v) = …
      exact ⟨(h.dint v j l).const_mul _, integral_const_mul _ _⟩
    --> hm : ¬m = i
    · simp only [hm, if_false]
      --> ⊢ Integrable (fun y => rowS up φ m j y * rowS up φ m l y) volume ∧ ∫ (y : Space), rowS up φ m j y * rowS up φ m l y = if j = l then sS up m j else 0
      have h1 := h.rint (fun _ => 1) continuous_const m j l
      --> h1 : Integrable (fun y => rowS up φ m j y * (1 * rowS up φ m l y)) volume ∧ ∫ (y : Space), rowS up φ m j y * (1 * rowS up φ m l y) = sS up m j * sS up m l * ∫ (y : Space), φ j y * (1 * φ l y)
      rw [h.gram] at h1
      --> h1 : … ∧ … = if j = l then sS up m j else 0
      simpa using h1
  refine ⟨lemG_int _ _ (fun m j l => (hval m j l).1), ?_⟩
  --> ⊢ ∫ (x : Fin N → Space), slater (fun m j => if m = i then fun y => (fderiv ℝ (rowS up φ m j) y) v else rowS up φ m j) x * slater (fun m j => if m = i then fun y => (fderiv ℝ (rowS up φ m j) y) v else rowS up φ m j) x = …
  rw [lemG _ _ (fun m j l => (hval m j l).1)]
  --> ⊢ ∑ σ, ∑ τ, ↑↑(Perm.sign σ) * ↑↑(Perm.sign τ) * ∏ i_1, ∫ (y : Space), (if i_1 = i then fun y => (fderiv ℝ (rowS up φ i_1 (σ i_1)) y) v else rowS up φ i_1 (σ i_1)) y * (if i_1 = i then fun y => (fderiv ℝ (rowS up φ i_1 (τ i_1)) y) v else rowS up φ i_1 (τ i_1)) y = …
  rw [comb1 (fun m j l => ∫ y, (if m = i then (fun y => fderiv ℝ (rowS up φ m j) y v) else rowS up φ m j) y *
      (if m = i then (fun y => fderiv ℝ (rowS up φ m l) y v) else rowS up φ m l) y) (sS up) i
      (fun m hm j l => by rw [(hval m j l).2]; /-> m : Fin N;  hm : m ≠ i;  j l : Fin N  ⊢ (if m = i then sS up m j * sS up m l * ∫ (y : Space), (fderiv ℝ (φ j) y) v * (fderiv ℝ (φ l) y) v else if j = l then sS up m j else 0) = if j = l then sS up m j else 0 -/ simp [hm])]
  --> ⊢ ∑ σ, (∏ i ∈ Finset.univ.erase i, sS up i (σ i)) * ∫ (y : Space), (if i = i then fun y => (fderiv ℝ (rowS up φ i (σ i)) y) v else rowS up φ i (σ i)) y * (if i = i then fun y => (fderiv ℝ (rowS up φ i (σ i)) y) v else rowS up φ i (σ i)) y = …
  refine Finset.sum_congr rfl fun σ _ => ?_
  --> σ : Perm (Fin N);  x✝ : σ ∈ Finset.univ
  --> ⊢ (∏ i ∈ Finset.univ.erase i, sS up i (σ i)) * ∫ (y : Space), (if i = i then fun y => (fderiv ℝ (rowS up φ i (σ i)) y) v else rowS up φ i (σ i)) y * (if i = i then fun y => (fderiv ℝ (rowS up φ i (σ i)) y) v else rowS up φ i (σ i)) y = wS up σ * ∫ (y : Space), (fderiv ℝ (φ (σ i)) y) v * (fderiv ℝ (φ (σ i)) y) v
  rw [(hval i _ _).2]
  --> ⊢ (… * if i = i then sS up i (σ i) * sS up i (σ i) * … else if σ i = σ i then sS up i (σ i) else 0) = wS up σ * ∫ (y : Space), (fderiv ℝ (φ (σ i)) y) v * (fderiv ℝ (φ (σ i)) y) v
  simp only [if_true]
  --> ⊢ … * (sS up i (σ i) * sS up i (σ i) * …) = …
  rw [wS, ← Finset.mul_prod_erase Finset.univ _ (Finset.mem_univ i)]
  --> ⊢ … = (sS up i (σ i) * ∏ x ∈ Finset.univ.erase i, sS up x (σ x)) * …
  linear_combination ((∏ m ∈ Finset.univ.erase i, sS up m (σ m)) *
    ∫ y, fderiv ℝ (φ (σ i)) y v * fderiv ℝ (φ (σ i)) y v) * sS_sq up i (σ i)

lemma kin_slater {up N : ℕ} {φ : Fin N → Space → ℝ} (h : Orb up φ) :
    ∫ x, ∑ i, ∑ k, fderiv ℝ (slater (rowS up φ)) x (Pi.single i (EuclideanSpace.single k 1)) ^ 2 =
      ZZ up N * ∑ j, ∑ k, ∫ y, fderiv ℝ (φ j) y (EuclideanSpace.single k 1) ^ 2 := by
  rw [integral_finsetSum _ fun i _ => integrable_finsetSum _ fun k _ => (kin_ik h i _).1]
  --> ⊢ ∑ i, ∫ (a : Fin N → Space), ∑ i_1, (fderiv ℝ (slater (rowS up φ)) a) (Pi.single i (EuclideanSpace.single i_1 1)) ^ 2 = …
  have e : ∀ i : Fin N, ∫ x, ∑ k, fderiv ℝ (slater (rowS up φ)) x (Pi.single i (EuclideanSpace.single k 1)) ^ 2
      = ∑ σ : Perm (Fin N), wS up σ * ∑ k, ∫ y, fderiv ℝ (φ (σ i)) y (EuclideanSpace.single k 1) ^ 2 := by
    intro i
    --> i : Fin N
    rw [integral_finsetSum _ fun k _ => (kin_ik h i _).1]
    --> ⊢ ∑ i_1, ∫ (a : Fin N → Space), (fderiv ℝ (slater (rowS up φ)) a) (Pi.single i (EuclideanSpace.single i_1 1)) ^ 2 = …
    simp_rw [Finset.mul_sum]
    --> ⊢ … = ∑ x, ∑ i_1, wS up x * ∫ (y : Space), (fderiv ℝ (φ (x i)) y) (EuclideanSpace.single i_1 1) ^ 2
    rw [Finset.sum_comm]
    --> ⊢ … = ∑ y, ∑ x, wS up x * ∫ (y_1 : Space), (fderiv ℝ (φ (x i)) y_1) (EuclideanSpace.single y 1) ^ 2
    refine Finset.sum_congr rfl fun k _ => ?_
    --> k : Fin 3;  x✝ : k ∈ Finset.univ
    --> ⊢ ∫ (a : Fin N → Space), (fderiv ℝ (slater (rowS up φ)) a) (Pi.single i (EuclideanSpace.single k 1)) ^ 2 = ∑ x, wS up x * ∫ (y : Space), (fderiv ℝ (φ (x i)) y) (EuclideanSpace.single k 1) ^ 2
    rw [(kin_ik h i _).2]
    --> ⊢ ∑ σ, wS up σ * ∫ (y : Space), (fderiv ℝ (φ (σ i)) y) (EuclideanSpace.single k 1) * (fderiv ℝ (φ (σ i)) y) (EuclideanSpace.single k 1) = …
    simp_rw [pow_two]
  simp_rw [e]
  --> ⊢ ∑ x, ∑ σ, wS up σ * ∑ k, ∫ (y : Space), (fderiv ℝ (φ (σ x)) y) (EuclideanSpace.single k 1) ^ 2 = …
  exact sum_perm up (fun j => ∑ k, ∫ y, fderiv ℝ (φ j) y (EuclideanSpace.single k 1) ^ 2)

lemma slater_smooth {up N : ℕ} {φ : Fin N → Space → ℝ} (h : Orb up φ) :
    ContDiff ℝ (⊤ : ℕ∞) (slater (rowS up φ)) := by
  unfold slater
  --> ⊢ ContDiff ℝ ↑⊤ fun x => ∑ σ, ↑↑(Perm.sign σ) * ∏ i, rowS up φ i (σ i) (x i)
  refine ContDiff.sum fun σ _ => contDiff_const.mul (contDiff_prod fun i _ => ?_)
  --> σ : Perm (Fin N);  x✝¹ : σ ∈ Finset.univ;  i : Fin N;  x✝ : i ∈ Finset.univ
  --> ⊢ ContDiff ℝ ↑⊤ fun x => rowS up φ i (σ i) (x i)
  exact (rowS_smooth h i (σ i)).comp (contDiff_apply ℝ Space i)

lemma slater_supp {up N : ℕ} {φ : Fin N → Space → ℝ} (h : Orb up φ) :
    HasCompactSupport (slater (rowS up φ)) := by
  set K : Set Space := ⋃ j, tsupport (φ j)
  have hK : IsCompact K := isCompact_iUnion fun j => h.supp j
  refine HasCompactSupport.intro (isCompact_univ_pi fun _ : Fin N => hK) fun x hx => ?_
  --> x : Fin N → Space;  hx : x ∉ univ.pi fun x => K  ⊢ slater (rowS up φ) x = 0
  simp only [mem_univ_pi, not_forall] at hx
  --> hx : ∃ x_1, x x_1 ∉ K
  obtain ⟨i, hi⟩ := hx
  --> i : Fin N;  hi : x i ∉ K
  unfold slater
  --> ⊢ ∑ σ, ↑↑(Perm.sign σ) * ∏ i, rowS up φ i (σ i) (x i) = 0
  refine Finset.sum_eq_zero fun σ _ => ?_
  --> σ : Perm (Fin N);  x✝ : σ ∈ Finset.univ
  rw [Finset.prod_eq_zero (Finset.mem_univ i), mul_zero]
  --> ⊢ rowS up φ i (σ i) (x i) = 0
  unfold rowS
  --> ⊢ sS up i (σ i) * φ (σ i) (x i) = 0
  rw [image_eq_zero_of_notMem_tsupport (f := φ (σ i)) (fun hm => hi (mem_iUnion.mpr ⟨_, hm⟩)), mul_zero]

lemma slater_anti {N : ℕ} (up : ℕ) (φ : Fin N → Space → ℝ) (i j : Fin N) (hij : i ≠ j) (hs : i.val < up ↔ j.val < up)
    (x : Fin N → Space) :
    slater (rowS up φ) (x ∘ swap i j) = - slater (rowS up φ) x := by
  unfold slater
  --> ⊢ ∑ σ, ↑↑(Perm.sign σ) * ∏ i_1, rowS up φ i_1 (σ i_1) ((x ∘ ⇑(swap i j)) i_1) = -∑ σ, ↑↑(Perm.sign σ) * ∏ i, rowS up φ i (σ i) (x i)
  rw [← Equiv.sum_comp (Equiv.mulRight (swap i j)), ← Finset.sum_neg_distrib]
  --> ⊢ ∑ i_1, ↑↑(Perm.sign ((Equiv.mulRight (swap i j)) i_1)) * ∏ i_2, rowS up φ i_2 (((Equiv.mulRight (swap i j)) i_1) i_2) ((x ∘ ⇑(swap i j)) i_2) = ∑ x_1, -(↑↑(Perm.sign x_1) * ∏ i, rowS up φ i (x_1 i) (x i))
  refine Finset.sum_congr rfl fun σ _ => ?_
  --> σ : Perm (Fin N);  x✝ : σ ∈ Finset.univ
  --> ⊢ ↑↑(Perm.sign ((Equiv.mulRight (swap i j)) σ)) * ∏ i_1, rowS up φ i_1 (((Equiv.mulRight (swap i j)) σ) i_1) ((x ∘ ⇑(swap i j)) i_1) = -(↑↑(Perm.sign σ) * ∏ i, rowS up φ i (σ i) (x i))
  simp only [Equiv.coe_mulRight, Perm.sign_mul, Perm.sign_swap hij, Function.comp]
  --> ⊢ ↑↑(Perm.sign σ * -1) * ∏ i_1, rowS up φ i_1 ((σ * swap i j) i_1) (x ((swap i j) i_1)) = …
  rw [← Equiv.prod_comp (swap i j)]
  --> ⊢ ↑↑(Perm.sign σ * -1) * ∏ i_1, rowS up φ ((swap i j) i_1) ((σ * swap i j) ((swap i j) i_1)) (x ((swap i j) ((swap i j) i_1))) = …
  have : ∀ m : Fin N, rowS up φ (swap i j m) ((σ * swap i j) (swap i j m)) (x (swap i j (swap i j m))) =
      rowS up φ m (σ m) (x m) := by
    intro m
    --> m : Fin N
    simp only [Perm.mul_apply, swap_apply_self]
    --> ⊢ rowS up φ ((swap i j) m) (σ m) (x m) = rowS up φ m (σ m) (x m)
    unfold rowS sS
    --> ⊢ (if ↑((swap i j) m) < up ↔ ↑(σ m) < up then 1 else 0) * φ (σ m) (x m) = (if ↑m < up ↔ ↑(σ m) < up then 1 else 0) * φ (σ m) (x m)
    have hm : ((swap i j m).val < up ↔ m.val < up) := by
      by_cases h1 : m = i
      --> h1 : m = i
      · subst h1; /-> hij : m ≠ j;  hs : ↑m < up ↔ ↑j < up  ⊢ ↑((swap m j) m) < up ↔ ↑m < up -/ simp [hs]
      --> h1 : ¬m = i
      · by_cases h2 : m = j
        --> h2 : m = j
        · subst h2; /-> hij : i ≠ m;  hs : ↑i < up ↔ ↑m < up  ⊢ ↑((swap i m) m) < up ↔ ↑m < up -/ simp [hs]
        --> h2 : ¬m = j
        · rw [swap_apply_of_ne_of_ne h1 h2]
    simp only [hm]
  simp_rw [this]
  --> ⊢ ↑↑(Perm.sign σ * -1) * ∏ x_1, rowS up φ x_1 (σ x_1) (x x_1) = -(↑↑(Perm.sign σ) * ∏ x_1, rowS up φ x_1 (σ x_1) (x x_1))
  simp
end

section
open MeasureTheory Real Set

/-- weighted version of lemX on volume -/
lemma lemXw (g h : Space → ℝ) (hg : Integrable g) (hh : Integrable h) (α β : ℝ) (hα : 0 < α) (hβ : 0 < β) :
    Integrable (fun z : Space => (∫ u, g u * hk α (‖u - z‖^2)) * (∫ v, h v * hk β (‖v - z‖^2))) ∧
    Integrable (fun p : Space × Space => g p.1 * h p.2 * hk (α+β) (‖p.1 - p.2‖^2)) ∧
    ∫ z : Space, (∫ u, g u * hk α (‖u - z‖^2)) * (∫ v, h v * hk β (‖v - z‖^2)) =
      ∫ u, ∫ v, g u * h v * hk (α+β) (‖u - v‖^2) := by
  set F : Space → (Space × Space) → ℝ := fun z p => (g p.1 * hk α (‖p.1 - z‖^2)) * (h p.2 * hk β (‖p.2 - z‖^2)) with hF
  have hgh : Integrable (fun p : Space × Space => g p.1 * h p.2) (volume.prod volume) := hg.mul_prod hh
  have hmeas : AEStronglyMeasurable (Function.uncurry F) (volume.prod (volume.prod volume)) := by
    have h1 : AEStronglyMeasurable (fun q : Space × (Space × Space) => g q.2.1 * h q.2.2)
        (volume.prod (volume.prod volume)) := hgh.aestronglyMeasurable.comp_snd
    have h2 : Continuous (fun q : Space × (Space × Space) => hk α (‖q.2.1 - q.1‖^2) * hk β (‖q.2.2 - q.1‖^2)) := by
      have := hk_cont α; have := hk_cont β
      --> this✝ : Continuous fun q => hk α q;  this : Continuous fun q => hk β q
      fun_prop
    refine (h1.mul h2.aestronglyMeasurable).congr (Filter.Eventually.of_forall fun q => ?_)
    --> q : Space × Space × Space
    --> ⊢ ((fun q => g q.2.1 * h q.2.2) * fun q => hk α (‖q.2.1 - q.1‖ ^ 2) * hk β (‖q.2.2 - q.1‖ ^ 2)) q = Function.uncurry F q
    simp only [hF, Function.uncurry_def, Pi.mul_apply]; /-> ⊢ g q.2.1 * h q.2.2 * (hk α (‖q.2.1 - q.1‖ ^ 2) * hk β (‖q.2.2 - q.1‖ ^ 2)) = g q.2.1 * hk α (‖q.2.1 - q.1‖ ^ 2) * (h q.2.2 * hk β (‖q.2.2 - q.1‖ ^ 2)) -/ ring
  have hγ : 0 < α*β/(α+β) := by positivity
  have hFe : ∀ z p, F z p = (g p.1 * h p.2 * hk (α+β) (‖p.1 - p.2‖^2)) *
      hk (α*β/(α+β)) (‖((1/(4*α)+1/(4*β))⁻¹ • ((1/(4*α)) • p.1 + (1/(4*β)) • p.2)) - z‖^2) := by
    intro z p
    --> z : Space;  p : Space × Space
    simp only [hF]
    --> ⊢ g p.1 * hk α (‖p.1 - z‖ ^ 2) * (h p.2 * hk β (‖p.2 - z‖ ^ 2)) = …
    rw [mul_assoc (g p.1 * h p.2), ← hk_mul α β hα hβ]; /-> ⊢ … = g p.1 * h p.2 * (hk α (‖p.1 - z‖ ^ 2) * hk β (‖p.2 - z‖ ^ 2)) -/ ring
  have hsec : ∀ p : Space × Space, Integrable (fun z => F z p) := by
    intro p
    --> p : Space × Space
    simp only [hFe]
    --> ⊢ Integrable (fun z => g p.1 * h p.2 * hk (α + β) (‖p.1 - p.2‖ ^ 2) * hk (α * β / (α + β)) (‖(1 / (4 * α) + 1 / (4 * β))⁻¹ • ((1 / (4 * α)) • p.1 + (1 / (4 * β)) • p.2) - z‖ ^ 2)) volume
    exact (hk_integrable _ hγ _).const_mul _
  have hint : ∀ p : Space × Space, ∫ z, F z p = g p.1 * h p.2 * hk (α+β) (‖p.1 - p.2‖^2) := by
    intro p
    --> p : Space × Space
    simp only [hFe]
    --> ⊢ ∫ (z : Space), … * hk (α * β / (α + β)) (‖(1 / (4 * α) + 1 / (4 * β))⁻¹ • ((1 / (4 * α)) • p.1 + (1 / (4 * β)) • p.2) - z‖ ^ 2) = g p.1 * h p.2 * hk (α + β) (‖p.1 - p.2‖ ^ 2)
    rw [integral_const_mul, hk_int_one _ hγ, mul_one]
  have hI2 : Integrable (fun p : Space × Space => g p.1 * h p.2 * hk (α+β) (‖p.1 - p.2‖^2)) (volume.prod volume) := by
    refine hgh.mul_bdd (c := ((4*π*(α+β))^(3/2:ℝ))⁻¹) ?_ (Filter.Eventually.of_forall fun w => ?_)
    --> ⊢ AEStronglyMeasurable (fun p => hk (α + β) (‖p.1 - p.2‖ ^ 2)) (volume.prod volume)
    · have : Continuous (fun p : Space × Space => hk (α+β) (‖p.1 - p.2‖^2)) := by
        have := hk_cont (α+β); /-> this : Continuous fun q => hk (α + β) q -/ fun_prop
      exact this.aestronglyMeasurable
    --> w : Space × Space  ⊢ ‖hk (α + β) (‖w.1 - w.2‖ ^ 2)‖ ≤ ((4 * π * (α + β)) ^ (3 / 2))⁻¹
    · rw [Real.norm_eq_abs, abs_of_nonneg (hk_nonneg _ _ (by positivity))]
      --> ⊢ hk (α + β) (‖w.1 - w.2‖ ^ 2) ≤ ((4 * π * (α + β)) ^ (3 / 2))⁻¹
      exact hk_le _ _ (by positivity) (by positivity)
  have hI : Integrable (Function.uncurry F) (volume.prod (volume.prod volume)) := by
    rw [integrable_prod_iff' hmeas]
    --> ⊢ (∀ᵐ (y : Space × Space) ∂volume.prod volume, Integrable (fun x => Function.uncurry F (x, y)) volume) ∧ Integrable (fun y => ∫ (x : Space), ‖Function.uncurry F (x, y)‖) (volume.prod volume)
    refine ⟨Filter.Eventually.of_forall fun p => hsec p, ?_⟩
    --> ⊢ Integrable (fun y => ∫ (x : Space), ‖Function.uncurry F (x, y)‖) (volume.prod volume)
    refine hI2.norm.congr (Filter.Eventually.of_forall fun p => ?_)
    --> p : Space × Space  ⊢ (fun a => ‖g a.1 * h a.2 * hk (α + β) (‖a.1 - a.2‖ ^ 2)‖) p = … p
    simp only [Function.uncurry_apply_pair, hFe, norm_mul]
    --> ⊢ ‖g p.1‖ * ‖h p.2‖ * ‖hk (α + β) (‖p.1 - p.2‖ ^ 2)‖ = ∫ (x : Space), ‖g p.1‖ * ‖h p.2‖ * ‖hk (α + β) (‖p.1 - p.2‖ ^ 2)‖ * ‖hk (α * β / (α + β)) (‖(1 / (4 * α) + 1 / (4 * β))⁻¹ • ((1 / (4 * α)) • p.1 + (1 / (4 * β)) • p.2) - x‖ ^ 2)‖
    rw [integral_const_mul]
    --> ⊢ … = … * ∫ (a : Space), ‖hk (α * β / (α + β)) (‖… - a‖ ^ 2)‖
    have : ∀ z, ‖hk (α*β/(α+β)) (‖((1/(4*α)+1/(4*β))⁻¹ • ((1/(4*α)) • p.1 + (1/(4*β)) • p.2)) - z‖^2)‖ =
        hk (α*β/(α+β)) (‖((1/(4*α)+1/(4*β))⁻¹ • ((1/(4*α)) • p.1 + (1/(4*β)) • p.2)) - z‖^2) := fun z => by
      --> z : Space
      --> ⊢ ‖hk (α * β / (α + β)) (‖… - z‖ ^ 2)‖ = hk (α * β / (α + β)) (‖(1 / (4 * α) + 1 / (4 * β))⁻¹ • ((1 / (4 * α)) • p.1 + (1 / (4 * β)) • p.2) - z‖ ^ 2)
      rw [Real.norm_eq_abs, abs_of_nonneg (hk_nonneg _ _ hγ)]
    simp_rw [this]
    --> ⊢ … = … * ∫ (a : Space), …
    rw [hk_int_one _ hγ, mul_one]
  have hprod : ∀ z, ∫ p, F z p ∂(volume.prod volume) = (∫ u, g u * hk α (‖u - z‖^2)) * (∫ v, h v * hk β (‖v - z‖^2)) := by
    intro z
    --> z : Space
    exact integral_prod_mul (fun u => g u * hk α (‖u - z‖^2)) (fun v => h v * hk β (‖v - z‖^2))
  refine ⟨?_, hI2, ?_⟩
  --> ⊢ Integrable (fun z => (∫ (u : Space), g u * hk α (‖u - z‖ ^ 2)) * ∫ (v : Space), h v * hk β (‖v - z‖ ^ 2)) volume
  · have := hI.integral_prod_left
    --> this : Integrable (fun x => ∫ (y : Space × Space), Function.uncurry F (x, y) ∂volume.prod volume) volume
    refine this.congr (Filter.Eventually.of_forall fun z => ?_)
    --> z : Space  ⊢ (fun x => ∫ (y : Space × Space), Function.uncurry F (x, y) ∂volume.prod volume) z = … z
    exact hprod z
  --> ⊢ ∫ (z : Space), (∫ (u : Space), g u * hk α (‖u - z‖ ^ 2)) * ∫ (v : Space), h v * hk β (‖v - z‖ ^ 2) = ∫ (u : Space) (v : Space), g u * h v * hk (α + β) (‖u - v‖ ^ 2)
  · simp_rw [← hprod]
    --> ⊢ ∫ (z : Space), ∫ (p : Space × Space), F z p ∂volume.prod volume = …
    rw [integral_integral_swap hI]
    --> ⊢ ∫ (y : Space × Space), ∫ (x : Space), F x y ∂volume.prod volume = …
    simp_rw [hint]
    --> ⊢ ∫ (y : Space × Space), g y.1 * h y.2 * hk (α + β) (‖y.1 - y.2‖ ^ 2) ∂volume.prod volume = …
    exact integral_prod _ hI2
end

section
open MeasureTheory Real Set

noncomputable def dens {N : ℕ} (φ : Fin N → Space → ℝ) (y : Space) : ℝ := ∑ j, φ j y ^ 2

lemma hk_conv (s : ℝ) (hs : 0 < s) (u v : Space) :
    Integrable (fun z => hk (s/2) (‖u - z‖^2) * hk (s/2) (‖v - z‖^2)) ∧
    ∫ z, hk (s/2) (‖u - z‖^2) * hk (s/2) (‖v - z‖^2) = hk s (‖u - v‖^2) := by
  have hγ : 0 < (s/2)*(s/2)/(s/2+s/2) := by positivity
  simp_rw [hk_mul (s/2) (s/2) (by positivity) (by positivity)]
  refine ⟨(hk_integrable _ hγ _).const_mul _, ?_⟩
  --> ⊢ ∫ (z : Space), hk (s / 2 + s / 2) (‖u - v‖ ^ 2) * hk (s / 2 * (s / 2) / (s / 2 + s / 2)) (‖(1 / (4 * (s / 2)) + 1 / (4 * (s / 2)))⁻¹ • ((1 / (4 * (s / 2))) • u + (1 / (4 * (s / 2))) • v) - z‖ ^ 2) = hk s (‖u - v‖ ^ 2)
  rw [integral_const_mul, hk_int_one _ hγ, mul_one, add_halves]

lemma Orb.int2 {up N : ℕ} {φ : Fin N → Space → ℝ} (h : Orb up φ) (j l : Fin N) :
    Integrable (fun y => φ j y * φ l y) := by
  simpa using h.int3 (fun _ => 1) continuous_const j l

lemma Orb.dens_int {up N : ℕ} {φ : Fin N → Space → ℝ} (h : Orb up φ) : Integrable (dens φ) := by
  unfold dens
  --> ⊢ Integrable (fun y => ∑ j, φ j y ^ 2) volume
  exact integrable_finsetSum _ fun j _ => by simpa [pow_two] using h.int2 j j

lemma Orb.D2_int {up N : ℕ} {φ : Fin N → Space → ℝ} (h : Orb up φ) :
    Integrable (fun x => slater (rowS up φ) x ^ 2) := by
  simp_rw [pow_two]
  --> ⊢ Integrable (fun x => slater (rowS up φ) x * slater (rowS up φ) x) volume
  exact lemG_int _ _ (fun i j l => by simpa using (h.rint (fun _ => 1) continuous_const i j l).1)

lemma pair_s {up N : ℕ} {φ : Fin N → Space → ℝ} (h : Orb up φ) (s : ℝ) (hs : 0 < s) :
    ∫ x, slater (rowS up φ) x ^ 2 * ∑ a, ∑ b ∈ Finset.Iio a, hk s (‖x a - x b‖^2) =
      ZZ up N * (((∫ u, ∫ v, dens φ u * dens φ v * hk s (‖u - v‖^2)) -
        ∑ j, ∑ l, sS up j l * ∫ u, ∫ v, (φ j u * φ l u) * (φ j v * φ l v) * hk s (‖u - v‖^2)) / 2) := by
  have hs2 : 0 < s/2 := by positivity
  set D := slater (rowS up φ) with hD
  --> ⊢ ∫ (x : Fin N → Space), D x ^ 2 * … = …
  have hDc : Continuous D := (slater_smooth h).continuous
  set G : (Fin N → Space) → Space → ℝ := fun x z =>
    D x ^ 2 * ∑ a, ∑ b ∈ Finset.Iio a, hk (s/2) (‖x a - z‖^2) * hk (s/2) (‖x b - z‖^2) with hG
  have hGc : Continuous (Function.uncurry G) := by
    simp only [hG, Function.uncurry_def]
    --> ⊢ Continuous fun p => D p.1 ^ 2 * ∑ a, ∑ b < a, hk (s / 2) (‖p.1 a - p.2‖ ^ 2) * hk (s / 2) (‖p.1 b - p.2‖ ^ 2)
    have := hk_cont (s/2)
    --> this : Continuous fun q => hk (s / 2) q
    fun_prop
  have hG0 : ∀ x z, 0 ≤ G x z := fun x z => mul_nonneg (by positivity)
    (Finset.sum_nonneg fun a _ => Finset.sum_nonneg fun b _ => mul_nonneg (hk_nonneg _ _ hs2) (hk_nonneg _ _ hs2))
  have hsec : ∀ x, Integrable (fun z => G x z) := fun x =>
    (integrable_finsetSum _ fun a _ => integrable_finsetSum _ fun b _ => (hk_conv s hs _ _).1).const_mul _
  have hint : ∀ x, ∫ z, G x z = D x ^ 2 * ∑ a, ∑ b ∈ Finset.Iio a, hk s (‖x a - x b‖^2) := by
    intro x
    --> x : Fin N → Space
    simp only [hG]
    --> ⊢ ∫ (z : Space), D x ^ 2 * ∑ a, ∑ b < a, hk (s / 2) (‖x a - z‖ ^ 2) * hk (s / 2) (‖x b - z‖ ^ 2) = …
    rw [integral_const_mul, integral_finsetSum _ fun a _ => integrable_finsetSum _ fun b _ => (hk_conv s hs _ _).1]
    --> ⊢ D x ^ 2 * ∑ i, ∫ (a : Space), ∑ i_1 < i, hk (s / 2) (‖x i - a‖ ^ 2) * hk (s / 2) (‖x i_1 - a‖ ^ 2) = …
    congr 1
    --> ⊢ ∑ i, ∫ (a : Space), ∑ i_1 < i, hk (s / 2) (‖x i - a‖ ^ 2) * hk (s / 2) (‖x i_1 - a‖ ^ 2) = ∑ a, ∑ b < a, hk s (‖x a - x b‖ ^ 2)
    refine Finset.sum_congr rfl fun a _ => ?_
    --> a : Fin N;  x✝ : a ∈ Finset.univ
    --> ⊢ ∫ (a_1 : Space), ∑ i < a, hk (s / 2) (‖x a - a_1‖ ^ 2) * hk (s / 2) (‖x i - a_1‖ ^ 2) = ∑ b < a, hk s (‖x a - x b‖ ^ 2)
    rw [integral_finsetSum _ fun b _ => (hk_conv s hs _ _).1]
    --> ⊢ ∑ i < a, ∫ (a_1 : Space), … = ∑ b < a, hk s (‖x a - x b‖ ^ 2)
    exact Finset.sum_congr rfl fun b _ => (hk_conv s hs _ _).2
  have hIx : Integrable (fun x => D x ^ 2 * ∑ a, ∑ b ∈ Finset.Iio a, hk s (‖x a - x b‖^2)) := by
    refine h.D2_int.mul_bdd (c := ∑ a : Fin N, ∑ b ∈ Finset.Iio a, ((4*π*s)^(3/2:ℝ))⁻¹) ?_
      (Filter.Eventually.of_forall fun x => ?_)
    --> ⊢ AEStronglyMeasurable (fun x => ∑ a, ∑ b < a, hk s (‖x a - x b‖ ^ 2)) volume
    · have : Continuous (fun x : Fin N → Space => ∑ a, ∑ b ∈ Finset.Iio a, hk s (‖x a - x b‖^2)) := by
        have := hk_cont s; /-> this : Continuous fun q => hk s q -/ fun_prop
      exact this.aestronglyMeasurable
    --> x : Fin N → Space  ⊢ ‖∑ a, ∑ b < a, hk s (‖x a - x b‖ ^ 2)‖ ≤ ∑ a, ∑ b < a, ((4 * π * s) ^ (3 / 2))⁻¹
    · rw [Real.norm_eq_abs, abs_of_nonneg (Finset.sum_nonneg fun a _ => Finset.sum_nonneg fun b _ => hk_nonneg _ _ hs)]
      --> ⊢ ∑ i, ∑ i_1 < i, hk s (‖x i - x i_1‖ ^ 2) ≤ ∑ a, ∑ b < a, ((4 * π * s) ^ (3 / 2))⁻¹
      exact Finset.sum_le_sum fun a _ => Finset.sum_le_sum fun b _ => hk_le _ _ hs (by positivity)
  have hI : Integrable (Function.uncurry G) (volume.prod volume) := by
    rw [integrable_prod_iff hGc.aestronglyMeasurable]
    --> ⊢ (∀ᵐ (x : Fin N → Space), Integrable (fun y => Function.uncurry G (x, y)) volume) ∧ Integrable (fun x => ∫ (y : Space), ‖Function.uncurry G (x, y)‖ ∂volume) volume
    refine ⟨Filter.Eventually.of_forall fun x => hsec x, ?_⟩
    --> ⊢ Integrable (fun x => ∫ (y : Space), ‖Function.uncurry G (x, y)‖ ∂volume) volume
    refine hIx.congr (Filter.Eventually.of_forall fun x => ?_)
    --> x : Fin N → Space  ⊢ (fun x => D x ^ 2 * ∑ a, ∑ b < a, hk s (‖x a - x b‖ ^ 2)) x = … x
    simp only [Function.uncurry_apply_pair]
    --> ⊢ D x ^ 2 * ∑ a, ∑ b < a, hk s (‖x a - x b‖ ^ 2) = ∫ (y : Space), ‖G x y‖ ∂volume
    rw [← hint x]
    --> ⊢ ∫ (z : Space), G x z = ∫ (y : Space), ‖G x y‖ ∂volume
    exact integral_congr_ae (Filter.Eventually.of_forall fun z => by
      --> z : Space  ⊢ G x z = (fun y => ‖G x y‖) z
      simp only; /-> ⊢ G x z = ‖G x z‖ -/ rw [Real.norm_eq_abs, abs_of_nonneg (hG0 x z)])
  simp_rw [← hint]
  --> ⊢ ∫ (x : Fin N → Space) (z : Space), G x z = …
  rw [integral_integral_swap hI]
  --> ⊢ ∫ (y : Space) (x : Fin N → Space), G x y = …
  have hfc : ∀ z : Space, Continuous (fun y : Space => hk (s/2) (‖y - z‖^2)) := by
    intro z; have := hk_cont (s/2); /-> z : Space;  this : Continuous fun q => hk (s / 2) q -/ fun_prop
  have e1 : ∀ z, ∫ x, G x z = ZZ up N * (((∫ u, dens φ u * hk (s/2) (‖u - z‖^2)) * (∫ u, dens φ u * hk (s/2) (‖u - z‖^2)) -
        ∑ j, ∑ l, sS up j l * ((∫ u, (φ j u * φ l u) * hk (s/2) (‖u - z‖^2)) * (∫ u, (φ j u * φ l u) * hk (s/2) (‖u - z‖^2)))) / 2) := by
    intro z
    --> z : Space
    have := twobody h _ (hfc z)
    --> this : ∫ (x : Fin N → Space), slater (rowS up φ) x ^ 2 * ∑ a, ∑ b < a, hk (s / 2) (‖x a - z‖ ^ 2) * hk (s / 2) (‖x b - z‖ ^ 2) = ZZ up N * (((∑ j, ∫ (y : Space), φ j y * (hk (s / 2) (‖y - z‖ ^ 2) * φ j y)) ^ 2 - ∑ j, ∑ l, sS up j l * (∫ (y : Space), φ j y * (hk (s / 2) (‖y - z‖ ^ 2) * φ l y)) ^ 2) / 2)
    simp only [hG]
    --> ⊢ ∫ (x : Fin N → Space), D x ^ 2 * ∑ a, ∑ b < a, hk (s / 2) (‖x a - z‖ ^ 2) * hk (s / 2) (‖x b - z‖ ^ 2) = …
    rw [this]
    --> ⊢ ZZ up N * (((∑ j, ∫ (y : Space), φ j y * (hk (s / 2) (‖y - z‖ ^ 2) * φ j y)) ^ 2 - ∑ j, ∑ l, sS up j l * (∫ (y : Space), φ j y * (hk (s / 2) (‖y - z‖ ^ 2) * φ l y)) ^ 2) / 2) = …
    have t1 : ∑ j, ∫ y, φ j y * (hk (s/2) (‖y - z‖^2) * φ j y) = ∫ u, dens φ u * hk (s/2) (‖u - z‖^2) := by
      rw [← integral_finsetSum _ fun j _ => h.int3 _ (hfc z) j j]
      --> ⊢ ∫ (a : Space), ∑ i, φ i a * (hk (s / 2) (‖a - z‖ ^ 2) * φ i a) = …
      congr 1; ext y; simp only [dens, Finset.sum_mul]
      --> y : Space
      --> ⊢ ∑ i, φ i y * (hk (s / 2) (‖y - z‖ ^ 2) * φ i y) = ∑ i, φ i y ^ 2 * hk (s / 2) (‖y - z‖ ^ 2)
      exact Finset.sum_congr rfl fun j _ => by ring
    have t2 : ∀ j l, ∫ y, φ j y * (hk (s/2) (‖y - z‖^2) * φ l y) = ∫ u, (φ j u * φ l u) * hk (s/2) (‖u - z‖^2) := by
      intro j l; congr 1; ext y; /-> j l : Fin N;  y : Space  ⊢ φ j y * (hk (s / 2) (‖y - z‖ ^ 2) * φ l y) = φ j y * φ l y * hk (s / 2) (‖y - z‖ ^ 2) -/ ring
    rw [t1]; /-> ⊢ ZZ up N * ((… ^ 2 - ∑ j, ∑ l, sS up j l * (∫ (y : Space), φ j y * (hk (s / 2) (‖y - z‖ ^ 2) * φ l y)) ^ 2) / 2) = ZZ up N * ((((∫ (u : Space), dens φ u * hk (s / 2) (‖u - z‖ ^ 2)) * …) - …) / 2) -/ simp_rw [t2, pow_two]
  simp_rw [e1]
  --> ⊢ ∫ (y : Space), ZZ up N * ((((∫ (u : Space), dens φ u * hk (s / 2) (‖u - y‖ ^ 2)) * ∫ (u : Space), dens φ u * hk (s / 2) (‖u - y‖ ^ 2)) - ∑ j, ∑ l, sS up j l * ((∫ (u : Space), φ j u * φ l u * hk (s / 2) (‖u - y‖ ^ 2)) * ∫ (u : Space), φ j u * φ l u * hk (s / 2) (‖u - y‖ ^ 2))) / 2) = …
  have x1 := lemXw (dens φ) (dens φ) h.dens_int h.dens_int (s/2) (s/2) hs2 hs2
  have x2 := fun j l => lemXw (fun u => φ j u * φ l u) (fun u => φ j u * φ l u) (h.int2 j l) (h.int2 j l) (s/2) (s/2) hs2 hs2
  rw [integral_const_mul, integral_div, integral_sub x1.1
    (integrable_finsetSum _ fun j _ => integrable_finsetSum _ fun l _ => ((x2 j l).1).const_mul _), x1.2.2,
    integral_finsetSum _ fun j _ => integrable_finsetSum _ fun l _ => ((x2 j l).1).const_mul _]
  --> ⊢ ZZ up N * (((∫ (u : Space) (v : Space), dens φ u * dens φ v * hk (s / 2 + s / 2) (‖u - v‖ ^ 2)) - ∑ i, ∫ (a : Space), ∑ i_1, sS up i i_1 * ((∫ (u : Space), φ i u * φ i_1 u * hk (s / 2) (‖u - a‖ ^ 2)) * ∫ (v : Space), φ i v * φ i_1 v * hk (s / 2) (‖v - a‖ ^ 2))) / 2) = …
  simp_rw [integral_finsetSum _ fun l _ => ((x2 _ l).1).const_mul _, integral_const_mul, (x2 _ _).2.2, add_halves]
end

section
open MeasureTheory Real Set

lemma Wb1 (g h : Space → ℝ) (hg0 : ∀ u, 0 ≤ g u) (hh0 : ∀ u, 0 ≤ h u) (hg : Integrable g) (C : ℝ)
    (hC : ∀ u, h u ≤ C) (s : ℝ) (hs : 0 < s) :
    ∫ u, ∫ v, g u * h v * hk s (‖u - v‖^2) ≤ C * ∫ u, g u := by
  rw [← integral_const_mul]
  --> ⊢ ∫ (u : Space) (v : Space), g u * h v * hk s (‖u - v‖ ^ 2) ≤ ∫ (a : Space), C * g a
  refine integral_mono_of_nonneg (Filter.Eventually.of_forall fun u => integral_nonneg fun v =>
    mul_nonneg (mul_nonneg (hg0 u) (hh0 v)) (hk_nonneg _ _ hs)) (hg.const_mul C)
    (Filter.Eventually.of_forall fun u => ?_)
  --> u : Space  ⊢ (fun u => ∫ (v : Space), g u * h v * hk s (‖u - v‖ ^ 2)) u ≤ (fun a => C * g a) u
  simp only
  --> ⊢ ∫ (v : Space), g u * h v * hk s (‖u - v‖ ^ 2) ≤ C * g u
  have : ∫ v, g u * h v * hk s (‖u - v‖^2) ≤ ∫ v, (g u * C) * hk s (‖u - v‖^2) := by
    refine integral_mono_of_nonneg (Filter.Eventually.of_forall fun v =>
      mul_nonneg (mul_nonneg (hg0 u) (hh0 v)) (hk_nonneg _ _ hs)) ((hk_integrable s hs u).const_mul _)
      (Filter.Eventually.of_forall fun v => ?_)
    --> v : Space  ⊢ (fun v => g u * h v * hk s (‖u - v‖ ^ 2)) v ≤ (fun v => g u * C * hk s (‖u - v‖ ^ 2)) v
    exact mul_le_mul_of_nonneg_right (mul_le_mul_of_nonneg_left (hC v) (hg0 u)) (hk_nonneg _ _ hs)
  rw [integral_const_mul, hk_int_one s hs, mul_one] at this
  --> this : ∫ (v : Space), g u * h v * hk s (‖u - v‖ ^ 2) ≤ g u * C
  linarith

lemma Wb2 (g h : Space → ℝ) (hg0 : ∀ u, 0 ≤ g u) (hh0 : ∀ u, 0 ≤ h u) (hg : Integrable g) (hh : Integrable h)
    (s : ℝ) (hs : 0 < s) :
    ∫ u, ∫ v, g u * h v * hk s (‖u - v‖^2) ≤ ((4*π)^(3/2:ℝ))⁻¹ * ((∫ u, g u) * ∫ v, h v) * s^(-3/2:ℝ) := by
  have hc : ((4*π*s)^(3/2:ℝ))⁻¹ = ((4*π)^(3/2:ℝ))⁻¹ * s^(-3/2:ℝ) := by
    rw [mul_rpow (by positivity) hs.le, mul_inv, ← rpow_neg hs.le]; /-> ⊢ ((4 * π) ^ (3 / 2))⁻¹ * s ^ (-(3 / 2)) = ((4 * π) ^ (3 / 2))⁻¹ * s ^ (-3 / 2) -/ norm_num
  have : ∫ u, ∫ v, g u * h v * hk s (‖u - v‖^2) ≤ ∫ u, g u * ((∫ v, h v) * ((4*π*s)^(3/2:ℝ))⁻¹) := by
    refine integral_mono_of_nonneg (Filter.Eventually.of_forall fun u => integral_nonneg fun v =>
      mul_nonneg (mul_nonneg (hg0 u) (hh0 v)) (hk_nonneg _ _ hs)) (hg.mul_const _)
      (Filter.Eventually.of_forall fun u => ?_)
    --> u : Space  ⊢ (fun u => ∫ (v : Space), g u * h v * hk s (‖u - v‖ ^ 2)) u ≤ (fun u => …) u
    simp only
    --> ⊢ ∫ (v : Space), g u * h v * hk s (‖u - v‖ ^ 2) ≤ g u * ((∫ (v : Space), h v) * ((4 * π * s) ^ (3 / 2))⁻¹)
    have : ∫ v, g u * h v * hk s (‖u - v‖^2) ≤ ∫ v, g u * (h v * ((4*π*s)^(3/2:ℝ))⁻¹) := by
      refine integral_mono_of_nonneg (Filter.Eventually.of_forall fun v =>
        mul_nonneg (mul_nonneg (hg0 u) (hh0 v)) (hk_nonneg _ _ hs)) ((hh.mul_const _).const_mul _)
        (Filter.Eventually.of_forall fun v => ?_)
      --> v : Space
      --> ⊢ (fun v => g u * h v * hk s (‖u - v‖ ^ 2)) v ≤ (fun v => g u * (h v * ((4 * π * s) ^ (3 / 2))⁻¹)) v
      simp only
      --> ⊢ g u * h v * hk s (‖u - v‖ ^ 2) ≤ g u * (h v * ((4 * π * s) ^ (3 / 2))⁻¹)
      rw [mul_assoc]
      --> ⊢ g u * (h v * hk s (‖u - v‖ ^ 2)) ≤ g u * (h v * ((4 * π * s) ^ (3 / 2))⁻¹)
      exact mul_le_mul_of_nonneg_left (mul_le_mul_of_nonneg_left (hk_le _ _ hs (by positivity)) (hh0 v)) (hg0 u)
    rwa [integral_const_mul, integral_mul_const] at this
  rw [integral_mul_const, hc] at this
  --> this : … ≤ (∫ (a : Space), g a) * ((∫ (v : Space), h v) * (((4 * π) ^ (3 / 2))⁻¹ * s ^ (-3 / 2)))
  linarith

lemma X_nonneg (g : Space → ℝ) (hg : Integrable g) (s : ℝ) (hs : 0 < s) :
    0 ≤ ∫ u, ∫ v, g u * g v * hk s (‖u - v‖^2) := by
  have := (lemXw g g hg hg (s/2) (s/2) (by positivity) (by positivity)).2.2
  --> this : ∫ (z : Space), (∫ (u : Space), g u * hk (s / 2) (‖u - z‖ ^ 2)) * ∫ (v : Space), g v * hk (s / 2) (‖v - z‖ ^ 2) = ∫ (u : Space) (v : Space), g u * g v * hk (s / 2 + s / 2) (‖u - v‖ ^ 2)
  rw [add_halves] at this
  --> this : … = ∫ (u : Space) (v : Space), g u * g v * hk s (‖u - v‖ ^ 2)
  rw [← this]
  --> ⊢ 0 ≤ ∫ (z : Space), (∫ (u : Space), g u * hk (s / 2) (‖u - z‖ ^ 2)) * ∫ (v : Space), g v * hk (s / 2) (‖v - z‖ ^ 2)
  exact integral_nonneg fun z => mul_self_nonneg _

lemma bgterm {up N : ℕ} {φ : Fin N → Space → ℝ} (h : Orb up φ) (n : ℕ) (a : Fin N) :
    Integrable (fun x => slater (rowS up φ) x ^ 2 * background n (x a)) ∧
    IntegrableOn (fun s => ∫ σ in Q n, ∫ x, slater (rowS up φ) x ^ 2 * hk s (‖x a - pt σ‖^2)) (Ioi 0) ∧
    ∫ x, slater (rowS up φ) x ^ 2 * background n (x a) =
      4*π * ∫ s in Ioi 0, ∫ σ in Q n, ∫ x, slater (rowS up φ) x ^ 2 * hk s (‖x a - pt σ‖^2) := by
  set D := slater (rowS up φ) with hD
  --> ⊢ Integrable (fun x => D x ^ 2 * background n (x a)) volume ∧ IntegrableOn (fun s => ∫ (σ : Fin 3 → ℝ) in Q n, ∫ (x : Fin N → Space), D x ^ 2 * hk s (‖x a - pt σ‖ ^ 2)) (Ioi 0) volume ∧ ∫ (x : Fin N → Space), D x ^ 2 * background n (x a) = 4 * π * ∫ (s : ℝ) in Ioi 0, ∫ (σ : Fin 3 → ℝ) in Q n, ∫ (x : Fin N → Space), D x ^ 2 * hk s (‖x a - pt σ‖ ^ 2)
  have hDc : Continuous D := (slater_smooth h).continuous
  set m : Measure ((Fin N → Space) × (Fin 3 → ℝ)) := volume.prod (volume.restrict (Q n)) with hm
  have hω : Integrable (fun p : (Fin N → Space) × (Fin 3 → ℝ) => D p.1 ^ 2) m := by
    have := h.D2_int.mul_prod (integrable_const (1:ℝ) (μ := volume.restrict (Q n)))
    --> this : Integrable (fun z => slater (rowS up φ) z.1 ^ 2 * 1) (volume.prod (volume.restrict (Q n)))
    simpa using this
  have hd : Measurable (fun p : (Fin N → Space) × (Fin 3 → ℝ) => p.1 a - pt p.2) :=
    ((measurable_pi_apply a).comp measurable_fst).sub (pt_meas.comp measurable_snd)
  have hIs : ∀ s, 0 < s → Integrable (fun p : (Fin N → Space) × (Fin 3 → ℝ) => D p.1 ^ 2 * hk s (‖p.1 a - pt p.2‖^2)) m := by
    intro s hs
    --> s : ℝ;  hs : 0 < s
    refine hω.mul_bdd (c := ((4*π*s)^(3/2:ℝ))⁻¹) ?_ (Filter.Eventually.of_forall fun w => ?_)
    --> ⊢ AEStronglyMeasurable (fun p => hk s (‖p.1 a - pt p.2‖ ^ 2)) m
    · exact ((hk_cont s).measurable.comp (hd.norm.pow_const 2)).aestronglyMeasurable
    --> w : (Fin N → Space) × (Fin 3 → ℝ)  ⊢ ‖hk s (‖w.1 a - pt w.2‖ ^ 2)‖ ≤ ((4 * π * s) ^ (3 / 2))⁻¹
    · rw [Real.norm_eq_abs, abs_of_nonneg (hk_nonneg _ _ hs)]
      --> ⊢ hk s (‖w.1 a - pt w.2‖ ^ 2) ≤ ((4 * π * s) ^ (3 / 2))⁻¹
      exact hk_le _ _ hs (by positivity)
  have hA : ∀ s, 0 < s → ∫ p, D p.1 ^ 2 * hk s (‖p.1 a - pt p.2‖^2) ∂m ≤ ((6.448:ℝ)^3)⁻¹ * ∫ x, D x ^ 2 := by
    intro s hs
    --> s : ℝ;  hs : 0 < s
    rw [integral_prod _ (hIs s hs), ← integral_const_mul]
    --> ⊢ ∫ (x : Fin N → Space), ∫ (y : Fin 3 → ℝ) in Q n, D (x, y).1 ^ 2 * hk s (‖(x, y).1 a - pt (x, y).2‖ ^ 2) ∂volume ≤ ∫ (a : Fin N → Space), (6.448 ^ 3)⁻¹ * D a ^ 2
    refine integral_mono_of_nonneg (Filter.Eventually.of_forall fun x => integral_nonneg fun σ =>
      mul_nonneg (by positivity) (hk_nonneg _ _ hs)) (h.D2_int.const_mul _) (Filter.Eventually.of_forall fun x => ?_)
    --> x : Fin N → Space  ⊢ (fun x => …) x ≤ (fun a => (6.448 ^ 3)⁻¹ * D a ^ 2) x
    simp only
    --> ⊢ ∫ (y : Fin 3 → ℝ) in Q n, D x ^ 2 * hk s (‖x a - pt y‖ ^ 2) ∂volume ≤ (6.448 ^ 3)⁻¹ * D x ^ 2
    rw [integral_const_mul, mul_comm]
    --> ⊢ (∫ (a_1 : Fin 3 → ℝ) in Q n, hk s (‖x a - pt a_1‖ ^ 2) ∂volume) * D x ^ 2 ≤ (6.448 ^ 3)⁻¹ * D x ^ 2
    exact mul_le_mul_of_nonneg_right (hkQ_le n _ s hs) (by positivity)
  have hB : ∀ s, 0 < s → ∫ p, D p.1 ^ 2 * hk s (‖p.1 a - pt p.2‖^2) ∂m ≤
      ((∫ p, D p.1 ^ 2 ∂m) * ((4*π)^(3/2:ℝ))⁻¹) * s^(-3/2:ℝ) := by
    intro s hs
    --> s : ℝ;  hs : 0 < s
    have hc : ((4*π*s)^(3/2:ℝ))⁻¹ = ((4*π)^(3/2:ℝ))⁻¹ * s^(-3/2:ℝ) := by
      rw [mul_rpow (by positivity) hs.le, mul_inv, ← rpow_neg hs.le]; norm_num
    rw [mul_assoc, ← hc, ← integral_mul_const]
    --> ⊢ … ≤ ∫ (a : (Fin N → Space) × (Fin 3 → ℝ)), D a.1 ^ 2 * ((4 * π * s) ^ (3 / 2))⁻¹ ∂m
    exact integral_mono (hIs s hs) (hω.mul_const _) fun p =>
      mul_le_mul_of_nonneg_left (hk_le _ _ hs (by positivity)) (by positivity)
  have hT := lemT m (fun p => D p.1 ^ 2) (fun p => p.1 a - pt p.2) hω (fun p => by positivity)
    ((hDc.measurable.comp measurable_fst).pow_const 2) hd _ _ hA hB
  --> hT : Integrable (fun w => D w.1 ^ 2 * (1 / ‖w.1 a - pt w.2‖)) m ∧ IntegrableOn (fun s => ∫ (w : (Fin N → Space) × (Fin 3 → ℝ)), D w.1 ^ 2 * hk s (‖w.1 a - pt w.2‖ ^ 2) ∂m) (Ioi 0) volume ∧ ∫ (w : (Fin N → Space) × (Fin 3 → ℝ)), D w.1 ^ 2 * (1 / ‖w.1 a - pt w.2‖) ∂m = 4 * π * ∫ (s : ℝ) in Ioi 0, ∫ (w : (Fin N → Space) × (Fin 3 → ℝ)), D w.1 ^ 2 * hk s (‖w.1 a - pt w.2‖ ^ 2) ∂m
  have hsw : ∀ s, 0 < s → ∫ p, D p.1 ^ 2 * hk s (‖p.1 a - pt p.2‖^2) ∂m =
      ∫ σ in Q n, ∫ x, D x ^ 2 * hk s (‖x a - pt σ‖^2) := fun s hs => integral_prod_symm _ (hIs s hs)
  have hbg : ∀ x : Fin N → Space, ∫ σ in Q n, D x ^ 2 * (1 / ‖x a - pt σ‖) = D x ^ 2 * background n (x a) := by
    intro x; rw [integral_const_mul]; /-> x : Fin N → Space  ⊢ D x ^ 2 * ∫ (a_1 : Fin 3 → ℝ) in Q n, 1 / ‖x a - pt a_1‖ = D x ^ 2 * background n (x a) -/ rfl
  refine ⟨?_, hT.2.1.congr_fun (fun s hs => hsw s hs) measurableSet_Ioi, ?_⟩
  --> ⊢ Integrable (fun x => D x ^ 2 * background n (x a)) volume
  · exact (hT.1.integral_prod_left).congr (Filter.Eventually.of_forall fun x => hbg x)
  --> ⊢ ∫ (x : Fin N → Space), D x ^ 2 * background n (x a) = 4 * π * ∫ (s : ℝ) in Ioi 0, ∫ (σ : Fin 3 → ℝ) in Q n, ∫ (x : Fin N → Space), D x ^ 2 * hk s (‖x a - pt σ‖ ^ 2)
  · rw [← setIntegral_congr_fun measurableSet_Ioi (fun s hs => hsw s hs), ← hT.2.2, integral_prod _ hT.1]
    --> ⊢ … = ∫ (x : Fin N → Space), ∫ (y : Fin 3 → ℝ) in Q n, D (x, y).1 ^ 2 * (1 / ‖(x, y).1 a - pt (x, y).2‖) ∂volume
    exact integral_congr_ae (Filter.Eventually.of_forall fun x => (hbg x).symm)
end

section
open MeasureTheory Real Set

lemma Orb.D2_mul {up N : ℕ} {φ : Fin N → Space → ℝ} (h : Orb up φ) (g : (Fin N → Space) → ℝ) (hg : Continuous g)
    (c : ℝ) (hc : ∀ x, |g x| ≤ c) : Integrable (fun x => slater (rowS up φ) x ^ 2 * g x) :=
  h.D2_int.mul_bdd (c := c) hg.aestronglyMeasurable (Filter.Eventually.of_forall fun x => hc x)

lemma hk_pair_cont {N : ℕ} (s : ℝ) (a b : Fin N) : Continuous (fun x : Fin N → Space => hk s (‖x a - x b‖^2)) := by
  have := hk_cont s; fun_prop

lemma hk_abs_le (s q : ℝ) (hs : 0 < s) (hq : 0 ≤ q) : |hk s q| ≤ ((4*π*s)^(3/2:ℝ))⁻¹ := by
  rw [abs_of_nonneg (hk_nonneg _ _ hs)]; /-> ⊢ hk s q ≤ ((4 * π * s) ^ (3 / 2))⁻¹ -/ exact hk_le _ _ hs hq

lemma Orb.dens_cont {up N : ℕ} {φ : Fin N → Space → ℝ} (h : Orb up φ) : Continuous (dens φ) := by
  unfold dens
  --> ⊢ Continuous fun y => ∑ j, φ j y ^ 2
  exact continuous_finsetSum _ fun j _ => (h.smooth j).continuous.pow 2

lemma Orb.dens_bdd {up N : ℕ} {φ : Fin N → Space → ℝ} (h : Orb up φ) : ∃ C, ∀ y, dens φ y ≤ C := by
  have hs : HasCompactSupport (dens φ) := by
    set K : Set Space := ⋃ j, tsupport (φ j)
    have hK : IsCompact K := isCompact_iUnion fun j => h.supp j
    refine HasCompactSupport.intro hK fun y hy => ?_
    --> y : Space;  hy : y ∉ K  ⊢ dens φ y = 0
    unfold dens
    --> ⊢ ∑ j, φ j y ^ 2 = 0
    refine Finset.sum_eq_zero fun j _ => ?_
    --> j : Fin N;  x✝ : j ∈ Finset.univ
    rw [image_eq_zero_of_notMem_tsupport (fun hm => hy (mem_iUnion.mpr ⟨j, hm⟩))]; /-> ⊢ 0 ^ 2 = 0 -/ simp
  obtain ⟨C, hC⟩ := h.dens_cont.bounded_above_of_compact_support hs
  --> C : ℝ;  hC : ∀ (x : Space), ‖dens φ x‖ ≤ C
  exact ⟨C, fun y => (le_abs_self _).trans (hC y)⟩

lemma dens_nonneg {N : ℕ} (φ : Fin N → Space → ℝ) (y : Space) : 0 ≤ dens φ y := by
  unfold dens; /-> ⊢ 0 ≤ ∑ j, φ j y ^ 2 -/ positivity

noncomputable def P1 (up : ℕ) {N : ℕ} (φ : Fin N → Space → ℝ) (s : ℝ) : ℝ :=
  ((∫ u, ∫ v, dens φ u * dens φ v * hk s (‖u - v‖^2)) -
        ∑ j, ∑ l, sS up j l * ∫ u, ∫ v, (φ j u * φ l u) * (φ j v * φ l v) * hk s (‖u - v‖^2)) / 2

lemma pairterm {up N : ℕ} {φ : Fin N → Space → ℝ} (h : Orb up φ) (a b : Fin N) (hb : b ∈ Finset.Iio a) :
    Integrable (fun x => slater (rowS up φ) x ^ 2 * (1 / ‖x a - x b‖)) ∧
    IntegrableOn (fun s => ∫ x, slater (rowS up φ) x ^ 2 * hk s (‖x a - x b‖^2)) (Ioi 0) ∧
    ∫ x, slater (rowS up φ) x ^ 2 * (1 / ‖x a - x b‖) =
      4*π * ∫ s in Ioi 0, ∫ x, slater (rowS up φ) x ^ 2 * hk s (‖x a - x b‖^2) := by
  set D := slater (rowS up φ) with hD
  --> ⊢ Integrable (fun x => D x ^ 2 * (1 / ‖x a - x b‖)) volume ∧ IntegrableOn (fun s => ∫ (x : Fin N → Space), D x ^ 2 * hk s (‖x a - x b‖ ^ 2)) (Ioi 0) volume ∧ ∫ (x : Fin N → Space), D x ^ 2 * (1 / ‖x a - x b‖) = 4 * π * ∫ (s : ℝ) in Ioi 0, ∫ (x : Fin N → Space), D x ^ 2 * hk s (‖x a - x b‖ ^ 2)
  have hDc : Continuous D := (slater_smooth h).continuous
  obtain ⟨C, hC⟩ := h.dens_bdd
  --> C : ℝ;  hC : ∀ (y : Space), dens φ y ≤ C
  have hI1 : ∀ s, 0 < s → Integrable (fun x => D x ^ 2 * hk s (‖x a - x b‖^2)) := fun s hs =>
    h.D2_mul _ (hk_pair_cont s a b) _ (fun x => hk_abs_le _ _ hs (by positivity))
  have hA : ∀ s, 0 < s → ∫ x, D x ^ 2 * hk s (‖x a - x b‖^2) ≤ ZZ up N * ((C * ∫ u, dens φ u) / 2) := by
    intro s hs
    --> s : ℝ;  hs : 0 < s
    have hsumc : Continuous (fun x : Fin N → Space => ∑ a, ∑ b ∈ Finset.Iio a, hk s (‖x a - x b‖^2)) :=
      continuous_finsetSum _ fun a _ => continuous_finsetSum _ fun b _ => hk_pair_cont s a b
    have hI2 : Integrable (fun x => D x ^ 2 * ∑ a, ∑ b ∈ Finset.Iio a, hk s (‖x a - x b‖^2)) :=
      h.D2_mul _ hsumc (∑ a : Fin N, ∑ b ∈ Finset.Iio a, ((4*π*s)^(3/2:ℝ))⁻¹) (fun x => by
        --> x : Fin N → Space  ⊢ |∑ a, ∑ b < a, hk s (‖x a - x b‖ ^ 2)| ≤ ∑ a, ∑ b < a, ((4 * π * s) ^ (3 / 2))⁻¹
        rw [abs_of_nonneg (Finset.sum_nonneg fun a _ => Finset.sum_nonneg fun b _ => hk_nonneg _ _ hs)]
        --> ⊢ ∑ i, ∑ i_1 < i, hk s (‖x i - x i_1‖ ^ 2) ≤ ∑ a, ∑ b < a, ((4 * π * s) ^ (3 / 2))⁻¹
        exact Finset.sum_le_sum fun a _ => Finset.sum_le_sum fun b _ => hk_le _ _ hs (by positivity))
    have h1 : ∫ x, D x ^ 2 * hk s (‖x a - x b‖^2) ≤ ∫ x, D x ^ 2 * ∑ a, ∑ b ∈ Finset.Iio a, hk s (‖x a - x b‖^2) := by
      refine integral_mono (hI1 s hs) hI2 fun x => mul_le_mul_of_nonneg_left ?_ (by positivity)
      --> x : Fin N → Space  ⊢ hk s (‖x a - x b‖ ^ 2) ≤ ∑ a, ∑ b < a, hk s (‖x a - x b‖ ^ 2)
      calc hk s (‖x a - x b‖^2) ≤ ∑ b ∈ Finset.Iio a, hk s (‖x a - x b‖^2) :=
            Finset.single_le_sum (f := fun b => hk s (‖x a - x b‖^2)) (fun b _ => hk_nonneg _ _ hs) hb
        _ ≤ _ := Finset.single_le_sum (f := fun a => ∑ b ∈ Finset.Iio a, hk s (‖x a - x b‖^2))
            (fun a _ => Finset.sum_nonneg fun b _ => hk_nonneg _ _ hs) (Finset.mem_univ a)
    rw [pair_s h s hs] at h1
    --> h1 : … ≤ ZZ up N * (((∫ (u : Space) (v : Space), dens φ u * dens φ v * hk s (‖u - v‖ ^ 2)) - ∑ j, ∑ l, sS up j l * ∫ (u : Space) (v : Space), φ j u * φ l u * (φ j v * φ l v) * hk s (‖u - v‖ ^ 2)) / 2)
    refine h1.trans (mul_le_mul_of_nonneg_left ?_ (ZZ_pos up N).le)
    --> ⊢ ((∫ (u : Space) (v : Space), dens φ u * dens φ v * hk s (‖u - v‖ ^ 2)) - ∑ j, ∑ l, sS up j l * ∫ (u : Space) (v : Space), φ j u * φ l u * (φ j v * φ l v) * hk s (‖u - v‖ ^ 2)) / 2 ≤ (C * ∫ (u : Space), dens φ u) / 2
    have h2 := Wb1 (dens φ) (dens φ) (dens_nonneg φ) (dens_nonneg φ) h.dens_int C hC s hs
    --> h2 : ∫ (u : Space) (v : Space), dens φ u * dens φ v * hk s (‖u - v‖ ^ 2) ≤ C * ∫ (u : Space), dens φ u
    have h3 : 0 ≤ ∑ j, ∑ l, sS up j l * ∫ u, ∫ v, (φ j u * φ l u) * (φ j v * φ l v) * hk s (‖u - v‖^2) :=
      Finset.sum_nonneg fun j _ => Finset.sum_nonneg fun l _ => mul_nonneg (sS_nonneg up j l) (X_nonneg _ (h.int2 j l) s hs)
    linarith
  have hB : ∀ s, 0 < s → ∫ x, D x ^ 2 * hk s (‖x a - x b‖^2) ≤
      ((∫ x, D x ^ 2) * ((4*π)^(3/2:ℝ))⁻¹) * s^(-3/2:ℝ) := by
    intro s hs
    --> s : ℝ;  hs : 0 < s
    have hc : ((4*π*s)^(3/2:ℝ))⁻¹ = ((4*π)^(3/2:ℝ))⁻¹ * s^(-3/2:ℝ) := by
      rw [mul_rpow (by positivity) hs.le, mul_inv, ← rpow_neg hs.le]; norm_num
    rw [mul_assoc, ← hc, ← integral_mul_const]
    --> ⊢ … ≤ ∫ (a : Fin N → Space), D a ^ 2 * ((4 * π * s) ^ (3 / 2))⁻¹
    exact integral_mono (hI1 s hs) (h.D2_int.mul_const _) fun p =>
      mul_le_mul_of_nonneg_left (hk_le _ _ hs (by positivity)) (by positivity)
  exact lemT volume (fun x => D x ^ 2) (fun x => x a - x b) h.D2_int (fun p => by positivity)
    (hDc.measurable.pow_const 2) ((measurable_pi_apply a).sub (measurable_pi_apply b)) _ _ hA hB

lemma pair_total {up N : ℕ} {φ : Fin N → Space → ℝ} (h : Orb up φ) :
    Integrable (fun x => slater (rowS up φ) x ^ 2 * ∑ a, ∑ b ∈ Finset.Iio a, 1 / ‖x a - x b‖) ∧
    IntegrableOn (P1 up φ) (Ioi 0) ∧
    ∫ x, slater (rowS up φ) x ^ 2 * ∑ a, ∑ b ∈ Finset.Iio a, 1 / ‖x a - x b‖ =
      ZZ up N * (4*π * ∫ s in Ioi 0, P1 up φ s) := by
  set D := slater (rowS up φ) with hD
  --> ⊢ Integrable (fun x => D x ^ 2 * ∑ a, ∑ b < a, 1 / ‖x a - x b‖) volume ∧ … ∧ ∫ (x : Fin N → Space), D x ^ 2 * ∑ a, ∑ b < a, 1 / ‖x a - x b‖ = …
  have e0 : ∀ (g : Fin N → Fin N → (Fin N → Space) → ℝ) (x : Fin N → Space),
      D x ^ 2 * ∑ a, ∑ b ∈ Finset.Iio a, g a b x = ∑ a, ∑ b ∈ Finset.Iio a, D x ^ 2 * g a b x := by
    intro g x; rw [Finset.mul_sum]; /-> g : Fin N → Fin N → (Fin N → Space) → ℝ;  x : Fin N → Space  ⊢ ∑ i, D x ^ 2 * ∑ b < i, g i b x = ∑ a, ∑ b < a, D x ^ 2 * g a b x -/ exact Finset.sum_congr rfl fun a _ => Finset.mul_sum _ _ _
  have hI1 : ∀ s, 0 < s → ∀ a b : Fin N, Integrable (fun x => D x ^ 2 * hk s (‖x a - x b‖^2)) := fun s hs a b =>
    h.D2_mul _ (hk_pair_cont s a b) _ (fun x => hk_abs_le _ _ hs (by positivity))
  have hsum : ∀ s, 0 < s → ∑ a, ∑ b ∈ Finset.Iio a, ∫ x, D x ^ 2 * hk s (‖x a - x b‖^2) = ZZ up N * P1 up φ s := by
    intro s hs
    --> s : ℝ;  hs : 0 < s
    rw [P1, ← pair_s h s hs]
    --> ⊢ … = ∫ (x : Fin N → Space), slater (rowS up φ) x ^ 2 * ∑ a, ∑ b < a, hk s (‖x a - x b‖ ^ 2)
    rw [show (fun x => D x ^ 2 * ∑ a, ∑ b ∈ Finset.Iio a, hk s (‖x a - x b‖^2)) = fun x => ∑ a, ∑ b ∈ Finset.Iio a, D x ^ 2 * hk s (‖x a - x b‖^2) from funext (e0 (fun a b x => hk s (‖x a - x b‖^2)))]
    --> ⊢ … = ∫ (x : Fin N → Space), ∑ a, ∑ b < a, D x ^ 2 * hk s (‖x a - x b‖ ^ 2)
    rw [integral_finsetSum _ fun a _ => integrable_finsetSum _ fun b _ => hI1 s hs a b]
    --> ⊢ … = ∑ i, ∫ (a : Fin N → Space), ∑ i_1 < i, D a ^ 2 * hk s (‖a i - a i_1‖ ^ 2) ∂volume
    exact Finset.sum_congr rfl fun a _ => (integral_finsetSum _ fun b _ => hI1 s hs a b).symm
  have hIS : IntegrableOn (fun s => ∑ a, ∑ b ∈ Finset.Iio a, ∫ x, D x ^ 2 * hk s (‖x a - x b‖^2)) (Ioi 0) :=
    integrable_finsetSum _ fun a _ => integrable_finsetSum _ fun b hb => (pairterm h a b hb).2.1
  have hZ : (0:ℝ) < ZZ up N := ZZ_pos up N
  refine ⟨?_, ?_, ?_⟩
  --> ⊢ Integrable (fun x => D x ^ 2 * ∑ a, ∑ b < a, 1 / ‖x a - x b‖) volume
  · rw [show (fun x => D x ^ 2 * ∑ a, ∑ b ∈ Finset.Iio a, 1 / ‖x a - x b‖) = fun x => ∑ a, ∑ b ∈ Finset.Iio a, D x ^ 2 * (1 / ‖x a - x b‖) from funext (e0 (fun a b x => 1 / ‖x a - x b‖))]
    --> ⊢ Integrable (fun x => ∑ a, ∑ b < a, D x ^ 2 * (1 / ‖x a - x b‖)) volume
    exact integrable_finsetSum _ fun a _ => integrable_finsetSum _ fun b hb => (pairterm h a b hb).1
  --> ⊢ IntegrableOn (P1 up φ) (Ioi 0) volume
  · have := (IntegrableOn.congr_fun hIS (fun s hs => hsum s hs) measurableSet_Ioi)
    --> this : IntegrableOn (fun s => ZZ up N * P1 up φ s) (Ioi 0) volume
    have h2 := Integrable.const_mul this ((ZZ up N)⁻¹)
    --> h2 : Integrable (fun x => (ZZ up N)⁻¹ * (ZZ up N * P1 up φ x)) (volume.restrict (Ioi 0))
    refine h2.congr (Filter.Eventually.of_forall fun s => ?_)
    --> s : ℝ  ⊢ (fun x => (ZZ up N)⁻¹ * (ZZ up N * P1 up φ x)) s = P1 up φ s
    simp only; /-> ⊢ (ZZ up N)⁻¹ * (ZZ up N * P1 up φ s) = P1 up φ s -/ field_simp
  --> ⊢ ∫ (x : Fin N → Space), D x ^ 2 * ∑ a, ∑ b < a, 1 / ‖x a - x b‖ = ZZ up N * (4 * π * ∫ (s : ℝ) in Ioi 0, P1 up φ s)
  · rw [show (fun x => D x ^ 2 * ∑ a, ∑ b ∈ Finset.Iio a, 1 / ‖x a - x b‖) = fun x => ∑ a, ∑ b ∈ Finset.Iio a, D x ^ 2 * (1 / ‖x a - x b‖) from funext (e0 (fun a b x => 1 / ‖x a - x b‖))]
    --> ⊢ ∫ (x : Fin N → Space), ∑ a, ∑ b < a, D x ^ 2 * (1 / ‖x a - x b‖) = …
    rw [integral_finsetSum _ fun a _ => integrable_finsetSum _ fun b hb => (pairterm h a b hb).1]
    --> ⊢ ∑ i, ∫ (a : Fin N → Space), ∑ i_1 < i, slater (rowS up φ) a ^ 2 * (1 / ‖a i - a i_1‖) = …
    have : ∀ a : Fin N, ∫ x, ∑ b ∈ Finset.Iio a, D x ^ 2 * (1 / ‖x a - x b‖) =
        ∑ b ∈ Finset.Iio a, 4*π * ∫ s in Ioi 0, ∫ x, D x ^ 2 * hk s (‖x a - x b‖^2) := by
      intro a
      --> a : Fin N
      rw [integral_finsetSum _ fun b hb => (pairterm h a b hb).1]
      --> ⊢ ∑ i < a, ∫ (a_1 : Fin N → Space), slater (rowS up φ) a_1 ^ 2 * (1 / ‖a_1 a - a_1 i‖) = …
      exact Finset.sum_congr rfl fun b hb => (pairterm h a b hb).2.2
    rw [Finset.sum_congr rfl fun a _ => this a]
    --> ⊢ ∑ a, ∑ b < a, 4 * π * ∫ (s : ℝ) in Ioi 0, ∫ (x : Fin N → Space), D x ^ 2 * hk s (‖x a - x b‖ ^ 2) = …
    simp_rw [← Finset.mul_sum]
    --> ⊢ 4 * π * ∑ i, ∑ i_1 < i, ∫ (s : ℝ) in Ioi 0, ∫ (x : Fin N → Space), D x ^ 2 * hk s (‖x i - x i_1‖ ^ 2) = …
    have e2 : ∑ a, ∑ b ∈ Finset.Iio a, ∫ s in Ioi 0, ∫ x, D x ^ 2 * hk s (‖x a - x b‖^2) =
        ∫ s in Ioi 0, ∑ a, ∑ b ∈ Finset.Iio a, ∫ x, D x ^ 2 * hk s (‖x a - x b‖^2) := by
      rw [integral_finsetSum _ fun a _ => integrable_finsetSum _ fun b hb => (pairterm h a b hb).2.1]
      --> ⊢ … = ∑ i, ∫ (a : ℝ) in Ioi 0, ∑ i_1 < i, ∫ (x : Fin N → Space), slater (rowS up φ) x ^ 2 * hk a (‖x i - x i_1‖ ^ 2)
      exact Finset.sum_congr rfl fun a _ => (integral_finsetSum _ fun b hb => (pairterm h a b hb).2.1).symm
    rw [e2, setIntegral_congr_fun measurableSet_Ioi (fun s hs => hsum s hs), integral_const_mul]
    --> ⊢ 4 * π * (ZZ up N * ∫ (a : ℝ) in Ioi 0, P1 up φ a ∂volume) = ZZ up N * (4 * π * ∫ (s : ℝ) in Ioi 0, P1 up φ s)
    ring
end

section
open MeasureTheory Real Set

noncomputable def W2 {N : ℕ} (φ : Fin N → Space → ℝ) (n : ℕ) (s : ℝ) : ℝ :=
  ∫ σ in Q n, ∫ y, dens φ y * hk s (‖y - pt σ‖^2)
noncomputable def W3 (n : ℕ) (s : ℝ) : ℝ := ∫ σ in Q n, ∫ τ in Q n, hk s (‖pt σ - pt τ‖^2)

lemma bg_prodint {up N : ℕ} {φ : Fin N → Space → ℝ} (h : Orb up φ) (n : ℕ) (a : Fin N) (s : ℝ) (hs : 0 < s) :
    Integrable (fun p : (Fin N → Space) × (Fin 3 → ℝ) => slater (rowS up φ) p.1 ^ 2 * hk s (‖p.1 a - pt p.2‖^2))
      (volume.prod (volume.restrict (Q n))) := by
  have hω : Integrable (fun p : (Fin N → Space) × (Fin 3 → ℝ) => slater (rowS up φ) p.1 ^ 2)
      (volume.prod (volume.restrict (Q n))) := by
    have := h.D2_int.mul_prod (integrable_const (1:ℝ) (μ := volume.restrict (Q n)))
    --> this : Integrable (fun z => slater (rowS up φ) z.1 ^ 2 * 1) (volume.prod (volume.restrict (Q n)))
    simpa using this
  have hd : Measurable (fun p : (Fin N → Space) × (Fin 3 → ℝ) => p.1 a - pt p.2) :=
    ((measurable_pi_apply a).comp measurable_fst).sub (pt_meas.comp measurable_snd)
  refine hω.mul_bdd (c := ((4*π*s)^(3/2:ℝ))⁻¹) ?_ (Filter.Eventually.of_forall fun w => ?_)
  --> ⊢ AEStronglyMeasurable (fun p => hk s (‖p.1 a - pt p.2‖ ^ 2)) (volume.prod (volume.restrict (Q n)))
  · exact ((hk_cont s).measurable.comp (hd.norm.pow_const 2)).aestronglyMeasurable
  --> w : (Fin N → Space) × (Fin 3 → ℝ)  ⊢ ‖hk s (‖w.1 a - pt w.2‖ ^ 2)‖ ≤ ((4 * π * s) ^ (3 / 2))⁻¹
  · rw [Real.norm_eq_abs, abs_of_nonneg (hk_nonneg _ _ hs)]
    --> ⊢ hk s (‖w.1 a - pt w.2‖ ^ 2) ≤ ((4 * π * s) ^ (3 / 2))⁻¹
    exact hk_le _ _ hs (by positivity)

lemma bg_total {up N : ℕ} {φ : Fin N → Space → ℝ} (h : Orb up φ) (n : ℕ) :
    Integrable (fun x => slater (rowS up φ) x ^ 2 * ∑ a, background n (x a)) ∧
    IntegrableOn (W2 φ n) (Ioi 0) ∧
    ∫ x, slater (rowS up φ) x ^ 2 * ∑ a, background n (x a) =
      ZZ up N * (4*π * ∫ s in Ioi 0, W2 φ n s) := by
  set D := slater (rowS up φ) with hD
  --> ⊢ Integrable (fun x => D x ^ 2 * ∑ a, background n (x a)) volume ∧ … ∧ ∫ (x : Fin N → Space), D x ^ 2 * ∑ a, background n (x a) = …
  have hZ : (0:ℝ) < ZZ up N := ZZ_pos up N
  have e0 : (fun x => D x ^ 2 * ∑ a, background n (x a)) = fun x => ∑ a, D x ^ 2 * background n (x a) :=
    funext fun x => Finset.mul_sum _ _ _
  have hfc : ∀ s (σ : Fin 3 → ℝ), Continuous (fun y : Space => hk s (‖y - pt σ‖^2)) := by
    intro s σ; have := hk_cont s; /-> s : ℝ;  σ : Fin 3 → ℝ;  this : Continuous fun q => hk s q -/ fun_prop
  have hsum : ∀ s, 0 < s → ∑ a, ∫ σ in Q n, ∫ x, D x ^ 2 * hk s (‖x a - pt σ‖^2) = ZZ up N * W2 φ n s := by
    intro s hs
    --> s : ℝ;  hs : 0 < s
    rw [← integral_finsetSum _ fun a _ => (bg_prodint h n a s hs).integral_prod_right, W2, ← integral_const_mul]
    --> ⊢ ∫ (a : Fin 3 → ℝ) in Q n, ∑ i, ∫ (x : Fin N → Space), slater (rowS up φ) (x, a).1 ^ 2 * hk s (‖(x, a).1 i - pt (x, a).2‖ ^ 2) = ∫ (a : Fin 3 → ℝ) in Q n, ZZ up N * ∫ (y : Space), dens φ y * hk s (‖y - pt a‖ ^ 2)
    refine integral_congr_ae (Filter.Eventually.of_forall fun σ => ?_)
    --> σ : Fin 3 → ℝ  ⊢ (fun a => …) σ = (fun a => …) σ
    simp only
    --> ⊢ ∑ x, ∫ (x_1 : Fin N → Space), slater (rowS up φ) x_1 ^ 2 * hk s (‖x_1 x - pt σ‖ ^ 2) = ZZ up N * ∫ (y : Space), dens φ y * hk s (‖y - pt σ‖ ^ 2)
    have hIa : ∀ a : Fin N, Integrable (fun x : Fin N → Space => D x ^ 2 * hk s (‖x a - pt σ‖^2)) := fun a =>
      h.D2_mul (fun x : Fin N → Space => hk s (‖x a - pt σ‖^2)) ((hfc s σ).comp (continuous_apply a)) _
      (fun x => hk_abs_le _ _ hs (by positivity))
    rw [← integral_finsetSum _ fun a _ => hIa a]
    --> ⊢ ∫ (a : Fin N → Space), ∑ i, D a ^ 2 * hk s (‖a i - pt σ‖ ^ 2) ∂volume = …
    simp_rw [← Finset.mul_sum]
    --> ⊢ ∫ (a : Fin N → Space), D a ^ 2 * ∑ i, hk s (‖a i - pt σ‖ ^ 2) ∂volume = …
    rw [onebody h _ (hfc s σ)]
    --> ⊢ ZZ up N * ∑ j, ∫ (y : Space), φ j y * (hk s (‖y - pt σ‖ ^ 2) * φ j y) = …
    congr 1
    --> ⊢ ∑ j, ∫ (y : Space), φ j y * (hk s (‖y - pt σ‖ ^ 2) * φ j y) = ∫ (y : Space), dens φ y * hk s (‖y - pt σ‖ ^ 2)
    rw [← integral_finsetSum _ fun j _ => h.int3 _ (hfc s σ) j j]
    --> ⊢ ∫ (a : Space), ∑ i, φ i a * (hk s (‖a - pt σ‖ ^ 2) * φ i a) = ∫ (y : Space), dens φ y * hk s (‖y - pt σ‖ ^ 2)
    congr 1; ext y; simp only [dens, Finset.sum_mul]
    --> y : Space  ⊢ ∑ i, φ i y * (hk s (‖y - pt σ‖ ^ 2) * φ i y) = ∑ i, φ i y ^ 2 * hk s (‖y - pt σ‖ ^ 2)
    exact Finset.sum_congr rfl fun j _ => by ring
  have hIS : IntegrableOn (fun s => ∑ a, ∫ σ in Q n, ∫ x, D x ^ 2 * hk s (‖x a - pt σ‖^2)) (Ioi 0) :=
    integrable_finsetSum _ fun a _ => (bgterm h n a).2.1
  refine ⟨?_, ?_, ?_⟩
  --> ⊢ Integrable (fun x => D x ^ 2 * ∑ a, background n (x a)) volume
  · rw [e0]; /-> ⊢ Integrable (fun x => ∑ a, D x ^ 2 * background n (x a)) volume -/ exact integrable_finsetSum _ fun a _ => (bgterm h n a).1
  --> ⊢ IntegrableOn (W2 φ n) (Ioi 0) volume
  · have := (IntegrableOn.congr_fun hIS (fun s hs => hsum s hs) measurableSet_Ioi)
    --> this : IntegrableOn (fun s => ZZ up N * W2 φ n s) (Ioi 0) volume
    have h2 := Integrable.const_mul this ((ZZ up N)⁻¹)
    --> h2 : Integrable (fun x => (ZZ up N)⁻¹ * (ZZ up N * W2 φ n x)) (volume.restrict (Ioi 0))
    refine h2.congr (Filter.Eventually.of_forall fun s => ?_)
    --> s : ℝ  ⊢ (fun x => (ZZ up N)⁻¹ * (ZZ up N * W2 φ n x)) s = W2 φ n s
    simp only; /-> ⊢ (ZZ up N)⁻¹ * (ZZ up N * W2 φ n s) = W2 φ n s -/ field_simp
  --> ⊢ ∫ (x : Fin N → Space), D x ^ 2 * ∑ a, background n (x a) = ZZ up N * (4 * π * ∫ (s : ℝ) in Ioi 0, W2 φ n s)
  · rw [e0, integral_finsetSum _ fun a _ => (bgterm h n a).1]
    --> ⊢ ∑ i, ∫ (a : Fin N → Space), slater (rowS up φ) a ^ 2 * background n (a i) = …
    rw [Finset.sum_congr rfl fun a _ => (bgterm h n a).2.2, ← Finset.mul_sum,
      ← integral_finsetSum _ fun a _ => (bgterm h n a).2.1,
      setIntegral_congr_fun measurableSet_Ioi (fun s hs => hsum s hs), integral_const_mul]
    --> ⊢ 4 * π * (ZZ up N * ∫ (a : ℝ) in Ioi 0, W2 φ n a ∂volume) = ZZ up N * (4 * π * ∫ (s : ℝ) in Ioi 0, W2 φ n s)
    ring

lemma int_lin3 {Ω : Type*} [MeasurableSpace Ω] (m : Measure Ω) (f1 f2 f3 : Ω → ℝ)
    (i1 : Integrable f1 m) (i2 : Integrable f2 m) (i3 : Integrable f3 m) :
    ∫ s, (f1 s - f2 s + f3 s) ∂m = ∫ s, f1 s ∂m - ∫ s, f2 s ∂m + ∫ s, f3 s ∂m := by
  have j12 : Integrable (fun s => f1 s - f2 s) m := i1.sub i2
  rw [integral_add j12 i3, integral_sub i1 i2]

theorem pot_total {up N : ℕ} {φ : Fin N → Space → ℝ} (h : Orb up φ) (n : ℕ) :
    ∫ x, coulomb n x * slater (rowS up φ) x ^ 2 =
      ZZ up N * (4*π * ∫ s in Ioi 0, (P1 up φ s - W2 φ n s + W3 n s / 2)) := by
  set D := slater (rowS up φ) with hD
  --> ⊢ ∫ (x : Fin N → Space), coulomb n x * D x ^ 2 = …
  have p := pair_total h
  --> p : Integrable (fun x => slater (rowS up φ) x ^ 2 * ∑ a, ∑ b < a, 1 / ‖x a - x b‖) volume ∧ IntegrableOn (P1 up φ) (Ioi 0) volume ∧ ∫ (x : Fin N → Space), slater (rowS up φ) x ^ 2 * ∑ a, ∑ b < a, 1 / ‖x a - x b‖ = ZZ up N * (4 * π * ∫ (s : ℝ) in Ioi 0, P1 up φ s)
  have b := bg_total h n
  --> b : Integrable (fun x => slater (rowS up φ) x ^ 2 * ∑ a, background n (x a)) volume ∧ IntegrableOn (W2 φ n) (Ioi 0) volume ∧ ∫ (x : Fin N → Space), slater (rowS up φ) x ^ 2 * ∑ a, background n (x a) = ZZ up N * (4 * π * ∫ (s : ℝ) in Ioi 0, W2 φ n s)
  have c := self_rep n
  --> c : IntegrableOn (fun s => ∫ (σ : Fin 3 → ℝ) (τ : Fin 3 → ℝ) in Q n, hk s (‖pt σ - pt τ‖ ^ 2)) (Ioi 0) volume ∧ ∫ (t : Fin 3 → ℝ) in Q n, background n (pt t) = 4 * π * ∫ (s : ℝ) in Ioi 0, ∫ (σ : Fin 3 → ℝ) (τ : Fin 3 → ℝ) in Q n, hk s (‖pt σ - pt τ‖ ^ 2)
  have e : ∀ x, coulomb n x * D x ^ 2 = D x ^ 2 * (∑ a, ∑ b ∈ Finset.Iio a, 1 / ‖x a - x b‖)
      - D x ^ 2 * (∑ a, background n (x a)) + D x ^ 2 * ((∫ t in Q n, background n (pt t)) / 2) := by
    intro x
    --> x : Fin N → Space
    have : coulomb n x = (∑ i, ∑ j ∈ Finset.Iio i, 1 / ‖x i - x j‖) - (∑ i, background n (x i)) +
      (∫ t in Q n, background n (pt t)) / 2 := rfl
    rw [this]; /-> ⊢ (∑ i, ∑ j < i, 1 / ‖x i - x j‖ - ∑ i, background n (x i) + … / 2) * D x ^ 2 = D x ^ 2 * ∑ a, ∑ b < a, 1 / ‖x a - x b‖ - D x ^ 2 * ∑ a, background n (x a) + D x ^ 2 * ((∫ (t : Fin 3 → ℝ) in Q n, background n (pt t)) / 2) -/ ring
  simp_rw [e]
  --> ⊢ ∫ (x : Fin N → Space), D x ^ 2 * ∑ a, ∑ b < a, 1 / ‖x a - x b‖ - D x ^ 2 * ∑ a, background n (x a) + D x ^ 2 * ((∫ (t : Fin 3 → ℝ) in Q n, background n (pt t)) / 2) = …
  have l1 := int_lin3 volume _ _ _ p.1 b.1 (h.D2_int.mul_const ((∫ t in Q n, background n (pt t)) / 2))
  beta_reduce at l1
  rw [l1, p.2.2, b.2.2, integral_mul_const, norm_slater h, c.2]
  --> ⊢ ZZ up N * (4 * π * ∫ (s : ℝ) in Ioi 0, P1 up φ s) - ZZ up N * (4 * π * ∫ (s : ℝ) in Ioi 0, W2 φ n s) + ZZ up N * ((4 * π * ∫ (s : ℝ) in Ioi 0, ∫ (σ : Fin 3 → ℝ) (τ : Fin 3 → ℝ) in Q n, hk s (‖pt σ - pt τ‖ ^ 2)) / 2) = …
  have c1 : IntegrableOn (W3 n) (Ioi 0) := c.1
  have l2 := int_lin3 (volume.restrict (Ioi 0)) _ _ _ p.2.1 b.2.1 (c1.div_const 2)
  --> l2 : ∫ (s : ℝ) in Ioi 0, P1 up φ s - W2 φ n s + W3 n s / 2 = ((∫ (s : ℝ) in Ioi 0, P1 up φ s) - ∫ (s : ℝ) in Ioi 0, W2 φ n s) + ∫ (s : ℝ) in Ioi 0, W3 n s / 2
  beta_reduce at l2
  rw [l2, integral_div]
  --> ⊢ … = ZZ up N * (4 * π * (((∫ (s : ℝ) in Ioi 0, P1 up φ s) - ∫ (s : ℝ) in Ioi 0, W2 φ n s) + (∫ (a : ℝ) in Ioi 0, W3 n a) / 2))
  simp only [W3]
  --> ⊢ … = ZZ up N * (4 * π * (… + (∫ (s : ℝ) in Ioi 0, ∫ (σ : Fin 3 → ℝ) (τ : Fin 3 → ℝ) in Q n, hk s (‖pt σ - pt τ‖ ^ 2)) / 2))
  ring
end

section
open MeasureTheory Real Set

noncomputable def Sf (t : ℝ) : ℝ := sin (π/2 * smoothTransition t)
noncomputable def Cf (t : ℝ) : ℝ := cos (π/2 * smoothTransition t)
noncomputable def chi (Λ δ x : ℝ) : ℝ := Sf ((x+δ)/(2*δ)) * Cf ((x-Λ+δ)/(2*δ))

lemma Sf_smooth : ContDiff ℝ (⊤ : ℕ∞) Sf := by
  unfold Sf; exact contDiff_sin.comp (contDiff_const.mul smoothTransition.contDiff)
lemma Cf_smooth : ContDiff ℝ (⊤ : ℕ∞) Cf := by
  unfold Cf; /-> ⊢ ContDiff ℝ ↑⊤ fun t => cos (π / 2 * t.smoothTransition) -/ exact contDiff_cos.comp (contDiff_const.mul smoothTransition.contDiff)
lemma Sf_zero {t : ℝ} (h : t ≤ 0) : Sf t = 0 := by simp [Sf, smoothTransition.zero_of_nonpos h]
lemma Sf_one {t : ℝ} (h : 1 ≤ t) : Sf t = 1 := by simp [Sf, smoothTransition.one_of_one_le h]
lemma Cf_zero {t : ℝ} (h : t ≤ 0) : Cf t = 1 := by simp [Cf, smoothTransition.zero_of_nonpos h]
lemma Cf_one {t : ℝ} (h : 1 ≤ t) : Cf t = 0 := by simp [Cf, smoothTransition.one_of_one_le h]
lemma SC (t : ℝ) : Sf t ^ 2 + Cf t ^ 2 = 1 := by simp [Sf, Cf]
lemma arg_mem (t : ℝ) : 0 ≤ π/2 * smoothTransition t ∧ π/2 * smoothTransition t ≤ π/2 := by
  have h0 := smoothTransition.nonneg t
  --> h0 : 0 ≤ t.smoothTransition
  have h1 := smoothTransition.le_one t
  --> h1 : t.smoothTransition ≤ 1
  have := pi_pos
  --> this : 0 < π
  constructor
  --> ⊢ 0 ≤ π / 2 * t.smoothTransition
  · positivity
  --> ⊢ π / 2 * t.smoothTransition ≤ π / 2
  · nlinarith
lemma Sf_nonneg (t : ℝ) : 0 ≤ Sf t := sin_nonneg_of_nonneg_of_le_pi (arg_mem t).1 (by linarith [(arg_mem t).2, pi_pos])
lemma Cf_nonneg (t : ℝ) : 0 ≤ Cf t := cos_nonneg_of_neg_pi_div_two_le_of_le (by linarith [(arg_mem t).1, pi_pos]) (arg_mem t).2
lemma Sf_le (t : ℝ) : Sf t ≤ 1 := sin_le_one _
lemma Cf_le (t : ℝ) : Cf t ≤ 1 := cos_le_one _

lemma chi_smooth (Λ δ : ℝ) : ContDiff ℝ (⊤ : ℕ∞) (chi Λ δ) := by
  unfold chi
  --> ⊢ ContDiff ℝ ↑⊤ fun x => Sf ((x + δ) / (2 * δ)) * Cf ((x - Λ + δ) / (2 * δ))
  exact (Sf_smooth.comp (by fun_prop)).mul (Cf_smooth.comp (by fun_prop))
lemma chi_nonneg (Λ δ x : ℝ) : 0 ≤ chi Λ δ x := mul_nonneg (Sf_nonneg _) (Cf_nonneg _)
lemma chi_le (Λ δ x : ℝ) : chi Λ δ x ≤ 1 := mul_le_one₀ (Sf_le _) (Cf_nonneg _) (Cf_le _)
lemma chi_left {Λ δ x : ℝ} (hδ : 0 < δ) (h : x ≤ -δ) : chi Λ δ x = 0 := by
  unfold chi; /-> ⊢ Sf ((x + δ) / (2 * δ)) * Cf ((x - Λ + δ) / (2 * δ)) = 0 -/ rw [Sf_zero (div_nonpos_of_nonpos_of_nonneg (by linarith) (by linarith)), zero_mul]
lemma chi_right {Λ δ x : ℝ} (hδ : 0 < δ) (h : Λ + δ ≤ x) : chi Λ δ x = 0 := by
  unfold chi; rw [Cf_one ((one_le_div (by linarith)).mpr (by linarith)), mul_zero]
lemma chi_lo {Λ δ x : ℝ} (hδ : 0 < δ) (h : x ≤ Λ - δ) : chi Λ δ x = Sf ((x+δ)/(2*δ)) := by
  unfold chi; /-> ⊢ Sf ((x + δ) / (2 * δ)) * Cf ((x - Λ + δ) / (2 * δ)) = Sf ((x + δ) / (2 * δ)) -/ rw [Cf_zero (div_nonpos_of_nonpos_of_nonneg (by linarith) (by linarith)), mul_one]
lemma chi_hi {Λ δ x : ℝ} (hδ : 0 < δ) (h : δ ≤ x) : chi Λ δ x = Cf ((x-Λ+δ)/(2*δ)) := by
  unfold chi; /-> ⊢ Sf ((x + δ) / (2 * δ)) * Cf ((x - Λ + δ) / (2 * δ)) = Cf ((x - Λ + δ) / (2 * δ)) -/ rw [Sf_one ((one_le_div (by linarith)).mpr (by linarith)), one_mul]
lemma chi_mid {Λ δ x : ℝ} (hδ : 0 < δ) (h1 : δ ≤ x) (h2 : x ≤ Λ - δ) : chi Λ δ x = 1 := by
  rw [chi_lo hδ h2, Sf_one ((one_le_div (by linarith)).mpr (by linarith))]

lemma chi_supp (Λ δ : ℝ) (hδ : 0 < δ) : HasCompactSupport (chi Λ δ) := by
  refine HasCompactSupport.intro (isCompact_Icc (a := -δ) (b := Λ+δ)) fun x hx => ?_
  --> x : ℝ;  hx : x ∉ Icc (-δ) (Λ + δ)  ⊢ chi Λ δ x = 0
  simp only [mem_Icc, not_and_or, not_le] at hx
  --> hx : x < -δ ∨ Λ + δ < x
  rcases hx with h | h
  --> h : x < -δ
  · exact chi_left hδ h.le
  --> h : Λ + δ < x
  · exact chi_right hδ h.le

lemma periodize (Λ δ : ℝ) (hδ : 0 < δ) (hΛ : 2*δ ≤ Λ) (h : ℝ → ℝ) (hc : Continuous h) (hp : Function.Periodic h Λ) :
    ∫ x, chi Λ δ x ^ 2 * h x = ∫ x in (0:ℝ)..Λ, h x := by
  set f : ℝ → ℝ := fun x => chi Λ δ x ^ 2 * h x with hf
  --> ⊢ integral volume f = ∫ (x : ℝ) in 0..Λ, h x
  have hfc : Continuous f := ((chi_smooth Λ δ).continuous.pow 2).mul hc
  have hsupp : Function.support f ⊆ Ioc (-δ) (Λ+δ) := by
    intro x hx
    --> x : ℝ;  hx : x ∈ Function.support f  ⊢ x ∈ Ioc (-δ) (Λ + δ)
    by_contra hn
    --> hn : x ∉ Ioc (-δ) (Λ + δ)  ⊢ False
    simp only [mem_Ioc, not_and_or, not_lt, not_le] at hn
    --> hn : x ≤ -δ ∨ Λ + δ < x
    apply hx
    --> ⊢ f x = 0
    rcases hn with h1 | h1
    --> h1 : x ≤ -δ
    · simp [hf, chi_left hδ h1]
    --> h1 : Λ + δ < x
    · simp [hf, chi_right hδ h1.le]
  rw [← intervalIntegral.integral_eq_integral_of_support_subset hsupp]
  --> ⊢ ∫ (x : ℝ) in -δ..Λ + δ, f x = ∫ (x : ℝ) in 0..Λ, h x
  have ii : ∀ a b, IntervalIntegrable f volume a b := fun a b => hfc.intervalIntegrable a b
  rw [← intervalIntegral.integral_add_adjacent_intervals (ii (-δ) (Λ-δ)) (ii (Λ-δ) (Λ+δ)),
    ← intervalIntegral.integral_add_adjacent_intervals (ii (-δ) δ) (ii δ (Λ-δ))]
  --> ⊢ ((∫ (x : ℝ) in -δ..δ, f x) + ∫ (x : ℝ) in δ..Λ - δ, f x) + ∫ (x : ℝ) in Λ - δ..Λ + δ, f x = ∫ (x : ℝ) in 0..Λ, h x
  have e3 : ∫ x in (Λ-δ)..(Λ+δ), f x = ∫ x in (-δ)..δ, f (x + Λ) := by
    rw [intervalIntegral.integral_comp_add_right]; /-> ⊢ ∫ (x : ℝ) in Λ - δ..Λ + δ, f x = ∫ (x : ℝ) in -δ + Λ..δ + Λ, f x -/ congr 1 <;> ring
  have e13 : (∫ x in (-δ)..δ, f x) + ∫ x in (-δ)..δ, f (x + Λ) = ∫ x in (-δ)..δ, h x := by
    have i2 : IntervalIntegrable (fun x => f (x + Λ)) volume (-δ) δ :=
      (hfc.comp (continuous_add_const Λ)).intervalIntegrable _ _
    rw [← intervalIntegral.integral_add (ii _ _) i2]
    --> ⊢ ∫ (x : ℝ) in -δ..δ, f x + f (x + Λ) = ∫ (x : ℝ) in -δ..δ, h x
    refine intervalIntegral.integral_congr fun x hx => ?_
    --> x : ℝ;  hx : x ∈ uIcc (-δ) δ  ⊢ f x + f (x + Λ) = h x
    rw [uIcc_of_le (by linarith)] at hx
    --> hx : x ∈ Icc (-δ) δ
    simp only [hf]
    --> ⊢ chi Λ δ x ^ 2 * h x + chi Λ δ (x + Λ) ^ 2 * h (x + Λ) = h x
    rw [chi_lo hδ (by linarith [hx.2]), chi_hi hδ (by linarith [hx.1] : δ ≤ x + Λ), hp x,
      show x + Λ - Λ + δ = x + δ by ring]
    --> ⊢ Sf ((x + δ) / (2 * δ)) ^ 2 * h x + Cf ((x + δ) / (2 * δ)) ^ 2 * h x = h x
    linear_combination (h x) * SC ((x+δ)/(2*δ))
  have e2 : ∫ x in δ..(Λ-δ), f x = ∫ x in δ..(Λ-δ), h x := by
    refine intervalIntegral.integral_congr fun x hx => ?_
    --> x : ℝ;  hx : x ∈ uIcc δ (Λ - δ)  ⊢ f x = h x
    rw [uIcc_of_le (by linarith)] at hx
    --> hx : x ∈ Icc δ (Λ - δ)
    simp only [hf]
    --> ⊢ chi Λ δ x ^ 2 * h x = h x
    rw [chi_mid hδ hx.1 hx.2]; /-> ⊢ 1 ^ 2 * h x = h x -/ ring
  have ih : ∀ a b, IntervalIntegrable h volume a b := fun a b => hc.intervalIntegrable a b
  rw [e3, add_right_comm, e13, e2, intervalIntegral.integral_add_adjacent_intervals (ih _ _) (ih _ _)]
  --> ⊢ ∫ (x : ℝ) in -δ..Λ - δ, h x = ∫ (x : ℝ) in 0..Λ, h x
  have := hp.intervalIntegral_add_eq (-δ) 0
  --> this : ∫ (x : ℝ) in -δ..-δ + Λ, h x = ∫ (x : ℝ) in 0..0 + Λ, h x
  rw [zero_add] at this
  --> this : ∫ (x : ℝ) in -δ..-δ + Λ, h x = ∫ (x : ℝ) in 0..Λ, h x
  rw [← this]; congr 1; /-> ⊢ Λ - δ = -δ + Λ -/ ring
end

section
open MeasureTheory Real Set

lemma deriv_const_region (f : ℝ → ℝ) (c0 c1 : ℝ) (h0 : ∀ t, t ≤ 0 → f t = c0) (h1 : ∀ t, 1 ≤ t → f t = c1) :
    ∀ x, x ∉ Icc (0:ℝ) 1 → deriv f x = 0 := by
  intro x hx
  --> x : ℝ;  hx : x ∉ Icc 0 1
  simp only [mem_Icc, not_and_or, not_le] at hx
  --> hx : x < 0 ∨ 1 < x
  rcases hx with h | h
  --> h : x < 0
  · have : f =ᶠ[nhds x] fun _ => c0 := by
      filter_upwards [Iio_mem_nhds h] with t ht using h0 t (le_of_lt ht)
    --> this : f =ᶠ[nhds x] fun x => c0
    rw [this.deriv_eq]; /-> ⊢ deriv (fun x => c0) x = 0 -/ simp
  --> h : 1 < x
  · have : f =ᶠ[nhds x] fun _ => c1 := by
      filter_upwards [Ioi_mem_nhds h] with t ht using h1 t (le_of_lt ht)
    --> this : f =ᶠ[nhds x] fun x => c1
    rw [this.deriv_eq]; /-> ⊢ deriv (fun x => c1) x = 0 -/ simp

lemma dsq_int (f : ℝ → ℝ) (hf : Continuous (deriv f)) (hz : ∀ x, x ∉ Icc (0:ℝ) 1 → deriv f x = 0) :
    Integrable (fun t => deriv f t ^ 2) := by
  have hs : HasCompactSupport (fun t => deriv f t ^ 2) :=
    HasCompactSupport.intro (isCompact_Icc (a := (0:ℝ)) (b := 1)) fun x hx => by
      --> x : ℝ;  hx : x ∉ Icc 0 1  ⊢ deriv f x ^ 2 = 0
      rw [hz x hx]; norm_num
  exact (hf.pow 2).integrable_of_hasCompactSupport hs

lemma dS_int : Integrable (fun t => deriv Sf t ^ 2) :=
  dsq_int Sf (Sf_smooth.continuous_deriv (by simp))
    (deriv_const_region Sf 0 1 (fun _ h => Sf_zero h) (fun _ h => Sf_one h))
lemma dC_int : Integrable (fun t => deriv Cf t ^ 2) :=
  dsq_int Cf (Cf_smooth.continuous_deriv (by simp))
    (deriv_const_region Cf 1 0 (fun _ h => Cf_zero h) (fun _ h => Cf_one h))

noncomputable def Kchi : ℝ := (∫ t, deriv Sf t ^ 2) + ∫ t, deriv Cf t ^ 2

lemma Kchi_nonneg : 0 ≤ Kchi := add_nonneg (integral_nonneg fun _ => by positivity) (integral_nonneg fun _ => by positivity)

lemma subst_int (G : ℝ → ℝ) (hG : Integrable G) (c δ : ℝ) (hδ : 0 < δ) :
    Integrable (fun x => G ((x + c)/(2*δ))) ∧ ∫ x, G ((x + c)/(2*δ)) = 2*δ * ∫ t, G t := by
  constructor
  --> ⊢ Integrable (fun x => G ((x + c) / (2 * δ))) volume
  · exact (hG.comp_div (by positivity : (2*δ) ≠ 0)).comp_add_right c
  --> ⊢ ∫ (x : ℝ), G ((x + c) / (2 * δ)) = 2 * δ * ∫ (t : ℝ), G t
  · rw [integral_add_right_eq_self (fun y => G (y/(2*δ))) c, Measure.integral_comp_div,
      abs_of_pos (by positivity), smul_eq_mul]

lemma chi_deriv (Λ δ x : ℝ) :
    deriv (chi Λ δ) x = (1/(2*δ)) * (deriv Sf ((x+δ)/(2*δ)) * Cf ((x-Λ+δ)/(2*δ)) + Sf ((x+δ)/(2*δ)) * deriv Cf ((x-Λ+δ)/(2*δ))) := by
  have a1 : HasDerivAt (fun x => (x+δ)/(2*δ)) (1/(2*δ)) x := ((hasDerivAt_id x).add_const δ).div_const _
  have a2 : HasDerivAt (fun x => (x-Λ+δ)/(2*δ)) (1/(2*δ)) x := (((hasDerivAt_id x).sub_const Λ).add_const δ).div_const _
  have s1 := ((Sf_smooth.differentiable (by simp)) ((x+δ)/(2*δ))).hasDerivAt.comp x a1
  --> s1 : HasDerivAt (Sf ∘ fun x => (x + δ) / (2 * δ)) (deriv Sf ((x + δ) / (2 * δ)) * (1 / (2 * δ))) x
  have c1 := ((Cf_smooth.differentiable (by simp)) ((x-Λ+δ)/(2*δ))).hasDerivAt.comp x a2
  --> c1 : HasDerivAt (Cf ∘ fun x => (x - Λ + δ) / (2 * δ)) (deriv Cf ((x - Λ + δ) / (2 * δ)) * (1 / (2 * δ))) x
  have := (s1.mul c1).deriv
  --> this : deriv ((Sf ∘ fun x => (x + δ) / (2 * δ)) * Cf ∘ fun x => (x - Λ + δ) / (2 * δ)) x = deriv Sf ((x + δ) / (2 * δ)) * (1 / (2 * δ)) * (Cf ∘ fun x => (x - Λ + δ) / (2 * δ)) x + (Sf ∘ fun x => (x + δ) / (2 * δ)) x * (deriv Cf ((x - Λ + δ) / (2 * δ)) * (1 / (2 * δ)))
  unfold chi
  --> ⊢ deriv (fun x => Sf ((x + δ) / (2 * δ)) * Cf ((x - Λ + δ) / (2 * δ))) x = …
  simp only [Function.comp_def] at this
  --> this : deriv ((fun x => Sf ((x + δ) / (2 * δ))) * fun x => Cf ((x - Λ + δ) / (2 * δ))) x = … * Cf ((x - Λ + δ) / (2 * δ)) + Sf ((x + δ) / (2 * δ)) * …
  erw [this]; /-> ⊢ deriv Sf ((x + δ) / (2 * δ)) * (1 / (2 * δ)) * Cf ((x - Λ + δ) / (2 * δ)) + Sf ((x + δ) / (2 * δ)) * (deriv Cf ((x - Λ + δ) / (2 * δ)) * (1 / (2 * δ))) = … -/ ring

lemma chi_kin (Λ δ : ℝ) (hδ : 0 < δ) : ∫ x, deriv (chi Λ δ) x ^ 2 ≤ Kchi / δ := by
  have i1 := subst_int _ dS_int δ δ hδ
  --> i1 : Integrable (fun x => deriv Sf ((x + δ) / (2 * δ)) ^ 2) volume ∧ ∫ (x : ℝ), deriv Sf ((x + δ) / (2 * δ)) ^ 2 = 2 * δ * ∫ (t : ℝ), deriv Sf t ^ 2
  have i2 := subst_int _ dC_int (-Λ+δ) δ hδ
  --> i2 : Integrable (fun x => deriv Cf ((x + (-Λ + δ)) / (2 * δ)) ^ 2) volume ∧ ∫ (x : ℝ), deriv Cf ((x + (-Λ + δ)) / (2 * δ)) ^ 2 = 2 * δ * ∫ (t : ℝ), deriv Cf t ^ 2
  have hb : ∀ x, deriv (chi Λ δ) x ^ 2 ≤ (2*(1/(2*δ))^2) * (deriv Sf ((x+δ)/(2*δ)) ^ 2 + deriv Cf ((x+(-Λ+δ))/(2*δ)) ^ 2) := by
    intro x
    --> x : ℝ
    rw [chi_deriv, show x + (-Λ+δ) = x - Λ + δ by ring]
    --> ⊢ (1 / (2 * δ) * (deriv Sf ((x + δ) / (2 * δ)) * Cf ((x - Λ + δ) / (2 * δ)) + Sf ((x + δ) / (2 * δ)) * deriv Cf ((x - Λ + δ) / (2 * δ)))) ^ 2 ≤ 2 * (1 / (2 * δ)) ^ 2 * (deriv Sf ((x + δ) / (2 * δ)) ^ 2 + deriv Cf ((x - Λ + δ) / (2 * δ)) ^ 2)
    set A := deriv Sf ((x+δ)/(2*δ))
    --> ⊢ (1 / (2 * δ) * (A * Cf ((x - Λ + δ) / (2 * δ)) + …)) ^ 2 ≤ 2 * (1 / (2 * δ)) ^ 2 * (A ^ 2 + …)
    set B := deriv Cf ((x-Λ+δ)/(2*δ))
    --> ⊢ (1 / (2 * δ) * (A * Cf ((x - Λ + δ) / (2 * δ)) + Sf ((x + δ) / (2 * δ)) * B)) ^ 2 ≤ 2 * (1 / (2 * δ)) ^ 2 * (A ^ 2 + B ^ 2)
    have hc0 := Cf_nonneg ((x-Λ+δ)/(2*δ)); have hc1 := Cf_le ((x-Λ+δ)/(2*δ))
    --> hc0 : 0 ≤ Cf ((x - Λ + δ) / (2 * δ));  hc1 : Cf ((x - Λ + δ) / (2 * δ)) ≤ 1
    have hs0 := Sf_nonneg ((x+δ)/(2*δ)); have hs1 := Sf_le ((x+δ)/(2*δ))
    --> hs0 : 0 ≤ Sf ((x + δ) / (2 * δ));  hs1 : Sf ((x + δ) / (2 * δ)) ≤ 1
    set c := Cf ((x-Λ+δ)/(2*δ))
    --> ⊢ (1 / (2 * δ) * (A * c + Sf ((x + δ) / (2 * δ)) * B)) ^ 2 ≤ 2 * (1 / (2 * δ)) ^ 2 * (A ^ 2 + B ^ 2)
    set s := Sf ((x+δ)/(2*δ))
    --> ⊢ (1 / (2 * δ) * (A * c + s * B)) ^ 2 ≤ 2 * (1 / (2 * δ)) ^ 2 * (A ^ 2 + B ^ 2)
    have h1 : (A*c + s*B)^2 ≤ 2*(A^2 + B^2) := by
      have e1 : (A*c)^2 ≤ A^2 := by
        have : c^2 ≤ 1 := by nlinarith
        nlinarith [sq_nonneg A]
      have e2 : (s*B)^2 ≤ B^2 := by
        have : s^2 ≤ 1 := by nlinarith
        nlinarith [sq_nonneg B]
      nlinarith [sq_nonneg (A*c - s*B)]
    have h2 : 0 ≤ (1/(2*δ))^2 := by positivity
    calc (1/(2*δ) * (A*c + s*B))^2 = (1/(2*δ))^2 * (A*c + s*B)^2 := by ring
      _ ≤ (1/(2*δ))^2 * (2*(A^2+B^2)) := mul_le_mul_of_nonneg_left h1 h2
      _ = _ := by ring
  calc ∫ x, deriv (chi Λ δ) x ^ 2 ≤ ∫ x, (2*(1/(2*δ))^2) * (deriv Sf ((x+δ)/(2*δ)) ^ 2 + deriv Cf ((x+(-Λ+δ))/(2*δ)) ^ 2) :=
        integral_mono_of_nonneg (Filter.Eventually.of_forall fun x => by positivity)
          ((i1.1.add i2.1).const_mul _) (Filter.Eventually.of_forall hb)
    _ = Kchi / δ := by
        rw [integral_const_mul, integral_add i1.1 i2.1, i1.2, i2.2, Kchi]; /-> ⊢ 2 * (1 / (2 * δ)) ^ 2 * ((2 * δ * ∫ (t : ℝ), deriv Sf t ^ 2) + 2 * δ * ∫ (t : ℝ), deriv Cf t ^ 2) = ((∫ (t : ℝ), deriv Sf t ^ 2) + ∫ (t : ℝ), deriv Cf t ^ 2) / δ -/ field_simp

lemma int_cos (Λ : ℝ) (hΛ : 0 < Λ) (m : ℤ) :
    ∫ x in (0:ℝ)..Λ, cos (2*m*(π/Λ)*x) = if m = 0 then Λ else 0 := by
  split_ifs with h
  --> h : m = 0  ⊢ ∫ (x : ℝ) in 0..Λ, cos (2 * ↑m * (π / Λ) * x) = Λ
  · subst h; /-> ⊢ ∫ (x : ℝ) in 0..Λ, cos (2 * ↑0 * (π / Λ) * x) = Λ -/ simp
  --> h : ¬m = 0  ⊢ ∫ (x : ℝ) in 0..Λ, cos (2 * ↑m * (π / Λ) * x) = 0
  · have hc : (2*(m:ℝ)*(π/Λ)) ≠ 0 := by
      have : (m:ℝ) ≠ 0 := by exact_mod_cast h
      positivity
    rw [intervalIntegral.integral_comp_mul_left _ hc, integral_cos]
    --> ⊢ (2 * ↑m * (π / Λ))⁻¹ • (sin (2 * ↑m * (π / Λ) * Λ) - sin (2 * ↑m * (π / Λ) * 0)) = 0
    have : 2*(m:ℝ)*(π/Λ)*Λ = ((2*m : ℤ):ℝ) * π := by push_cast; /-> ⊢ 2 * ↑m * (π / Λ) * Λ = 2 * ↑m * π -/ field_simp
    rw [this, sin_int_mul_pi]; /-> ⊢ (2 * ↑m * (π / Λ))⁻¹ • (0 - sin (2 * ↑m * (π / Λ) * 0)) = 0 -/ simp

lemma int_sin (Λ : ℝ) (hΛ : 0 < Λ) (m : ℤ) :
    ∫ x in (0:ℝ)..Λ, sin (2*m*(π/Λ)*x) = 0 := by
  by_cases h : m = 0
  --> h : m = 0
  · subst h; /-> ⊢ ∫ (x : ℝ) in 0..Λ, sin (2 * ↑0 * (π / Λ) * x) = 0 -/ simp
  --> h : ¬m = 0
  · have hc : (2*(m:ℝ)*(π/Λ)) ≠ 0 := by
      have : (m:ℝ) ≠ 0 := by exact_mod_cast h
      positivity
    rw [intervalIntegral.integral_comp_mul_left _ hc, integral_sin]
    --> ⊢ (2 * ↑m * (π / Λ))⁻¹ • (cos (2 * ↑m * (π / Λ) * 0) - cos (2 * ↑m * (π / Λ) * Λ)) = 0
    have : 2*(m:ℝ)*(π/Λ)*Λ = (m:ℝ) * (2 * π) := by field_simp
    rw [this, cos_int_mul_two_pi]; /-> ⊢ (2 * ↑m * (π / Λ))⁻¹ • (cos (2 * ↑m * (π / Λ) * 0) - 1) = 0 -/ simp
end

section
open MeasureTheory Real Set

lemma trig_cc (Λ : ℝ) (hΛ : 0 < Λ) (j l : ℕ) :
    ∫ x in (0:ℝ)..Λ, cos ((2*j+1)*(π/Λ)*x) * cos ((2*l+1)*(π/Λ)*x) = if j = l then Λ/2 else 0 := by
  have e : ∀ x, cos ((2*j+1)*(π/Λ)*x) * cos ((2*l+1)*(π/Λ)*x) =
      (cos (2*((j:ℤ)-(l:ℤ) : ℤ)*(π/Λ)*x) + cos (2*((j:ℤ)+(l:ℤ)+1 : ℤ)*(π/Λ)*x)) / 2 := by
    intro x
    --> x : ℝ
    push_cast
    --> ⊢ … = (cos (2 * (↑j - ↑l) * (π / Λ) * x) + cos (2 * (↑j + ↑l + 1) * (π / Λ) * x)) / 2
    rw [show 2*((j:ℝ)-l)*(π/Λ)*x = (2*j+1)*(π/Λ)*x - (2*l+1)*(π/Λ)*x by ring,
      show 2*((j:ℝ)+l+1)*(π/Λ)*x = (2*j+1)*(π/Λ)*x + (2*l+1)*(π/Λ)*x by ring, cos_sub, cos_add]; /-> ⊢ … = (cos ((2 * ↑j + 1) * (π / Λ) * x) * cos ((2 * ↑l + 1) * (π / Λ) * x) + sin ((2 * ↑j + 1) * (π / Λ) * x) * sin ((2 * ↑l + 1) * (π / Λ) * x) + (cos ((2 * ↑j + 1) * (π / Λ) * x) * cos ((2 * ↑l + 1) * (π / Λ) * x) - sin ((2 * ↑j + 1) * (π / Λ) * x) * sin ((2 * ↑l + 1) * (π / Λ) * x))) / 2 -/ ring
  simp_rw [e]
  --> ⊢ ∫ (x : ℝ) in 0..Λ, (cos (2 * ↑(↑j - ↑l) * (π / Λ) * x) + cos (2 * ↑(↑j + ↑l + 1) * (π / Λ) * x)) / 2 = if j = l then Λ / 2 else 0
  rw [intervalIntegral.integral_div, intervalIntegral.integral_add
    (by apply Continuous.intervalIntegrable; fun_prop) (by apply Continuous.intervalIntegrable; /-> ⊢ Continuous fun x => cos (2 * ↑(↑j + ↑l + 1) * (π / Λ) * x) -/ fun_prop),
    int_cos Λ hΛ, int_cos Λ hΛ]
  --> ⊢ ((if ↑j - ↑l = 0 then Λ else 0) + if ↑j + ↑l + 1 = 0 then Λ else 0) / 2 = if j = l then Λ / 2 else 0
  have h2 : ((j:ℤ)+(l:ℤ)+1) ≠ 0 := by omega
  simp only [h2, if_false, add_zero]
  --> ⊢ (if ↑j - ↑l = 0 then Λ else 0) / 2 = if j = l then Λ / 2 else 0
  by_cases h : j = l
  --> h : j = l
  · subst h; /-> e : ∀ (x : ℝ), cos ((2 * ↑j + 1) * (π / Λ) * x) * cos ((2 * ↑j + 1) * (π / Λ) * x) = (cos (2 * ↑(↑j - ↑j) * (π / Λ) * x) + cos (2 * ↑(↑j + ↑j + 1) * (π / Λ) * x)) / 2;  h2 : ↑j + ↑j + 1 ≠ 0  ⊢ (if ↑j - ↑j = 0 then Λ else 0) / 2 = if j = j then Λ / 2 else 0 -/ simp
  --> h : ¬j = l
  · have : ((j:ℤ)-(l:ℤ)) ≠ 0 := by omega
    simp [h, this]

lemma trig_ss (Λ : ℝ) (hΛ : 0 < Λ) (j l : ℕ) :
    ∫ x in (0:ℝ)..Λ, sin ((2*j+1)*(π/Λ)*x) * sin ((2*l+1)*(π/Λ)*x) = if j = l then Λ/2 else 0 := by
  have e : ∀ x, sin ((2*j+1)*(π/Λ)*x) * sin ((2*l+1)*(π/Λ)*x) =
      (cos (2*((j:ℤ)-(l:ℤ) : ℤ)*(π/Λ)*x) - cos (2*((j:ℤ)+(l:ℤ)+1 : ℤ)*(π/Λ)*x)) / 2 := by
    intro x
    --> x : ℝ
    push_cast
    --> ⊢ … = (cos (2 * (↑j - ↑l) * (π / Λ) * x) - cos (2 * (↑j + ↑l + 1) * (π / Λ) * x)) / 2
    rw [show 2*((j:ℝ)-l)*(π/Λ)*x = (2*j+1)*(π/Λ)*x - (2*l+1)*(π/Λ)*x by ring,
      show 2*((j:ℝ)+l+1)*(π/Λ)*x = (2*j+1)*(π/Λ)*x + (2*l+1)*(π/Λ)*x by ring, cos_sub, cos_add]; /-> ⊢ … = (cos ((2 * ↑j + 1) * (π / Λ) * x) * cos ((2 * ↑l + 1) * (π / Λ) * x) + sin ((2 * ↑j + 1) * (π / Λ) * x) * sin ((2 * ↑l + 1) * (π / Λ) * x) - (cos ((2 * ↑j + 1) * (π / Λ) * x) * cos ((2 * ↑l + 1) * (π / Λ) * x) - sin ((2 * ↑j + 1) * (π / Λ) * x) * sin ((2 * ↑l + 1) * (π / Λ) * x))) / 2 -/ ring
  simp_rw [e]
  --> ⊢ ∫ (x : ℝ) in 0..Λ, (cos (2 * ↑(↑j - ↑l) * (π / Λ) * x) - cos (2 * ↑(↑j + ↑l + 1) * (π / Λ) * x)) / 2 = if j = l then Λ / 2 else 0
  rw [intervalIntegral.integral_div, intervalIntegral.integral_sub
    (by apply Continuous.intervalIntegrable; fun_prop) (by apply Continuous.intervalIntegrable; fun_prop),
    int_cos Λ hΛ, int_cos Λ hΛ]
  --> ⊢ ((if ↑j - ↑l = 0 then Λ else 0) - if ↑j + ↑l + 1 = 0 then Λ else 0) / 2 = if j = l then Λ / 2 else 0
  have h2 : ((j:ℤ)+(l:ℤ)+1) ≠ 0 := by omega
  simp only [h2, if_false, sub_zero]
  --> ⊢ (if ↑j - ↑l = 0 then Λ else 0) / 2 = if j = l then Λ / 2 else 0
  by_cases h : j = l
  --> h : j = l
  · subst h; /-> e : ∀ (x : ℝ), sin ((2 * ↑j + 1) * (π / Λ) * x) * sin ((2 * ↑j + 1) * (π / Λ) * x) = (cos (2 * ↑(↑j - ↑j) * (π / Λ) * x) - cos (2 * ↑(↑j + ↑j + 1) * (π / Λ) * x)) / 2;  h2 : ↑j + ↑j + 1 ≠ 0  ⊢ (if ↑j - ↑j = 0 then Λ else 0) / 2 = if j = j then Λ / 2 else 0 -/ simp
  --> h : ¬j = l
  · have : ((j:ℤ)-(l:ℤ)) ≠ 0 := by omega
    simp [h, this]

lemma trig_cs (Λ : ℝ) (hΛ : 0 < Λ) (j l : ℕ) :
    ∫ x in (0:ℝ)..Λ, cos ((2*j+1)*(π/Λ)*x) * sin ((2*l+1)*(π/Λ)*x) = 0 := by
  have e : ∀ x, cos ((2*j+1)*(π/Λ)*x) * sin ((2*l+1)*(π/Λ)*x) =
      (sin (2*((j:ℤ)+(l:ℤ)+1 : ℤ)*(π/Λ)*x) - sin (2*((j:ℤ)-(l:ℤ) : ℤ)*(π/Λ)*x)) / 2 := by
    intro x
    --> x : ℝ
    push_cast
    --> ⊢ … = (sin (2 * (↑j + ↑l + 1) * (π / Λ) * x) - sin (2 * (↑j - ↑l) * (π / Λ) * x)) / 2
    rw [show 2*((j:ℝ)-l)*(π/Λ)*x = (2*j+1)*(π/Λ)*x - (2*l+1)*(π/Λ)*x by ring,
      show 2*((j:ℝ)+l+1)*(π/Λ)*x = (2*j+1)*(π/Λ)*x + (2*l+1)*(π/Λ)*x by ring, sin_sub, sin_add]; /-> ⊢ … = (sin ((2 * ↑j + 1) * (π / Λ) * x) * cos ((2 * ↑l + 1) * (π / Λ) * x) + cos ((2 * ↑j + 1) * (π / Λ) * x) * sin ((2 * ↑l + 1) * (π / Λ) * x) - (sin ((2 * ↑j + 1) * (π / Λ) * x) * cos ((2 * ↑l + 1) * (π / Λ) * x) - cos ((2 * ↑j + 1) * (π / Λ) * x) * sin ((2 * ↑l + 1) * (π / Λ) * x))) / 2 -/ ring
  simp_rw [e]
  --> ⊢ ∫ (x : ℝ) in 0..Λ, (sin (2 * ↑(↑j + ↑l + 1) * (π / Λ) * x) - sin (2 * ↑(↑j - ↑l) * (π / Λ) * x)) / 2 = 0
  rw [intervalIntegral.integral_div, intervalIntegral.integral_sub
    (by apply Continuous.intervalIntegrable; fun_prop) (by apply Continuous.intervalIntegrable; /-> ⊢ Continuous fun x => sin (2 * ↑(↑j - ↑l) * (π / Λ) * x) -/ fun_prop),
    int_sin Λ hΛ, int_sin Λ hΛ]
  --> ⊢ (0 - 0) / 2 = 0
  simp

/-- trig function: cos or sin with odd frequency -/
noncomputable def e1 (Λ : ℝ) (J : ℕ) (κ : Fin J × Bool) (x : ℝ) : ℝ :=
  √(2/Λ) * (if κ.2 then cos ((2*(κ.1:ℕ)+1)*(π/Λ)*x) else sin ((2*(κ.1:ℕ)+1)*(π/Λ)*x))

noncomputable def u1 (Λ δ : ℝ) (J : ℕ) (κ : Fin J × Bool) (x : ℝ) : ℝ := chi Λ δ x * e1 Λ J κ x

lemma e1_smooth (Λ : ℝ) (J : ℕ) (κ : Fin J × Bool) : ContDiff ℝ (⊤ : ℕ∞) (e1 Λ J κ) := by
  unfold e1
  --> ⊢ ContDiff ℝ ↑⊤ fun x => √(2 / Λ) * if κ.2 = true then cos ((2 * ↑↑κ.1 + 1) * (π / Λ) * x) else sin ((2 * ↑↑κ.1 + 1) * (π / Λ) * x)
  split_ifs
  --> h✝ : κ.2 = true  ⊢ ContDiff ℝ ↑⊤ fun x => √(2 / Λ) * cos ((2 * ↑↑κ.1 + 1) * (π / Λ) * x)
  · exact contDiff_const.mul (contDiff_cos.comp (by fun_prop))
  --> h✝ : ¬κ.2 = true  ⊢ ContDiff ℝ ↑⊤ fun x => √(2 / Λ) * sin ((2 * ↑↑κ.1 + 1) * (π / Λ) * x)
  · exact contDiff_const.mul (contDiff_sin.comp (by fun_prop))

lemma e1_anti (Λ : ℝ) (hL : 0 < Λ) (J : ℕ) (κ : Fin J × Bool) : Function.Antiperiodic (e1 Λ J κ) Λ := by
  intro x
  --> x : ℝ  ⊢ e1 Λ J κ (x + Λ) = -e1 Λ J κ x
  have : (2*((κ.1:ℕ):ℝ)+1)*(π/Λ)*(x + Λ) = (2*((κ.1:ℕ):ℝ)+1)*(π/Λ)*x + ((κ.1:ℕ):ℝ)*(2*π) + π := by
    field_simp; /-> ⊢ (2 * ↑↑κ.1 + 1) * (x + Λ) = (2 * ↑↑κ.1 + 1) * x + 2 * ↑↑κ.1 * Λ + Λ -/ ring
  unfold e1
  --> ⊢ (√(2 / Λ) * if κ.2 = true then cos ((2 * ↑↑κ.1 + 1) * (π / Λ) * (x + Λ)) else sin ((2 * ↑↑κ.1 + 1) * (π / Λ) * (x + Λ))) = -(√(2 / Λ) * if κ.2 = true then cos ((2 * ↑↑κ.1 + 1) * (π / Λ) * x) else sin ((2 * ↑↑κ.1 + 1) * (π / Λ) * x))
  rw [this]
  --> ⊢ (√(2 / Λ) * if κ.2 = true then cos ((2 * ↑↑κ.1 + 1) * (π / Λ) * x + ↑↑κ.1 * (2 * π) + π) else sin ((2 * ↑↑κ.1 + 1) * (π / Λ) * x + ↑↑κ.1 * (2 * π) + π)) = …
  split_ifs
  --> h✝ : κ.2 = true  ⊢ √(2 / Λ) * … = -(√(2 / Λ) * cos ((2 * ↑↑κ.1 + 1) * (π / Λ) * x))
  · rw [cos_add_pi, cos_add_nat_mul_two_pi]; /-> ⊢ √(2 / Λ) * -cos ((2 * ↑↑κ.1 + 1) * (π / Λ) * x) = -(√(2 / Λ) * cos ((2 * ↑↑κ.1 + 1) * (π / Λ) * x)) -/ ring
  --> h✝ : ¬κ.2 = true  ⊢ √(2 / Λ) * … = -(√(2 / Λ) * sin ((2 * ↑↑κ.1 + 1) * (π / Λ) * x))
  · rw [sin_add_pi, sin_add_nat_mul_two_pi]; /-> ⊢ √(2 / Λ) * -sin ((2 * ↑↑κ.1 + 1) * (π / Λ) * x) = -(√(2 / Λ) * sin ((2 * ↑↑κ.1 + 1) * (π / Λ) * x)) -/ ring

lemma u1_orth (Λ : ℝ) (hL : 0 < Λ) (J : ℕ) (δ : ℝ) (hδ : 0 < δ) (hΛ : 2*δ ≤ Λ) (κ κ' : Fin J × Bool) :
    ∫ x, u1 Λ δ J κ x * u1 Λ δ J κ' x = if κ = κ' then 1 else 0 := by
  have e : ∀ x, u1 Λ δ J κ x * u1 Λ δ J κ' x = chi Λ δ x ^ 2 * (e1 Λ J κ x * e1 Λ J κ' x) := by
    intro x; unfold u1; /-> x : ℝ  ⊢ chi Λ δ x * e1 Λ J κ x * (chi Λ δ x * e1 Λ J κ' x) = chi Λ δ x ^ 2 * (e1 Λ J κ x * e1 Λ J κ' x) -/ ring
  simp_rw [e]
  --> ⊢ ∫ (x : ℝ), chi Λ δ x ^ 2 * (e1 Λ J κ x * e1 Λ J κ' x) = if κ = κ' then 1 else 0
  rw [periodize Λ δ hδ hΛ (fun x => e1 Λ J κ x * e1 Λ J κ' x)
    ((e1_smooth Λ J κ).continuous.mul (e1_smooth Λ J κ').continuous) ((e1_anti Λ hL J κ).mul (e1_anti Λ hL J κ'))]
  --> ⊢ ∫ (x : ℝ) in 0..Λ, e1 Λ J κ x * e1 Λ J κ' x = if κ = κ' then 1 else 0
  obtain ⟨j, b⟩ := κ
  --> j : Fin J;  b : Bool
  --> e : ∀ (x : ℝ), u1 Λ δ J (j, b) x * u1 Λ δ J κ' x = chi Λ δ x ^ 2 * (e1 Λ J (j, b) x * e1 Λ J κ' x)
  --> ⊢ ∫ (x : ℝ) in 0..Λ, e1 Λ J (j, b) x * e1 Λ J κ' x = if (j, b) = κ' then 1 else 0
  obtain ⟨l, c⟩ := κ'
  --> l : Fin J;  c : Bool
  --> e : ∀ (x : ℝ), u1 Λ δ J (j, b) x * u1 Λ δ J (l, c) x = chi Λ δ x ^ 2 * (e1 Λ J (j, b) x * e1 Λ J (l, c) x)
  --> ⊢ ∫ (x : ℝ) in 0..Λ, e1 Λ J (j, b) x * e1 Λ J (l, c) x = if (j, b) = (l, c) then 1 else 0
  have hsq : √(2/Λ) * √(2/Λ) = 2/Λ := mul_self_sqrt (by positivity)
  have hfin : ((j:ℕ) = (l:ℕ)) ↔ j = l := Fin.val_inj
  cases b <;> cases c <;> simp only [e1, if_true, if_false, Bool.false_eq_true]
  --> e : ∀ (x : ℝ), u1 Λ δ J (j, false) x * u1 Λ δ J (l, false) x = chi Λ δ x ^ 2 * (e1 Λ J (j, false) x * e1 Λ J (l, false) x)
  --> ⊢ ∫ (x : ℝ) in 0..Λ, √(2 / Λ) * sin ((2 * ↑↑j + 1) * (π / Λ) * x) * (√(2 / Λ) * sin ((2 * ↑↑l + 1) * (π / Λ) * x)) = if (j, false) = (l, false) then 1 else 0
  · have : ∀ x, √(2/Λ) * sin ((2*((j:ℕ):ℝ)+1)*(π/Λ)*x) * (√(2/Λ) * sin ((2*((l:ℕ):ℝ)+1)*(π/Λ)*x)) =
        (2/Λ) * (sin ((2*((j:ℕ):ℝ)+1)*(π/Λ)*x) * sin ((2*((l:ℕ):ℝ)+1)*(π/Λ)*x)) := by
      intro x; /-> x : ℝ -/ rw [mul_mul_mul_comm, hsq]
    simp_rw [this]
    --> ⊢ ∫ (x : ℝ) in 0..Λ, 2 / Λ * (sin ((2 * ↑↑j + 1) * (π / Λ) * x) * sin ((2 * ↑↑l + 1) * (π / Λ) * x)) = …
    rw [intervalIntegral.integral_const_mul, trig_ss _ hL]
    --> ⊢ (2 / Λ * if ↑j = ↑l then Λ / 2 else 0) = if (j, false) = (l, false) then 1 else 0
    by_cases h : j = l
    --> h : j = l
    · subst h
      --> hfin : ↑j = ↑j ↔ j = j
      --> e : ∀ (x : ℝ), u1 Λ δ J (j, false) x * u1 Λ δ J (j, false) x = chi Λ δ x ^ 2 * (e1 Λ J (j, false) x * e1 Λ J (j, false) x)
      --> this : ∀ (x : ℝ), … * (√(2 / Λ) * sin ((2 * ↑↑j + 1) * (π / Λ) * x)) = 2 / Λ * (sin ((2 * ↑↑j + 1) * (π / Λ) * x) * sin ((2 * ↑↑j + 1) * (π / Λ) * x))
      --> ⊢ (2 / Λ * if ↑j = ↑j then Λ / 2 else 0) = if (j, false) = (j, false) then 1 else 0
      simp only [if_true]
      --> ⊢ 2 / Λ * (Λ / 2) = 1
      field_simp
    --> h : ¬j = l
    · simp [h, hfin]
  --> e : ∀ (x : ℝ), u1 Λ δ J (j, false) x * u1 Λ δ J (l, true) x = chi Λ δ x ^ 2 * (e1 Λ J (j, false) x * e1 Λ J (l, true) x)
  --> ⊢ ∫ (x : ℝ) in 0..Λ, √(2 / Λ) * sin ((2 * ↑↑j + 1) * (π / Λ) * x) * (√(2 / Λ) * cos ((2 * ↑↑l + 1) * (π / Λ) * x)) = if (j, false) = (l, true) then 1 else 0
  · have : ∀ x, √(2/Λ) * sin ((2*((j:ℕ):ℝ)+1)*(π/Λ)*x) * (√(2/Λ) * cos ((2*((l:ℕ):ℝ)+1)*(π/Λ)*x)) =
        (2/Λ) * (cos ((2*((l:ℕ):ℝ)+1)*(π/Λ)*x) * sin ((2*((j:ℕ):ℝ)+1)*(π/Λ)*x)) := by
      intro x; rw [mul_mul_mul_comm, hsq, mul_comm (sin _)]
    simp_rw [this]
    --> ⊢ ∫ (x : ℝ) in 0..Λ, 2 / Λ * (cos ((2 * ↑↑l + 1) * (π / Λ) * x) * sin ((2 * ↑↑j + 1) * (π / Λ) * x)) = …
    rw [intervalIntegral.integral_const_mul, trig_cs _ hL]
    --> ⊢ 2 / Λ * 0 = if (j, false) = (l, true) then 1 else 0
    simp
  --> e : ∀ (x : ℝ), u1 Λ δ J (j, true) x * u1 Λ δ J (l, false) x = chi Λ δ x ^ 2 * (e1 Λ J (j, true) x * e1 Λ J (l, false) x)
  --> ⊢ ∫ (x : ℝ) in 0..Λ, √(2 / Λ) * cos ((2 * ↑↑j + 1) * (π / Λ) * x) * (√(2 / Λ) * sin ((2 * ↑↑l + 1) * (π / Λ) * x)) = if (j, true) = (l, false) then 1 else 0
  · have : ∀ x, √(2/Λ) * cos ((2*((j:ℕ):ℝ)+1)*(π/Λ)*x) * (√(2/Λ) * sin ((2*((l:ℕ):ℝ)+1)*(π/Λ)*x)) =
        (2/Λ) * (cos ((2*((j:ℕ):ℝ)+1)*(π/Λ)*x) * sin ((2*((l:ℕ):ℝ)+1)*(π/Λ)*x)) := by
      intro x; rw [mul_mul_mul_comm, hsq]
    simp_rw [this]
    --> ⊢ ∫ (x : ℝ) in 0..Λ, 2 / Λ * (cos ((2 * ↑↑j + 1) * (π / Λ) * x) * sin ((2 * ↑↑l + 1) * (π / Λ) * x)) = …
    rw [intervalIntegral.integral_const_mul, trig_cs _ hL]
    --> ⊢ 2 / Λ * 0 = if (j, true) = (l, false) then 1 else 0
    simp
  --> e : ∀ (x : ℝ), u1 Λ δ J (j, true) x * u1 Λ δ J (l, true) x = chi Λ δ x ^ 2 * (e1 Λ J (j, true) x * e1 Λ J (l, true) x)
  --> ⊢ ∫ (x : ℝ) in 0..Λ, √(2 / Λ) * cos ((2 * ↑↑j + 1) * (π / Λ) * x) * (√(2 / Λ) * cos ((2 * ↑↑l + 1) * (π / Λ) * x)) = if (j, true) = (l, true) then 1 else 0
  · have : ∀ x, √(2/Λ) * cos ((2*((j:ℕ):ℝ)+1)*(π/Λ)*x) * (√(2/Λ) * cos ((2*((l:ℕ):ℝ)+1)*(π/Λ)*x)) =
        (2/Λ) * (cos ((2*((j:ℕ):ℝ)+1)*(π/Λ)*x) * cos ((2*((l:ℕ):ℝ)+1)*(π/Λ)*x)) := by
      intro x; rw [mul_mul_mul_comm, hsq]
    simp_rw [this]
    --> ⊢ ∫ (x : ℝ) in 0..Λ, 2 / Λ * (cos ((2 * ↑↑j + 1) * (π / Λ) * x) * cos ((2 * ↑↑l + 1) * (π / Λ) * x)) = …
    rw [intervalIntegral.integral_const_mul, trig_cc _ hL]
    --> ⊢ (2 / Λ * if ↑j = ↑l then Λ / 2 else 0) = if (j, true) = (l, true) then 1 else 0
    by_cases h : j = l
    --> h : j = l
    · subst h
      --> hfin : ↑j = ↑j ↔ j = j
      --> e : ∀ (x : ℝ), u1 Λ δ J (j, true) x * u1 Λ δ J (j, true) x = chi Λ δ x ^ 2 * (e1 Λ J (j, true) x * e1 Λ J (j, true) x)
      --> this : ∀ (x : ℝ), … * (√(2 / Λ) * cos ((2 * ↑↑j + 1) * (π / Λ) * x)) = 2 / Λ * (cos ((2 * ↑↑j + 1) * (π / Λ) * x) * cos ((2 * ↑↑j + 1) * (π / Λ) * x))
      --> ⊢ (2 / Λ * if ↑j = ↑j then Λ / 2 else 0) = if (j, true) = (j, true) then 1 else 0
      simp only [if_true]
      --> ⊢ 2 / Λ * (Λ / 2) = 1
      field_simp
    --> h : ¬j = l
    · simp [h, hfin]

lemma u1_sumsq (Λ : ℝ) (hL : 0 < Λ) (J : ℕ) (δ : ℝ) (x : ℝ) : ∑ κ, u1 Λ δ J κ x ^ 2 = (2*J/Λ) * chi Λ δ x ^ 2 := by
  have hsq : √(2/Λ) ^ 2 = 2/Λ := sq_sqrt (by positivity)
  rw [Fintype.sum_prod_type]
  --> ⊢ ∑ x_1, ∑ y, u1 Λ δ J (x_1, y) x ^ 2 = 2 * ↑J / Λ * chi Λ δ x ^ 2
  simp only [Fintype.sum_bool, u1, e1, if_true, if_false, Bool.false_eq_true]
  --> ⊢ ∑ x_1, ((chi Λ δ x * (√(2 / Λ) * cos ((2 * ↑↑x_1 + 1) * (π / Λ) * x))) ^ 2 + (chi Λ δ x * (√(2 / Λ) * sin ((2 * ↑↑x_1 + 1) * (π / Λ) * x))) ^ 2) = 2 * ↑J / Λ * chi Λ δ x ^ 2
  have : ∀ j : Fin J, (chi Λ δ x * (√(2/Λ) * cos ((2*((j:ℕ):ℝ)+1)*(π/Λ)*x)))^2 +
      (chi Λ δ x * (√(2/Λ) * sin ((2*((j:ℕ):ℝ)+1)*(π/Λ)*x)))^2 = chi Λ δ x ^ 2 * (2/Λ) := by
    intro j
    --> j : Fin J
    linear_combination (chi Λ δ x ^ 2 * √(2/Λ) ^ 2) * (cos_sq_add_sin_sq ((2*((j:ℕ):ℝ)+1)*(π/Λ)*x)) + chi Λ δ x ^ 2 * hsq
  simp_rw [this]
  --> ⊢ ∑ x_1, chi Λ δ x ^ 2 * (2 / Λ) = 2 * ↑J / Λ * chi Λ δ x ^ 2
  simp; /-> ⊢ ↑J * (chi Λ δ x ^ 2 * (2 / Λ)) = 2 * ↑J / Λ * chi Λ δ x ^ 2 -/ ring
end

section
open MeasureTheory Real Set

lemma u1_smooth (Λ δ : ℝ) (J : ℕ) (κ : Fin J × Bool) : ContDiff ℝ (⊤ : ℕ∞) (u1 Λ δ J κ) :=
  (chi_smooth _ _).mul (e1_smooth Λ J κ)
lemma u1_supp (Λ δ : ℝ) (J : ℕ) (hδ : 0 < δ) (κ : Fin J × Bool) : HasCompactSupport (u1 Λ δ J κ) :=
  (chi_supp _ _ hδ).mul_right

lemma dsq_integrable (f : ℝ → ℝ) (hf : ContDiff ℝ (⊤ : ℕ∞) f) (hs : HasCompactSupport f) :
    Integrable (fun x => deriv f x ^ 2) := by
  simp_rw [pow_two]
  --> ⊢ Integrable (fun x => deriv f x * deriv f x) volume
  exact ((hf.continuous_deriv (by simp)).mul (hf.continuous_deriv (by simp))).integrable_of_hasCompactSupport
    hs.deriv.mul_right

lemma sum_odd_sq (J : ℕ) : (3:ℝ) * ∑ j ∈ Finset.range J, (2*(j:ℝ)+1)^2 = (J:ℝ)*(4*(J:ℝ)^2-1) := by
  induction J with
  --> ⊢ 3 * ∑ j ∈ Finset.range 0, (2 * ↑j + 1) ^ 2 = ↑0 * (4 * ↑0 ^ 2 - 1)
  | zero => simp
  --> m : ℕ;  ih : 3 * ∑ j ∈ Finset.range m, (2 * ↑j + 1) ^ 2 = ↑m * (4 * ↑m ^ 2 - 1)
  --> ⊢ 3 * ∑ j ∈ Finset.range (m + 1), (2 * ↑j + 1) ^ 2 = ↑(m + 1) * (4 * ↑(m + 1) ^ 2 - 1)
  | succ m ih => rw [Finset.sum_range_succ, mul_add, ih]; push_cast; /-> ⊢ ↑m * (4 * ↑m ^ 2 - 1) + 3 * (2 * ↑m + 1) ^ 2 = (↑m + 1) * (4 * (↑m + 1) ^ 2 - 1) -/ ring

lemma e1_deriv (Λ : ℝ) (J : ℕ) (j : Fin J) (x : ℝ) :
    deriv (e1 Λ J (j, true)) x = -(√(2/Λ) * ((2*(j:ℕ)+1)*(π/Λ)) * sin ((2*(j:ℕ)+1)*(π/Λ)*x)) ∧
    deriv (e1 Λ J (j, false)) x = √(2/Λ) * ((2*(j:ℕ)+1)*(π/Λ)) * cos ((2*(j:ℕ)+1)*(π/Λ)*x) := by
  have a : HasDerivAt (fun x => (2*((j:ℕ):ℝ)+1)*(π/Λ)*x) ((2*((j:ℕ):ℝ)+1)*(π/Λ)) x := by
    simpa using (hasDerivAt_id x).const_mul ((2*((j:ℕ):ℝ)+1)*(π/Λ))
  constructor
  --> ⊢ deriv (e1 Λ J (j, true)) x = -(√(2 / Λ) * ((2 * ↑↑j + 1) * (π / Λ)) * sin ((2 * ↑↑j + 1) * (π / Λ) * x))
  · have := (a.cos.const_mul (√(2/Λ))).deriv
    --> this : deriv (fun y => √(2 / Λ) * cos ((2 * ↑↑j + 1) * (π / Λ) * y)) x = √(2 / Λ) * (-sin ((2 * ↑↑j + 1) * (π / Λ) * x) * ((2 * ↑↑j + 1) * (π / Λ)))
    have he : e1 Λ J (j, true) = fun x => √(2/Λ) * cos ((2*((j:ℕ):ℝ)+1)*(π/Λ)*x) := by
      ext x; /-> a : HasDerivAt (fun x => (2 * ↑↑j + 1) * (π / Λ) * x) ((2 * ↑↑j + 1) * (π / Λ)) x✝;  this : deriv … x✝ = √(2 / Λ) * (-sin ((2 * ↑↑j + 1) * (π / Λ) * x✝) * ((2 * ↑↑j + 1) * (π / Λ)))  ⊢ e1 Λ J (j, true) x = √(2 / Λ) * cos ((2 * ↑↑j + 1) * (π / Λ) * x) -/ simp [e1]
    rw [he, this]; /-> ⊢ √(2 / Λ) * (-sin ((2 * ↑↑j + 1) * (π / Λ) * x) * ((2 * ↑↑j + 1) * (π / Λ))) = … -/ ring
  --> ⊢ deriv (e1 Λ J (j, false)) x = √(2 / Λ) * ((2 * ↑↑j + 1) * (π / Λ)) * cos ((2 * ↑↑j + 1) * (π / Λ) * x)
  · have := (a.sin.const_mul (√(2/Λ))).deriv
    --> this : deriv (fun y => √(2 / Λ) * sin ((2 * ↑↑j + 1) * (π / Λ) * y)) x = √(2 / Λ) * (cos ((2 * ↑↑j + 1) * (π / Λ) * x) * ((2 * ↑↑j + 1) * (π / Λ)))
    have he : e1 Λ J (j, false) = fun x => √(2/Λ) * sin ((2*((j:ℕ):ℝ)+1)*(π/Λ)*x) := by
      ext x; /-> a : HasDerivAt (fun x => (2 * ↑↑j + 1) * (π / Λ) * x) ((2 * ↑↑j + 1) * (π / Λ)) x✝;  this : deriv … x✝ = √(2 / Λ) * (cos ((2 * ↑↑j + 1) * (π / Λ) * x✝) * ((2 * ↑↑j + 1) * (π / Λ)))  ⊢ e1 Λ J (j, false) x = √(2 / Λ) * sin ((2 * ↑↑j + 1) * (π / Λ) * x) -/ simp [e1]
    rw [he, this]; /-> ⊢ √(2 / Λ) * (cos ((2 * ↑↑j + 1) * (π / Λ) * x) * ((2 * ↑↑j + 1) * (π / Λ))) = … -/ ring

lemma u1_kin (Λ : ℝ) (hL : 0 < Λ) (J : ℕ) (δ : ℝ) (hδ : 0 < δ) (hΛ : 2*δ ≤ Λ) :
    ∑ κ, ∫ x, deriv (u1 Λ δ J κ) x ^ 2 ≤ (2*J/Λ) * (Kchi/δ) + π^2*(2*J/Λ)^3*Λ/3 := by
  have hsq : √(2/Λ) ^ 2 = 2/Λ := sq_sqrt (by positivity)
  have hchi2 : ∫ x, chi Λ δ x ^ 2 = Λ := by
    have := periodize Λ δ hδ hΛ (fun _ => 1) continuous_const (fun x => rfl)
    --> this : ∫ (x : ℝ), chi Λ δ x ^ 2 * 1 = ∫ (x : ℝ) in 0..Λ, 1
    simpa using this
  have ic2 : Integrable (fun x => chi Λ δ x ^ 2) := by
    simp_rw [pow_two]
    --> ⊢ Integrable (fun x => chi Λ δ x * chi Λ δ x) volume
    exact ((chi_smooth _ _).continuous.mul (chi_smooth _ _).continuous).integrable_of_hasCompactSupport
      (chi_supp _ _ hδ).mul_right
  have idc := dsq_integrable _ (chi_smooth Λ δ) (chi_supp _ _ hδ)
  --> idc : Integrable (fun x => deriv (chi Λ δ) x ^ 2) volume
  have hd : ∀ κ x, deriv (u1 Λ δ J κ) x = deriv (chi Λ δ) x * e1 Λ J κ x + chi Λ δ x * deriv (e1 Λ J κ) x := by
    intro κ x
    --> κ : Fin J × Bool;  x : ℝ
    exact deriv_mul (((chi_smooth _ _).differentiable (by simp)) x) (((e1_smooth Λ J κ).differentiable (by simp)) x)
  rw [Fintype.sum_prod_type]
  --> ⊢ ∑ x, ∑ y, ∫ (x_1 : ℝ), deriv (u1 Λ δ J (x, y)) x_1 ^ 2 ≤ …
  simp only [Fintype.sum_bool]
  --> ⊢ ∑ x, ((∫ (x_1 : ℝ), deriv (u1 Λ δ J (x, true)) x_1 ^ 2) + ∫ (x_1 : ℝ), deriv (u1 Λ δ J (x, false)) x_1 ^ 2) ≤ …
  have hj : ∀ j : Fin J, (∫ x, deriv (u1 Λ δ J (j, true)) x ^ 2) + ∫ x, deriv (u1 Λ δ J (j, false)) x ^ 2 =
      (2/Λ) * (∫ x, deriv (chi Λ δ) x ^ 2) + (2/Λ) * ((2*(j:ℕ)+1)*(π/Λ))^2 * Λ := by
    intro j
    --> j : Fin J
    rw [← integral_add (dsq_integrable _ (u1_smooth _ _ _ _) (u1_supp _ _ _ hδ _))
      (dsq_integrable _ (u1_smooth _ _ _ _) (u1_supp _ _ _ hδ _))]
    --> ⊢ ∫ (a : ℝ), deriv (u1 Λ δ J (j, true)) a ^ 2 + deriv (u1 Λ δ J (j, false)) a ^ 2 = …
    have hr : (2/Λ) * (∫ x, deriv (chi Λ δ) x ^ 2) + (2/Λ) * ((2*(j:ℕ)+1)*(π/Λ))^2 * Λ =
        ∫ x, ((2/Λ) * deriv (chi Λ δ) x ^ 2 + (2/Λ) * ((2*(j:ℕ)+1)*(π/Λ))^2 * chi Λ δ x ^ 2) := by
      rw [integral_add (idc.const_mul _) (ic2.const_mul _), integral_const_mul, integral_const_mul, hchi2]
    rw [hr]
    --> ⊢ … = ∫ (x : ℝ), 2 / Λ * deriv (chi Λ δ) x ^ 2 + … * chi Λ δ x ^ 2
    congr 1; ext x
    --> x : ℝ  ⊢ deriv (u1 Λ δ J (j, true)) x ^ 2 + deriv (u1 Λ δ J (j, false)) x ^ 2 = …
    rw [hd, hd, (e1_deriv Λ J j x).1, (e1_deriv Λ J j x).2]
    --> ⊢ (deriv (chi Λ δ) x * e1 Λ J (j, true) x + chi Λ δ x * -(√(2 / Λ) * ((2 * ↑↑j + 1) * (π / Λ)) * sin ((2 * ↑↑j + 1) * (π / Λ) * x))) ^ 2 + (deriv (chi Λ δ) x * e1 Λ J (j, false) x + chi Λ δ x * (√(2 / Λ) * ((2 * ↑↑j + 1) * (π / Λ)) * cos ((2 * ↑↑j + 1) * (π / Λ) * x))) ^ 2 = …
    simp only [e1, if_true, if_false, Bool.false_eq_true]
    --> ⊢ (deriv (chi Λ δ) x * (√(2 / Λ) * cos ((2 * ↑↑j + 1) * (π / Λ) * x)) + …) ^ 2 + (deriv (chi Λ δ) x * (√(2 / Λ) * sin ((2 * ↑↑j + 1) * (π / Λ) * x)) + …) ^ 2 = …
    set k := (2*((j:ℕ):ℝ)+1)*(π/Λ)
    --> ⊢ (deriv (chi Λ δ) x * (√(2 / Λ) * cos (k * x)) + chi Λ δ x * -(√(2 / Λ) * k * sin (k * x))) ^ 2 + (deriv (chi Λ δ) x * (√(2 / Λ) * sin (k * x)) + chi Λ δ x * (√(2 / Λ) * k * cos (k * x))) ^ 2 = 2 / Λ * deriv (chi Λ δ) x ^ 2 + 2 / Λ * k ^ 2 * chi Λ δ x ^ 2
    set a := √(2/Λ)
    --> ⊢ (deriv (chi Λ δ) x * (a * cos (k * x)) + chi Λ δ x * -(a * k * sin (k * x))) ^ 2 + (deriv (chi Λ δ) x * (a * sin (k * x)) + chi Λ δ x * (a * k * cos (k * x))) ^ 2 = …
    linear_combination (a^2 * (deriv (chi Λ δ) x ^ 2 + chi Λ δ x ^ 2 * k^2)) * (cos_sq_add_sin_sq (k*x))
      + (deriv (chi Λ δ) x ^ 2 + chi Λ δ x ^ 2 * k^2) * hsq
  simp_rw [hj]
  --> ⊢ ∑ x, ((2 / Λ * ∫ (x : ℝ), deriv (chi Λ δ) x ^ 2) + 2 / Λ * ((2 * ↑↑x + 1) * (π / Λ)) ^ 2 * Λ) ≤ …
  rw [Finset.sum_add_distrib]
  --> ⊢ (∑ x, 2 / Λ * ∫ (x : ℝ), deriv (chi Λ δ) x ^ 2) + ∑ x, … ≤ …
  have s1 : ∑ _j : Fin J, (2/Λ) * (∫ x, deriv (chi Λ δ) x ^ 2) = (2*J/Λ) * ∫ x, deriv (chi Λ δ) x ^ 2 := by
    simp; /-> ⊢ ↑J * (2 / Λ * ∫ (x : ℝ), deriv (chi Λ δ) x ^ 2) = 2 * ↑J / Λ * ∫ (x : ℝ), deriv (chi Λ δ) x ^ 2 -/ ring
  have s2 : ∑ j : Fin J, (2/Λ) * ((2*((j:ℕ):ℝ)+1)*(π/Λ))^2 * Λ ≤ π^2*(2*J/Λ)^3*Λ/3 := by
    have : ∀ j : Fin J, (2/Λ) * ((2*((j:ℕ):ℝ)+1)*(π/Λ))^2 * Λ = (2*π^2/Λ^2) * (2*((j:ℕ):ℝ)+1)^2 := by
      intro j; /-> j : Fin J -/ field_simp
    simp_rw [this]
    --> ⊢ ∑ x, 2 * π ^ 2 / Λ ^ 2 * (2 * ↑↑x + 1) ^ 2 ≤ π ^ 2 * (2 * ↑J / Λ) ^ 3 * Λ / 3
    rw [← Finset.mul_sum, Fin.sum_univ_eq_sum_range (fun j => (2*(j:ℝ)+1)^2)]
    --> ⊢ 2 * π ^ 2 / Λ ^ 2 * ∑ i ∈ Finset.range J, (2 * ↑i + 1) ^ 2 ≤ π ^ 2 * (2 * ↑J / Λ) ^ 3 * Λ / 3
    have h3 := sum_odd_sq J
    --> h3 : 3 * ∑ j ∈ Finset.range J, (2 * ↑j + 1) ^ 2 = ↑J * (4 * ↑J ^ 2 - 1)
    have hJ0 : (0:ℝ) ≤ J := by positivity
    have : ∑ j ∈ Finset.range J, (2*(j:ℝ)+1)^2 ≤ 4*(J:ℝ)^3/3 := by nlinarith
    calc 2*π^2/Λ^2 * ∑ j ∈ Finset.range J, (2*(j:ℝ)+1)^2 ≤ 2*π^2/Λ^2 * (4*(J:ℝ)^3/3) :=
          mul_le_mul_of_nonneg_left this (by positivity)
      _ = _ := by field_simp; /-> ⊢ 4 * ↑J ^ 3 = 2 ^ 2 * ↑J ^ 3 -/ ring
  rw [s1]
  --> ⊢ (2 * ↑J / Λ * ∫ (x : ℝ), deriv (chi Λ δ) x ^ 2) + … ≤ …
  exact add_le_add (mul_le_mul_of_nonneg_left (chi_kin _ _ hδ) (by positivity)) s2
end

section
open MeasureTheory Real Set

noncomputable def tens (u : Fin 3 → ℝ → ℝ) (y : Space) : ℝ := ∏ a, u a (y a / 6.448)

lemma pt_apply (σ : Fin 3 → ℝ) (a : Fin 3) : (pt σ) a = 6.448 * σ a := by
  rw [pt_eq]; /-> ⊢ (6.448 • WithLp.toLp 2 σ).ofLp a = 6.448 * σ a -/ simp

lemma tens_pt (u : Fin 3 → ℝ → ℝ) (σ : Fin 3 → ℝ) : tens u (pt σ) = ∏ a, u a (σ a) := by
  unfold tens
  --> ⊢ ∏ a, u a ((pt σ).ofLp a / 6.448) = ∏ a, u a (σ a)
  refine Finset.prod_congr rfl fun a _ => ?_
  --> a : Fin 3;  x✝ : a ∈ Finset.univ  ⊢ u a ((pt σ).ofLp a / 6.448) = u a (σ a)
  rw [pt_apply]; congr 1; /-> ⊢ 6.448 * σ a / 6.448 = σ a -/ field_simp

lemma tens_int (u : Fin 3 → ℝ → ℝ) : ∫ y, tens u y = (6.448:ℝ)^3 * ∏ a, ∫ t, u a t := by
  have h := cv (tens u)
  --> h : ∫ (s : Fin 3 → ℝ), tens u (pt s) = (6.448 ^ 3)⁻¹ * ∫ (y : Space), tens u y
  simp_rw [tens_pt] at h
  --> h : ∫ (s : Fin 3 → ℝ), ∏ a, u a (s a) = (6.448 ^ 3)⁻¹ * ∫ (y : Space), tens u y
  rw [integral_fintype_prod_volume_eq_prod (fun a t => u a t)] at h
  --> h : ∏ i, ∫ (x : ℝ), u i x = (6.448 ^ 3)⁻¹ * ∫ (y : Space), tens u y
  rw [h]; /-> ⊢ ∫ (y : Space), tens u y = 6.448 ^ 3 * ((6.448 ^ 3)⁻¹ * ∫ (y : Space), tens u y) -/ field_simp

lemma tens_mul (u v : Fin 3 → ℝ → ℝ) (y : Space) : tens u y * tens v y = tens (fun a t => u a t * v a t) y := by
  unfold tens; /-> ⊢ (∏ a, u a (y.ofLp a / 6.448)) * ∏ a, v a (y.ofLp a / 6.448) = ∏ a, (fun a t => u a t * v a t) a (y.ofLp a / 6.448) -/ rw [Finset.prod_mul_distrib]

lemma coord_hasFDeriv (a : Fin 3) (y : Space) :
    HasFDerivAt (fun y : Space => y a / 6.448) ((1/6.448:ℝ) • (EuclideanSpace.proj a : Space →L[ℝ] ℝ)) y := by
  have := ((EuclideanSpace.proj a : Space →L[ℝ] ℝ).hasFDerivAt (x := y)).const_mul (1/6.448:ℝ)
  --> this : HasFDerivAt (fun y => 1 / 6.448 * (EuclideanSpace.proj a) y) ((1 / 6.448) • EuclideanSpace.proj a) y
  refine this.congr_of_eventuallyEq (Filter.Eventually.of_forall fun z => ?_)
  --> z : EuclideanSpace ℝ (Fin 3)
  --> ⊢ (fun y => y.ofLp a / 6.448) z = (fun y => 1 / 6.448 * (EuclideanSpace.proj a) y) z
  simp; /-> ⊢ z.ofLp a / 6.448 = 6.448⁻¹ * z.ofLp a -/ ring

lemma tens_fderiv (u : Fin 3 → ℝ → ℝ) (hu : ∀ a, Differentiable ℝ (u a)) (y : Space) (k : Fin 3) :
    fderiv ℝ (tens u) y (EuclideanSpace.single k 1) =
      (1/6.448) * tens (fun a => if a = k then deriv (u a) else u a) y := by
  have hd : HasFDerivAt (tens u) (∑ a, (∏ b ∈ Finset.univ.erase a, u b (y b / 6.448)) •
      ((deriv (u a) (y a / 6.448)) • ((1/6.448:ℝ) • (EuclideanSpace.proj a : Space →L[ℝ] ℝ)))) y := by
    refine HasFDerivAt.finsetProd (fun a _ => ?_)
    --> a : Fin 3;  x✝ : a ∈ Finset.univ
    --> ⊢ HasFDerivAt (fun x => u a (x.ofLp a / 6.448)) (deriv (u a) (y.ofLp a / 6.448) • (1 / 6.448) • EuclideanSpace.proj a) y
    exact ((hu a) (y a / 6.448)).hasDerivAt.comp_hasFDerivAt y (coord_hasFDeriv a y)
  have hproj : ∀ a, (EuclideanSpace.proj a : Space →L[ℝ] ℝ) (EuclideanSpace.single k 1) = if a = k then 1 else 0 := by
    intro a
    --> a : Fin 3
    show (EuclideanSpace.single k (1:ℝ) : Space) a = _
    --> ⊢ (EuclideanSpace.single k 1).ofLp a = if a = k then 1 else 0
    simp [PiLp.single_apply]
  rw [hd.fderiv]
  --> ⊢ (∑ a, (∏ b ∈ Finset.univ.erase a, u b (y.ofLp b / 6.448)) • deriv (u a) (y.ofLp a / 6.448) • (1 / 6.448) • EuclideanSpace.proj a) (EuclideanSpace.single k 1) = …
  simp only [sum_apply, smul_apply, smul_eq_mul, hproj]
  --> ⊢ ∑ x, (∏ x ∈ Finset.univ.erase x, u x (y.ofLp x / 6.448)) * (deriv (u x) (y.ofLp x / 6.448) * (1 / 6.448 * if x = k then 1 else 0)) = …
  rw [Finset.sum_eq_single k (fun a _ ha => by simp [ha]) (by simp)]
  --> ⊢ (∏ x ∈ Finset.univ.erase k, u x (y.ofLp x / 6.448)) * (deriv (u k) (y.ofLp k / 6.448) * (1 / 6.448 * if k = k then 1 else 0)) = …
  unfold tens
  --> ⊢ … = 1 / 6.448 * ∏ a, … a (y.ofLp a / 6.448)
  rw [← Finset.prod_erase_mul _ _ (Finset.mem_univ k)]
  --> ⊢ … = 1 / 6.448 * ((∏ x ∈ Finset.univ.erase k, … x (y.ofLp x / 6.448)) * (fun a => if a = k then deriv (u a) else u a) k (y.ofLp k / 6.448))
  simp only [if_true]
  --> ⊢ … * (deriv (u k) (y.ofLp k / 6.448) * (1 / 6.448 * 1)) = 1 / 6.448 * ((∏ x ∈ Finset.univ.erase k, (if x = k then deriv (u x) else u x) (y.ofLp x / 6.448)) * deriv (u k) (y.ofLp k / 6.448))
  have : ∏ b ∈ Finset.univ.erase k, u b (y b / 6.448) =
      ∏ b ∈ Finset.univ.erase k, (if b = k then deriv (u b) else u b) (y b / 6.448) :=
    Finset.prod_congr rfl fun b hb => by simp [Finset.ne_of_mem_erase hb]
  rw [this]; /-> ⊢ (∏ b ∈ Finset.univ.erase k, (if b = k then deriv (u b) else u b) (y.ofLp b / 6.448)) * … = … -/ ring

lemma tens_smooth (u : Fin 3 → ℝ → ℝ) (hu : ∀ a, ContDiff ℝ (⊤ : ℕ∞) (u a)) : ContDiff ℝ (⊤ : ℕ∞) (tens u) := by
  unfold tens
  --> ⊢ ContDiff ℝ ↑⊤ fun y => ∏ a, u a (y.ofLp a / 6.448)
  refine contDiff_prod fun a _ => (hu a).comp ?_
  --> a : Fin 3;  x✝ : a ∈ Finset.univ  ⊢ ContDiff ℝ ↑⊤ fun y => y.ofLp a / 6.448
  exact ((EuclideanSpace.proj a : Space →L[ℝ] ℝ).contDiff).div_const _

lemma tens_supp (u : Fin 3 → ℝ → ℝ) (M : ℝ) (hM : 0 ≤ M) (hu : ∀ a t, M < |t| → u a t = 0) : HasCompactSupport (tens u) := by
  refine HasCompactSupport.intro (isCompact_closedBall (0:Space) (2*6.448*M)) fun y hy => ?_
  --> y : Space;  hy : y ∉ Metric.closedBall 0 (2 * 6.448 * M)  ⊢ tens u y = 0
  simp only [Metric.mem_closedBall, dist_zero_right, not_le] at hy
  --> hy : 2 * 6.448 * M < ‖y‖
  have : ∃ a, M < |y a / 6.448| := by
    by_contra hc; push Not at hc
    --> hc : ∀ (a : Fin 3), |y.ofLp a / 6.448| ≤ M  ⊢ False
    have h1 : ∀ a, (y a)^2 ≤ (6.448*M)^2 := by
      intro a
      --> a : Fin 3
      have := hc a
      --> this : |y.ofLp a / 6.448| ≤ M
      rw [abs_div, abs_of_pos (by norm_num : (0:ℝ) < 6.448), div_le_iff₀ (by norm_num)] at this
      --> this : |y.ofLp a| ≤ M * 6.448
      rw [← sq_abs]
      --> ⊢ |y.ofLp a| ^ 2 ≤ (6.448 * M) ^ 2
      exact pow_le_pow_left₀ (abs_nonneg _) (by linarith) 2
    have h2 : ‖y‖^2 ≤ 3 * (6.448*M)^2 := by
      rw [EuclideanSpace.real_norm_sq_eq, Fin.sum_univ_three]
      --> ⊢ y.ofLp 0 ^ 2 + y.ofLp 1 ^ 2 + y.ofLp 2 ^ 2 ≤ 3 * (6.448 * M) ^ 2
      linarith [h1 0, h1 1, h1 2]
    have h3 : (2*6.448*M)^2 < ‖y‖^2 := pow_lt_pow_left₀ hy (by positivity) (by norm_num)
    nlinarith [sq_nonneg (6.448*M)]
  obtain ⟨a, ha⟩ := this
  --> a : Fin 3;  ha : M < |y.ofLp a / 6.448|
  unfold tens
  --> ⊢ ∏ a, u a (y.ofLp a / 6.448) = 0
  exact Finset.prod_eq_zero (Finset.mem_univ a) (hu a _ ha)
end

section
open MeasureTheory Real Set

noncomputable def orb3 (Λ δ : ℝ) (Jv : Fin 3 → ℕ) (κ : (a : Fin 3) → Fin (Jv a) × Bool) (y : Space) : ℝ :=
  (√((6.448:ℝ)^3))⁻¹ * tens (fun a => u1 Λ δ (Jv a) (κ a)) y

lemma c3sq : (√((6.448:ℝ)^3))⁻¹ * (√((6.448:ℝ)^3))⁻¹ * (6.448:ℝ)^3 = 1 := by
  have h : √((6.448:ℝ)^3) * √((6.448:ℝ)^3) = (6.448:ℝ)^3 := mul_self_sqrt (by positivity)
  have h0 : 0 < √((6.448:ℝ)^3) := by positivity
  rw [← mul_inv, h]; /-> ⊢ (6.448 ^ 3)⁻¹ * 6.448 ^ 3 = 1 -/ norm_num

lemma sum_pi_prod {ι : Fin 3 → Type*} [∀ a, Fintype (ι a)] [∀ a, DecidableEq (ι a)] (g : (a : Fin 3) → ι a → ℝ) :
    ∑ κ : (a : Fin 3) → ι a, ∏ a, g a (κ a) = ∏ a, ∑ i, g a i := by
  rw [Finset.prod_univ_sum, Fintype.piFinset_univ]

lemma orb3_orth (Λ : ℝ) (hL : 0 < Λ) (Jv : Fin 3 → ℕ) (δ : ℝ) (hδ : 0 < δ) (hΛ : 2*δ ≤ Λ)
    (κ κ' : (a : Fin 3) → Fin (Jv a) × Bool) :
    ∫ y, orb3 Λ δ Jv κ y * orb3 Λ δ Jv κ' y = if κ = κ' then 1 else 0 := by
  have e : ∀ y, orb3 Λ δ Jv κ y * orb3 Λ δ Jv κ' y = ((√((6.448:ℝ)^3))⁻¹ * (√((6.448:ℝ)^3))⁻¹) *
      tens (fun a t => u1 Λ δ (Jv a) (κ a) t * u1 Λ δ (Jv a) (κ' a) t) y := by
    intro y; rw [← tens_mul]; unfold orb3; /-> y : Space  ⊢ (√(6.448 ^ 3))⁻¹ * tens (fun a => u1 Λ δ (Jv a) (κ a)) y * ((√(6.448 ^ 3))⁻¹ * tens (fun a => u1 Λ δ (Jv a) (κ' a)) y) = (√(6.448 ^ 3))⁻¹ * (√(6.448 ^ 3))⁻¹ * (tens (fun a => u1 Λ δ (Jv a) (κ a)) y * tens (fun a => u1 Λ δ (Jv a) (κ' a)) y) -/ ring
  simp_rw [e]
  --> ⊢ ∫ (y : Space), (√(6.448 ^ 3))⁻¹ * (√(6.448 ^ 3))⁻¹ * tens (fun a t => u1 Λ δ (Jv a) (κ a) t * u1 Λ δ (Jv a) (κ' a) t) y = if κ = κ' then 1 else 0
  rw [integral_const_mul, tens_int, ← mul_assoc, c3sq, one_mul]
  --> ⊢ ∏ a, ∫ (t : ℝ), u1 Λ δ (Jv a) (κ a) t * u1 Λ δ (Jv a) (κ' a) t = if κ = κ' then 1 else 0
  simp_rw [u1_orth Λ hL _ δ hδ hΛ]
  --> ⊢ (∏ x, if κ x = κ' x then 1 else 0) = if κ = κ' then 1 else 0
  rw [Finset.prod_ite_zero]
  --> ⊢ (if ∀ i ∈ Finset.univ, κ i = κ' i then ∏ i, 1 else 0) = if κ = κ' then 1 else 0
  simp [funext_iff]

lemma orb3_dens (Λ : ℝ) (hL : 0 < Λ) (Jv : Fin 3 → ℕ) (δ : ℝ) (y : Space) :
    ∑ κ, orb3 Λ δ Jv κ y ^ 2 = ((6.448:ℝ)^3)⁻¹ * ∏ a : Fin 3, ((2*(Jv a)/Λ) * chi Λ δ (y a / 6.448) ^ 2) := by
  have e : ∀ κ, orb3 Λ δ Jv κ y ^ 2 = ((6.448:ℝ)^3)⁻¹ * ∏ a, u1 Λ δ (Jv a) (κ a) (y a / 6.448) ^ 2 := by
    intro κ
    --> κ : (a : Fin 3) → Fin (Jv a) × Bool
    unfold orb3 tens
    --> ⊢ ((√(6.448 ^ 3))⁻¹ * ∏ a, (fun a => u1 Λ δ (Jv a) (κ a)) a (y.ofLp a / 6.448)) ^ 2 = …
    rw [mul_pow, Finset.prod_pow]
    --> ⊢ (√(6.448 ^ 3))⁻¹ ^ 2 * (∏ a, …) ^ 2 = (6.448 ^ 3)⁻¹ * (∏ x, u1 Λ δ (Jv x) (κ x) (y.ofLp x / 6.448)) ^ 2
    congr 1
    --> ⊢ (√(6.448 ^ 3))⁻¹ ^ 2 = (6.448 ^ 3)⁻¹
    have := c3sq
    --> this : (√(6.448 ^ 3))⁻¹ * (√(6.448 ^ 3))⁻¹ * 6.448 ^ 3 = 1
    field_simp at this ⊢
    --> this : 6.448 ^ 3 = √(6.448 ^ 3) ^ 2  ⊢ 6.448 ^ 3 = √(6.448 ^ 3) ^ 2
    linarith
  simp_rw [e]
  --> ⊢ ∑ x, (6.448 ^ 3)⁻¹ * ∏ x_1, u1 Λ δ (Jv x_1) (x x_1) (y.ofLp x_1 / 6.448) ^ 2 = (6.448 ^ 3)⁻¹ * ∏ x, 2 * ↑(Jv x) / Λ * chi Λ δ (y.ofLp x / 6.448) ^ 2
  rw [← Finset.mul_sum, sum_pi_prod (fun a i => u1 Λ δ (Jv a) i (y a / 6.448) ^ 2)]
  --> ⊢ (6.448 ^ 3)⁻¹ * ∏ a, ∑ i, u1 Λ δ (Jv a) i (y.ofLp a / 6.448) ^ 2 = …
  simp_rw [u1_sumsq Λ hL]

lemma orb3_smooth (Λ δ : ℝ) (Jv : Fin 3 → ℕ) (κ : (a : Fin 3) → Fin (Jv a) × Bool) : ContDiff ℝ (⊤ : ℕ∞) (orb3 Λ δ Jv κ) :=
  contDiff_const.mul (tens_smooth _ fun a => u1_smooth Λ δ (Jv a) (κ a))

lemma orb3_supp (Λ δ : ℝ) (hL : 0 < Λ) (Jv : Fin 3 → ℕ) (hδ : 0 < δ) (κ : (a : Fin 3) → Fin (Jv a) × Bool) :
    HasCompactSupport (orb3 Λ δ Jv κ) := by
  refine HasCompactSupport.mul_left (tens_supp _ (Λ+δ) (by positivity) fun a t ht => ?_)
  --> a : Fin 3;  t : ℝ;  ht : Λ + δ < |t|  ⊢ u1 Λ δ (Jv a) (κ a) t = 0
  unfold u1
  --> ⊢ chi Λ δ t * e1 Λ (Jv a) (κ a) t = 0
  rcases le_or_gt 0 t with h | h
  --> h : 0 ≤ t
  · rw [abs_of_nonneg h] at ht; /-> ht : Λ + δ < t -/ rw [chi_right hδ ht.le, zero_mul]
  --> h : t < 0
  · rw [abs_of_neg h] at ht
    --> ht : Λ + δ < -t
    rw [chi_left hδ (by linarith), zero_mul]

lemma orb3_kin1 (Λ : ℝ) (hL : 0 < Λ) (Jv : Fin 3 → ℕ) (δ : ℝ) (hδ : 0 < δ) (hΛ : 2*δ ≤ Λ)
    (κ : (a : Fin 3) → Fin (Jv a) × Bool) (k : Fin 3) :
    ∫ y, fderiv ℝ (orb3 Λ δ Jv κ) y (EuclideanSpace.single k 1) ^ 2 =
      (1/6.448^2) * ∏ a, (if a = k then ∫ t, deriv (u1 Λ δ (Jv a) (κ a)) t ^ 2 else 1) := by
  have hdiff : ∀ a, Differentiable ℝ (u1 Λ δ (Jv a) (κ a)) := fun a => (u1_smooth Λ δ (Jv a) (κ a)).differentiable (by simp)
  have e : ∀ y, fderiv ℝ (orb3 Λ δ Jv κ) y (EuclideanSpace.single k 1) ^ 2 =
      ((√((6.448:ℝ)^3))⁻¹ * (√((6.448:ℝ)^3))⁻¹ * (1/6.448^2)) *
      tens (fun a t => (if a = k then deriv (u1 Λ δ (Jv a) (κ a)) else u1 Λ δ (Jv a) (κ a)) t *
        (if a = k then deriv (u1 Λ δ (Jv a) (κ a)) else u1 Λ δ (Jv a) (κ a)) t) y := by
    intro y
    --> y : Space
    have h1 : fderiv ℝ (orb3 Λ δ Jv κ) y = (√((6.448:ℝ)^3))⁻¹ • fderiv ℝ (tens (fun a => u1 Λ δ (Jv a) (κ a))) y :=
      fderiv_const_mul (((tens_smooth _ fun a => u1_smooth Λ δ (Jv a) (κ a)).differentiable (by simp)) y) _
    rw [h1, smul_apply, smul_eq_mul, tens_fderiv _ hdiff, ← tens_mul]
    --> ⊢ ((√(6.448 ^ 3))⁻¹ * (1 / 6.448 * tens (fun a => if a = k then deriv (u1 Λ δ (Jv a) (κ a)) else u1 Λ δ (Jv a) (κ a)) y)) ^ 2 = … * (tens (fun a => if a = k then deriv (u1 Λ δ (Jv a) (κ a)) else u1 Λ δ (Jv a) (κ a)) y * tens (fun a => if a = k then deriv (u1 Λ δ (Jv a) (κ a)) else u1 Λ δ (Jv a) (κ a)) y)
    ring
  simp_rw [e]
  --> ⊢ ∫ (y : Space), (√(6.448 ^ 3))⁻¹ * (√(6.448 ^ 3))⁻¹ * (1 / 6.448 ^ 2) * tens (fun a t => (if a = k then deriv (u1 Λ δ (Jv a) (κ a)) else u1 Λ δ (Jv a) (κ a)) t * (if a = k then deriv (u1 Λ δ (Jv a) (κ a)) else u1 Λ δ (Jv a) (κ a)) t) y = …
  rw [integral_const_mul, tens_int]
  --> ⊢ … * (6.448 ^ 3 * ∏ a, ∫ (t : ℝ), …) = …
  have : ∀ a, ∫ t, (if a = k then deriv (u1 Λ δ (Jv a) (κ a)) else u1 Λ δ (Jv a) (κ a)) t *
        (if a = k then deriv (u1 Λ δ (Jv a) (κ a)) else u1 Λ δ (Jv a) (κ a)) t =
      if a = k then ∫ t, deriv (u1 Λ δ (Jv a) (κ a)) t ^ 2 else 1 := by
    intro a
    --> a : Fin 3
    split_ifs
    --> h✝ : a = k  ⊢ ∫ (t : ℝ), deriv (u1 Λ δ (Jv a) (κ a)) t * deriv (u1 Λ δ (Jv a) (κ a)) t = …
    · simp_rw [pow_two]
    --> h✝ : ¬a = k  ⊢ ∫ (t : ℝ), u1 Λ δ (Jv a) (κ a) t * u1 Λ δ (Jv a) (κ a) t = 1
    · rw [u1_orth Λ hL _ δ hδ hΛ]; /-> ⊢ (if κ a = κ a then 1 else 0) = 1 -/ simp
  simp_rw [this]
  --> ⊢ … * (6.448 ^ 3 * ∏ x, if x = k then ∫ (t : ℝ), deriv (u1 Λ δ (Jv x) (κ x)) t ^ 2 else 1) = 1 / 6.448 ^ 2 * ∏ x, if x = k then ∫ (t : ℝ), deriv (u1 Λ δ (Jv x) (κ x)) t ^ 2 else 1
  linear_combination ((1/6.448^2) * ∏ a, (if a = k then ∫ t, deriv (u1 Λ δ (Jv a) (κ a)) t ^ 2 else 1)) * c3sq

lemma orb3_kin (Λ : ℝ) (hL : 0 < Λ) (Jv : Fin 3 → ℕ) (δ : ℝ) (hδ : 0 < δ) (hΛ : 2*δ ≤ Λ) :
    ∑ κ, ∑ k, ∫ y, fderiv ℝ (orb3 Λ δ Jv κ) y (EuclideanSpace.single k 1) ^ 2 ≤
      (1/6.448^2) * ∑ k : Fin 3, ∏ a : Fin 3, (if a = k then (2*(Jv a)/Λ) * (Kchi/δ) + π^2*(2*(Jv a)/Λ)^3*Λ/3 else 2*(Jv a : ℝ)) := by
  simp_rw [orb3_kin1 Λ hL Jv δ hδ hΛ]
  --> ⊢ (∑ x, ∑ x_1, 1 / 6.448 ^ 2 * ∏ a, if a = x_1 then ∫ (t : ℝ), deriv (u1 Λ δ (Jv a) (x a)) t ^ 2 else 1) ≤ …
  rw [Finset.sum_comm, Finset.mul_sum]
  --> ⊢ (∑ y, ∑ x, 1 / 6.448 ^ 2 * ∏ a, if a = y then … else 1) ≤ ∑ i, 1 / 6.448 ^ 2 * ∏ a, if a = i then … else 2 * ↑(Jv a)
  refine Finset.sum_le_sum fun k _ => ?_
  --> k : Fin 3;  x✝ : k ∈ Finset.univ
  --> ⊢ (∑ x, 1 / 6.448 ^ 2 * ∏ a, if a = k then … else 1) ≤ 1 / 6.448 ^ 2 * ∏ a, if a = k then … else 2 * ↑(Jv a)
  rw [← Finset.mul_sum, sum_pi_prod (fun a i => if a = k then ∫ t, deriv (u1 Λ δ (Jv a) i) t ^ 2 else 1)]
  --> ⊢ (1 / 6.448 ^ 2 * ∏ a, ∑ i, if a = k then ∫ (t : ℝ), deriv (u1 Λ δ (Jv a) i) t ^ 2 else 1) ≤ …
  refine mul_le_mul_of_nonneg_left ?_ (by positivity)
  --> ⊢ (∏ a, ∑ i, if a = k then ∫ (t : ℝ), deriv (u1 Λ δ (Jv a) i) t ^ 2 else 1) ≤ ∏ a, if a = k then 2 * ↑(Jv a) / Λ * (Kchi / δ) + π ^ 2 * (2 * ↑(Jv a) / Λ) ^ 3 * Λ / 3 else 2 * ↑(Jv a)
  refine Finset.prod_le_prod (fun a _ => Finset.sum_nonneg fun i _ => ?_) (fun a _ => ?_)
  --> a : Fin 3;  x✝¹ : a ∈ Finset.univ;  i : Fin (Jv a) × Bool;  x✝ : i ∈ Finset.univ
  --> ⊢ 0 ≤ if a = k then ∫ (t : ℝ), deriv (u1 Λ δ (Jv a) i) t ^ 2 else 1
  · split_ifs
    --> h✝ : a = k  ⊢ 0 ≤ ∫ (t : ℝ), deriv (u1 Λ δ (Jv a) i) t ^ 2
    · exact integral_nonneg fun t => by positivity
    --> h✝ : ¬a = k  ⊢ 0 ≤ 1
    · norm_num
  --> a : Fin 3;  x✝ : a ∈ Finset.univ
  --> ⊢ (∑ i, if a = k then ∫ (t : ℝ), deriv (u1 Λ δ (Jv a) i) t ^ 2 else 1) ≤ if a = k then 2 * ↑(Jv a) / Λ * (Kchi / δ) + π ^ 2 * (2 * ↑(Jv a) / Λ) ^ 3 * Λ / 3 else 2 * ↑(Jv a)
  · by_cases h : a = k
    --> h : a = k
    · subst h; simp only [if_true]; /-> ⊢ ∑ x, ∫ (t : ℝ), deriv (u1 Λ δ (Jv a) x) t ^ 2 ≤ … -/ exact u1_kin Λ hL _ δ hδ hΛ
    --> h : ¬a = k
    · simp only [h, if_false]; simp; ring_nf; /-> ⊢ ↑(Jv a) * 2 ≤ ↑(Jv a) * 2 -/ rfl
end

section
open MeasureTheory Real Set

lemma cv_integrable_iff (f : Space → ℝ) : Integrable (fun s => f (pt s)) ↔ Integrable f := by
  simp_rw [pt_eq]
  --> ⊢ Integrable (fun s => f (6.448 • WithLp.toLp 2 s)) volume ↔ Integrable f volume
  have h1 : Integrable (fun s : Fin 3 → ℝ => f ((6.448:ℝ) • (WithLp.toLp 2 s : Space))) ↔
      Integrable (fun y : Space => f ((6.448:ℝ) • y)) :=
    (PiLp.volume_preserving_toLp (Fin 3)).integrable_comp_emb
      (MeasurableEquiv.toLp 2 (Fin 3 → ℝ)).measurableEmbedding (g := fun y : Space => f ((6.448:ℝ) • y))
  rw [h1]
  --> ⊢ Integrable (fun y => f (6.448 • y)) volume ↔ Integrable f volume
  exact integrable_comp_smul_iff volume f (by norm_num)

lemma tens_integrable (u : Fin 3 → ℝ → ℝ) (hu : ∀ a, Integrable (u a)) : Integrable (tens u) := by
  rw [← cv_integrable_iff]
  --> ⊢ Integrable (fun s => tens u (pt s)) volume
  simp_rw [tens_pt]
  --> ⊢ Integrable (fun s => ∏ a, u a (s a)) volume
  exact Integrable.fintype_prod (f := fun a t => u a t) (μ := fun _ => volume) hu

noncomputable def ind (a b : ℝ) (t : ℝ) : ℝ := (Icc a b).indicator (fun _ => (1:ℝ)) t

lemma ind_integrable (a b : ℝ) : Integrable (ind a b) := by
  unfold ind
  --> ⊢ Integrable (fun t => (Icc a b).indicator (fun x => 1) t) volume
  exact (integrable_indicator_iff measurableSet_Icc).mpr (continuous_const.integrableOn_Icc)

lemma ind_int (a b : ℝ) (h : a ≤ b) : ∫ t, ind a b t = b - a := by
  unfold ind
  --> ⊢ ∫ (t : ℝ), (Icc a b).indicator (fun x => 1) t = b - a
  rw [integral_indicator measurableSet_Icc]; /-> ⊢ ∫ (x : ℝ) in Icc a b, 1 = b - a -/ simp [h]

lemma ind_mem {a b t : ℝ} (h : t ∈ Icc a b) : ind a b t = 1 := by simp [ind, h]
lemma ind_not {a b t : ℝ} (h : t ∉ Icc a b) : ind a b t = 0 := by simp [ind, h]
lemma ind_nonneg (a b t : ℝ) : 0 ≤ ind a b t := by unfold ind; /-> ⊢ 0 ≤ (Icc a b).indicator (fun x => 1) t -/ exact indicator_nonneg (fun _ _ => zero_le_one) _
lemma ind_le (a b t : ℝ) : ind a b t ≤ 1 := by
  by_cases h : t ∈ Icc a b
  --> h : t ∈ Icc a b
  · rw [ind_mem h]
  --> h : t ∉ Icc a b
  · rw [ind_not h]; /-> ⊢ 0 ≤ 1 -/ norm_num

noncomputable def bB (n : ℕ) (y : Space) : ℝ := ((6.448:ℝ)^3)⁻¹ * tens (fun _ => ind 0 n) y

lemma box_int (n : ℕ) (g : Space → ℝ) : ∫ σ in Q n, g (pt σ) = ∫ y, bB n y * g y := by
  have h := cv (fun y => tens (fun _ => ind 0 n) y * g y)
  --> h : ∫ (s : Fin 3 → ℝ), tens (fun x => ind 0 ↑n) (pt s) * g (pt s) = (6.448 ^ 3)⁻¹ * ∫ (y : Space), tens (fun x => ind 0 ↑n) y * g y
  simp_rw [tens_pt] at h
  --> h : ∫ (s : Fin 3 → ℝ), (∏ a, ind 0 (↑n) (s a)) * g (pt s) = …
  have e : ∀ y, bB n y * g y = ((6.448:ℝ)^3)⁻¹ * (tens (fun _ => ind 0 n) y * g y) := by
    intro y; unfold bB; /-> y : Space  ⊢ (6.448 ^ 3)⁻¹ * tens (fun x => ind 0 ↑n) y * g y = (6.448 ^ 3)⁻¹ * (tens (fun x => ind 0 ↑n) y * g y) -/ ring
  --> e : ∀ (y : Space), bB n y * g y = (6.448 ^ 3)⁻¹ * (tens (fun x => ind 0 ↑n) y * g y)
  simp_rw [e]
  --> ⊢ ∫ (σ : Fin 3 → ℝ) in Q n, g (pt σ) = ∫ (y : Space), (6.448 ^ 3)⁻¹ * (tens (fun x => ind 0 ↑n) y * g y)
  rw [integral_const_mul, ← h, ← integral_indicator (by exact measurableSet_Icc)]
  --> ⊢ ∫ (x : Fin 3 → ℝ), (Q n).indicator (fun σ => g (pt σ)) x = ∫ (s : Fin 3 → ℝ), (∏ a, ind 0 (↑n) (s a)) * g (pt s)
  congr 1; ext σ
  --> σ : Fin 3 → ℝ  ⊢ (Q n).indicator (fun σ => g (pt σ)) σ = (∏ a, ind 0 (↑n) (σ a)) * g (pt σ)
  by_cases hσ : σ ∈ Q n
  --> hσ : σ ∈ Q n
  · have hm : ∀ a, σ a ∈ Icc (0:ℝ) n := fun a => ⟨hσ.1 a, hσ.2 a⟩
    rw [indicator_of_mem hσ, Finset.prod_eq_one (f := fun a => ind 0 n (σ a)) (fun a _ => ind_mem (hm a)), one_mul]
  --> hσ : σ ∉ Q n
  · rw [indicator_of_notMem hσ]
    --> ⊢ 0 = (∏ a, ind 0 (↑n) (σ a)) * g (pt σ)
    have : ∃ a, σ a ∉ Icc (0:ℝ) n := by
      by_contra hc; push Not at hc
      --> hc : ∀ (a : Fin 3), σ a ∈ Icc 0 ↑n  ⊢ False
      exact hσ ⟨fun a => (hc a).1, fun a => (hc a).2⟩
    obtain ⟨a, ha⟩ := this
    --> a : Fin 3;  ha : σ a ∉ Icc 0 ↑n
    rw [Finset.prod_eq_zero (Finset.mem_univ a) (ind_not ha), zero_mul]

lemma nu_bound_t (n : ℕ) (δ : ℝ) (hδ : 0 < δ) (hn : 2*δ ≤ n) (t : Fin 3 → ℝ) :
    |∏ a : Fin 3, chi n δ (t a) ^ 2 - ∏ a : Fin 3, ind 0 n (t a)| ≤
      ∏ a : Fin 3, ind (-δ) (n+δ) (t a) - ∏ a : Fin 3, ind δ (n-δ) (t a) := by
  have hA0 : 0 ≤ ∏ a : Fin 3, chi n δ (t a) ^ 2 := Finset.prod_nonneg fun a _ => by positivity
  have hA1 : ∏ a : Fin 3, chi n δ (t a) ^ 2 ≤ 1 := Finset.prod_le_one (fun a _ => by positivity)
    (fun a _ => pow_le_one₀ (chi_nonneg _ _ _) (chi_le _ _ _))
  have hB0 : 0 ≤ ∏ a : Fin 3, ind 0 n (t a) := Finset.prod_nonneg fun a _ => ind_nonneg _ _ _
  have hB1 : ∏ a : Fin 3, ind 0 n (t a) ≤ 1 := Finset.prod_le_one (fun a _ => ind_nonneg _ _ _) (fun a _ => ind_le _ _ _)
  by_cases h1 : ∀ a, t a ∈ Icc δ (n-δ)
  --> h1 : ∀ (a : Fin 3), t a ∈ Icc δ (↑n - δ)
  · rw [Finset.prod_eq_one (fun a _ => by rw [chi_mid hδ (h1 a).1 (h1 a).2]; /-> a : Fin 3;  x✝ : a ∈ Finset.univ  ⊢ 1 ^ 2 = 1 -/ norm_num),
      Finset.prod_eq_one (fun a _ => ind_mem ⟨by linarith [(h1 a).1], by linarith [(h1 a).2]⟩),
      Finset.prod_eq_one (fun a _ => ind_mem ⟨by linarith [(h1 a).1], by linarith [(h1 a).2]⟩),
      Finset.prod_eq_one (fun a _ => ind_mem (h1 a))]
    --> ⊢ |1 - 1| ≤ 1 - 1
    simp
  --> h1 : ¬∀ (a : Fin 3), t a ∈ Icc δ (↑n - δ)
  · push Not at h1
    --> h1 : ∃ a, t a ∉ Icc δ (↑n - δ)
    obtain ⟨a, ha⟩ := h1
    --> a : Fin 3;  ha : t a ∉ Icc δ (↑n - δ)
    rw [Finset.prod_eq_zero (f := fun a => ind δ (n-δ) (t a)) (Finset.mem_univ a) (ind_not ha), sub_zero]
    --> ⊢ |∏ a, chi (↑n) δ (t a) ^ 2 - ∏ a, ind 0 (↑n) (t a)| ≤ ∏ a, ind (-δ) (↑n + δ) (t a)
    by_cases h2 : ∀ a, t a ∈ Icc (-δ) (n+δ)
    --> h2 : ∀ (a : Fin 3), t a ∈ Icc (-δ) (↑n + δ)
    · rw [Finset.prod_eq_one (f := fun a => ind (-δ) (n+δ) (t a)) (fun a _ => ind_mem (h2 a))]
      --> ⊢ |∏ a, chi (↑n) δ (t a) ^ 2 - ∏ a, ind 0 (↑n) (t a)| ≤ 1
      rw [abs_le]; /-> ⊢ -1 ≤ ∏ a, chi (↑n) δ (t a) ^ 2 - ∏ a, ind 0 (↑n) (t a) ∧ ∏ a, chi (↑n) δ (t a) ^ 2 - ∏ a, ind 0 (↑n) (t a) ≤ 1 -/ constructor <;> linarith
    --> h2 : ¬∀ (a : Fin 3), t a ∈ Icc (-δ) (↑n + δ)
    · push Not at h2
      --> h2 : ∃ a, t a ∉ Icc (-δ) (↑n + δ)
      obtain ⟨b, hb⟩ := h2
      --> b : Fin 3;  hb : t b ∉ Icc (-δ) (↑n + δ)
      have hb' : t b < -δ ∨ n + δ < t b := by
        simp only [mem_Icc, not_and_or, not_le] at hb; /-> hb : t b < -δ ∨ ↑n + δ < t b -/ exact hb
      have c0 : chi n δ (t b) = 0 := by
        rcases hb' with h | h
        --> h : t b < -δ
        · exact chi_left hδ h.le
        --> h : ↑n + δ < t b
        · exact chi_right hδ h.le
      have i0 : ind 0 n (t b) = 0 := by
        apply ind_not
        --> ⊢ t b ∉ Icc 0 ↑n
        simp only [mem_Icc, not_and_or, not_le]
        --> ⊢ t b < 0 ∨ ↑n < t b
        rcases hb' with h | h
        --> h : t b < -δ
        · left; /-> ⊢ t b < 0 -/ linarith
        --> h : ↑n + δ < t b
        · right; /-> ⊢ ↑n < t b -/ linarith
      rw [Finset.prod_eq_zero (f := fun a => chi n δ (t a) ^ 2) (Finset.mem_univ b) (by simp only [c0]; norm_num),
        Finset.prod_eq_zero (f := fun a => ind 0 n (t a)) (Finset.mem_univ b) i0,
        Finset.prod_eq_zero (f := fun a => ind (-δ) (n+δ) (t a)) (Finset.mem_univ b) (ind_not hb)]
      --> ⊢ |0 - 0| ≤ 0
      simp

lemma nu_bound (n : ℕ) (δ : ℝ) (hδ : 0 < δ) (hn : 2*δ ≤ n) (y : Space) :
    |((6.448:ℝ)^3)⁻¹ * ∏ a : Fin 3, chi n δ (y a / 6.448) ^ 2 - bB n y| ≤
      ((6.448:ℝ)^3)⁻¹ * (tens (fun _ => ind (-δ) (n+δ)) y - tens (fun _ => ind δ (n-δ)) y) := by
  unfold bB tens
  --> ⊢ |… - (6.448 ^ 3)⁻¹ * ∏ a, (fun x => ind 0 ↑n) a (y.ofLp a / 6.448)| ≤ (6.448 ^ 3)⁻¹ * (∏ a, (fun x => ind (-δ) (↑n + δ)) a (y.ofLp a / 6.448) - ∏ a, (fun x => ind δ (↑n - δ)) a (y.ofLp a / 6.448))
  rw [← mul_sub, abs_mul, abs_of_pos (by positivity)]
  --> ⊢ (6.448 ^ 3)⁻¹ * |… - …| ≤ …
  exact mul_le_mul_of_nonneg_left (nu_bound_t n δ hδ hn _) (by positivity)
end

section
open MeasureTheory Real Set

lemma lemDom' (f : ℝ → ℝ) (hf : IntegrableOn f (Ioi 0)) (A B : ℝ)
    (hA : ∀ s, 0 < s → f s ≤ A) (hB : ∀ s, 0 < s → f s ≤ B * s^(-3/2:ℝ)) (S : ℝ) (hS : 0 < S) :
    ∫ s in Ioi 0, f s ≤ A*S + 2*B*S^(-1/2:ℝ) := by
  have hI1 : IntegrableOn f (Ioc 0 S) := hf.mono_set Ioc_subset_Ioi_self
  have hI2 : IntegrableOn f (Ioi S) := hf.mono_set (Ioi_subset_Ioi hS.le)
  have hR : IntegrableOn (fun s => B * s^(-3/2:ℝ)) (Ioi S) :=
    (integrableOn_Ioi_rpow_of_lt (by norm_num) hS).const_mul B
  rw [← Ioc_union_Ioi_eq_Ioi hS.le, setIntegral_union (Ioc_disjoint_Ioi le_rfl) measurableSet_Ioi hI1 hI2]
  --> ⊢ (∫ (x : ℝ) in Ioc 0 S, f x) + ∫ (x : ℝ) in Ioi S, f x ≤ A * S + 2 * B * S ^ (-1 / 2)
  have e1 : ∫ s in Ioc 0 S, f s ≤ A * S := by
    calc ∫ s in Ioc 0 S, f s ≤ ∫ s in Ioc 0 S, A :=
          setIntegral_mono_on hI1 (integrable_const _) measurableSet_Ioc (fun s hs => hA s hs.1)
      _ = A * S := by simp [hS.le]; ring
  have e2 : ∫ s in Ioi S, f s ≤ 2*B*S^(-1/2:ℝ) := by
    calc ∫ s in Ioi S, f s ≤ ∫ s in Ioi S, B * s^(-3/2:ℝ) :=
          setIntegral_mono_on hI2 hR measurableSet_Ioi (fun s hs => hB s (hS.trans hs))
      _ = 2*B*S^(-1/2:ℝ) := by
          rw [integral_const_mul, integral_Ioi_rpow_of_lt (by norm_num) hS]
          --> ⊢ B * (-S ^ (-3 / 2 + 1) / (-3 / 2 + 1)) = 2 * B * S ^ (-1 / 2)
          norm_num; ring
  linarith

noncomputable def Bf (g h : Space → ℝ) (s : ℝ) : ℝ := ∫ u, ∫ v, g u * h v * hk s (‖u - v‖^2)

lemma Bint (g h : Space → ℝ) (hg : Integrable g) (hh : Integrable h) (s : ℝ) (hs : 0 < s) :
    Integrable (fun p : Space × Space => g p.1 * h p.2 * hk s (‖p.1 - p.2‖^2)) (volume.prod volume) := by
  have := (lemXw g h hg hh (s/2) (s/2) (by positivity) (by positivity)).2.1
  --> this : Integrable (fun p => g p.1 * h p.2 * hk (s / 2 + s / 2) (‖p.1 - p.2‖ ^ 2)) volume
  rwa [add_halves] at this

lemma Bf_prod (g h : Space → ℝ) (hg : Integrable g) (hh : Integrable h) (s : ℝ) (hs : 0 < s) :
    Bf g h s = ∫ p : Space × Space, g p.1 * h p.2 * hk s (‖p.1 - p.2‖^2) ∂(volume.prod volume) :=
  (integral_prod _ (Bint g h hg hh s hs)).symm

lemma Bf_symm (g h : Space → ℝ) (hg : Integrable g) (hh : Integrable h) (s : ℝ) (hs : 0 < s) :
    Bf g h s = Bf h g s := by
  rw [Bf_prod g h hg hh s hs, Bf_prod h g hh hg s hs,
    ← integral_prod_swap (fun p : Space × Space => g p.1 * h p.2 * hk s (‖p.1 - p.2‖^2))]
  --> ⊢ ∫ (z : Space × Space), g z.swap.1 * h z.swap.2 * hk s (‖z.swap.1 - z.swap.2‖ ^ 2) ∂volume.prod volume = ∫ (p : Space × Space), h p.1 * g p.2 * hk s (‖p.1 - p.2‖ ^ 2) ∂volume.prod volume
  congr 1; ext p
  --> p : Space × Space
  --> ⊢ g p.swap.1 * h p.swap.2 * hk s (‖p.swap.1 - p.swap.2‖ ^ 2) = h p.1 * g p.2 * hk s (‖p.1 - p.2‖ ^ 2)
  simp only [Prod.fst_swap, Prod.snd_swap]
  --> ⊢ g p.2 * h p.1 * hk s (‖p.2 - p.1‖ ^ 2) = h p.1 * g p.2 * hk s (‖p.1 - p.2‖ ^ 2)
  rw [norm_sub_rev]; /-> ⊢ g p.2 * h p.1 * hk s (‖p.1 - p.2‖ ^ 2) = h p.1 * g p.2 * hk s (‖p.1 - p.2‖ ^ 2) -/ ring

lemma Bf_quad (ρ b : Space → ℝ) (hρ : Integrable ρ) (hb : Integrable b) (s : ℝ) (hs : 0 < s) :
    Bf ρ ρ s - 2 * Bf b ρ s + Bf b b s = Bf (fun y => ρ y - b y) (fun y => ρ y - b y) s := by
  have hν : Integrable (fun y => ρ y - b y) := hρ.sub hb
  have h2 : 2 * Bf b ρ s = Bf b ρ s + Bf ρ b s := by rw [Bf_symm ρ b hρ hb s hs]; /-> ⊢ 2 * Bf b ρ s = Bf b ρ s + Bf b ρ s -/ ring
  rw [h2, Bf_prod ρ ρ hρ hρ s hs, Bf_prod b ρ hb hρ s hs, Bf_prod ρ b hρ hb s hs, Bf_prod b b hb hb s hs,
    Bf_prod _ _ hν hν s hs, ← integral_add (Bint b ρ hb hρ s hs) (Bint ρ b hρ hb s hs)]
  --> ⊢ ∫ (p : Space × Space), ρ p.1 * ρ p.2 * hk s (‖p.1 - p.2‖ ^ 2) ∂volume.prod volume - ∫ (a : Space × Space), b a.1 * ρ a.2 * hk s (‖a.1 - a.2‖ ^ 2) + ρ a.1 * b a.2 * hk s (‖a.1 - a.2‖ ^ 2) ∂volume.prod volume + ∫ (p : Space × Space), b p.1 * b p.2 * hk s (‖p.1 - p.2‖ ^ 2) ∂volume.prod volume = ∫ (p : Space × Space), (ρ p.1 - b p.1) * (ρ p.2 - b p.2) * hk s (‖p.1 - p.2‖ ^ 2) ∂volume.prod volume
  have i2 : Integrable (fun p : Space × Space => 
      (b p.1 * ρ p.2 * hk s (‖p.1 - p.2‖^2) + ρ p.1 * b p.2 * hk s (‖p.1 - p.2‖^2))) (volume.prod volume) :=
    ((Bint b ρ hb hρ s hs).add (Bint ρ b hρ hb s hs))
  rw [← integral_sub (Bint ρ ρ hρ hρ s hs) i2]
  --> ⊢ ∫ (a : Space × Space), ρ a.1 * ρ a.2 * hk s (‖a.1 - a.2‖ ^ 2) - (… + …) ∂volume.prod volume + … = …
  have i3 : Integrable (fun p : Space × Space => ρ p.1 * ρ p.2 * hk s (‖p.1 - p.2‖^2) -
      (b p.1 * ρ p.2 * hk s (‖p.1 - p.2‖^2) + ρ p.1 * b p.2 * hk s (‖p.1 - p.2‖^2))) (volume.prod volume) :=
    (Bint ρ ρ hρ hρ s hs).sub ((Bint b ρ hb hρ s hs).add (Bint ρ b hρ hb s hs))
  rw [← integral_add i3 (Bint b b hb hb s hs)]
  --> ⊢ ∫ (a : Space × Space), … + b a.1 * b a.2 * hk s (‖a.1 - a.2‖ ^ 2) ∂volume.prod volume = …
  congr 1; ext p; /-> p : Space × Space  ⊢ ρ p.1 * ρ p.2 * hk s (‖p.1 - p.2‖ ^ 2) - (b p.1 * ρ p.2 * hk s (‖p.1 - p.2‖ ^ 2) + ρ p.1 * b p.2 * hk s (‖p.1 - p.2‖ ^ 2)) + b p.1 * b p.2 * hk s (‖p.1 - p.2‖ ^ 2) = … -/ ring

lemma Bf_abs (ν : Space → ℝ) (hν : Integrable ν) (s : ℝ) (hs : 0 < s) :
    Bf ν ν s ≤ Bf (fun y => |ν y|) (fun y => |ν y|) s := by
  rw [Bf_prod ν ν hν hν s hs, Bf_prod _ _ hν.abs hν.abs s hs]
  --> ⊢ ∫ (p : Space × Space), ν p.1 * ν p.2 * hk s (‖p.1 - p.2‖ ^ 2) ∂volume.prod volume ≤ ∫ (p : Space × Space), |ν p.1| * |ν p.2| * hk s (‖p.1 - p.2‖ ^ 2) ∂volume.prod volume
  refine integral_mono (Bint ν ν hν hν s hs) (Bint _ _ hν.abs hν.abs s hs) fun p => ?_
  --> p : Space × Space
  --> ⊢ ν p.1 * ν p.2 * hk s (‖p.1 - p.2‖ ^ 2) ≤ |ν p.1| * |ν p.2| * hk s (‖p.1 - p.2‖ ^ 2)
  refine mul_le_mul_of_nonneg_right ?_ (hk_nonneg _ _ hs)
  --> ⊢ ν p.1 * ν p.2 ≤ |ν p.1| * |ν p.2|
  rw [← abs_mul]; /-> ⊢ ν p.1 * ν p.2 ≤ |ν p.1 * ν p.2| -/ exact le_abs_self _

lemma W2_eq {N : ℕ} (φ : Fin N → Space → ℝ) (n : ℕ) (s : ℝ) : W2 φ n s = Bf (bB n) (dens φ) s := by
  unfold W2 Bf
  --> ⊢ ∫ (σ : Fin 3 → ℝ) in Q n, ∫ (y : Space), dens φ y * hk s (‖y - pt σ‖ ^ 2) = ∫ (u : Space) (v : Space), bB n u * dens φ v * hk s (‖u - v‖ ^ 2)
  rw [box_int n (fun v => ∫ y, dens φ y * hk s (‖y - v‖^2))]
  --> ⊢ ∫ (y : Space), bB n y * ∫ (y_1 : Space), dens φ y_1 * hk s (‖y_1 - y‖ ^ 2) = …
  congr 1; ext v
  --> v : Space
  --> ⊢ bB n v * ∫ (y : Space), dens φ y * hk s (‖y - v‖ ^ 2) = ∫ (v_1 : Space), bB n v * dens φ v_1 * hk s (‖v - v_1‖ ^ 2)
  rw [← integral_const_mul]
  --> ⊢ ∫ (a : Space), bB n v * (dens φ a * hk s (‖a - v‖ ^ 2)) = …
  congr 1; ext y
  --> y : Space  ⊢ bB n v * (dens φ y * hk s (‖y - v‖ ^ 2)) = bB n v * dens φ y * hk s (‖v - y‖ ^ 2)
  rw [norm_sub_rev]; /-> ⊢ bB n v * (dens φ y * hk s (‖v - y‖ ^ 2)) = bB n v * dens φ y * hk s (‖v - y‖ ^ 2) -/ ring

lemma W3_eq (n : ℕ) (s : ℝ) : W3 n s = Bf (bB n) (bB n) s := by
  unfold W3 Bf
  --> ⊢ ∫ (σ : Fin 3 → ℝ) (τ : Fin 3 → ℝ) in Q n, hk s (‖pt σ - pt τ‖ ^ 2) = ∫ (u : Space) (v : Space), bB n u * bB n v * hk s (‖u - v‖ ^ 2)
  have : ∀ σ, ∫ τ in Q n, hk s (‖pt σ - pt τ‖^2) = ∫ v, bB n v * hk s (‖pt σ - v‖^2) :=
    fun σ => box_int n (fun v => hk s (‖pt σ - v‖^2))
  simp_rw [this]
  --> ⊢ ∫ (σ : Fin 3 → ℝ) in Q n, ∫ (v : Space), bB n v * hk s (‖pt σ - v‖ ^ 2) = …
  rw [box_int n (fun u => ∫ v, bB n v * hk s (‖u - v‖^2))]
  --> ⊢ ∫ (y : Space), bB n y * ∫ (v : Space), bB n v * hk s (‖y - v‖ ^ 2) = …
  congr 1; ext u
  --> u : Space
  --> ⊢ bB n u * ∫ (v : Space), bB n v * hk s (‖u - v‖ ^ 2) = ∫ (v : Space), bB n u * bB n v * hk s (‖u - v‖ ^ 2)
  rw [← integral_const_mul]
  --> ⊢ ∫ (a : Space), bB n u * (bB n a * hk s (‖u - a‖ ^ 2)) = ∫ (v : Space), bB n u * bB n v * hk s (‖u - v‖ ^ 2)
  congr 1; ext v; /-> v : Space  ⊢ bB n u * (bB n v * hk s (‖u - v‖ ^ 2)) = bB n u * bB n v * hk s (‖u - v‖ ^ 2) -/ ring
end

section
open MeasureTheory Real Set

noncomputable def psiOf (up : ℕ) {N : ℕ} (φ : Fin N → Space → ℝ) (x : Fin N → Space) : ℝ :=
  (√(ZZ up N:ℝ))⁻¹ * slater (rowS up φ) x

lemma cN_sq (up N : ℕ) : ((√(ZZ up N:ℝ))⁻¹)^2 * (ZZ up N:ℝ) = 1 := by
  have h0 : (0:ℝ) < ZZ up N := ZZ_pos up N
  rw [inv_pow, sq_sqrt h0.le]; /-> ⊢ (ZZ up N)⁻¹ * ZZ up N = 1 -/ field_simp

lemma state_of_orb {up N : ℕ} {φ : Fin N → Space → ℝ} (h : Orb up φ) : IsState N up (psiOf up φ) := by
  refine ⟨contDiff_const.mul (slater_smooth h), (slater_supp h).mul_left, ?_, ?_⟩
  --> ⊢ ∀ (i j : Fin N), i ≠ j → (↑i < up ↔ ↑j < up) → ∀ (x : Fin N → Space), psiOf up φ (x ∘ ⇑(Equiv.swap i j)) = -psiOf up φ x
  · intro i j hij hs x
    --> i j : Fin N;  hij : i ≠ j;  hs : ↑i < up ↔ ↑j < up;  x : Fin N → Space
    unfold psiOf
    --> ⊢ (√(ZZ up N))⁻¹ * slater (rowS up φ) (x ∘ ⇑(Equiv.swap i j)) = -((√(ZZ up N))⁻¹ * slater (rowS up φ) x)
    rw [slater_anti up φ i j hij hs]; /-> ⊢ (√(ZZ up N))⁻¹ * -slater (rowS up φ) x = -((√(ZZ up N))⁻¹ * slater (rowS up φ) x) -/ ring
  --> ⊢ ∫ (x : Fin N → Space), psiOf up φ x ^ 2 = 1
  · unfold psiOf
    --> ⊢ ∫ (x : Fin N → Space), ((√(ZZ up N))⁻¹ * slater (rowS up φ) x) ^ 2 = 1
    simp_rw [mul_pow]
    --> ⊢ ∫ (x : Fin N → Space), (√(ZZ up N))⁻¹ ^ 2 * slater (rowS up φ) x ^ 2 = 1
    rw [integral_const_mul, norm_slater h, cN_sq]

lemma energy_of_orb {up N : ℕ} {φ : Fin N → Space → ℝ} (h : Orb up φ) (n : ℕ) :
    energy (coulomb n) (psiOf up φ) = 1/2 * (∑ j, ∑ k, ∫ y, fderiv ℝ (φ j) y (EuclideanSpace.single k 1) ^ 2)
      + 4*π * ∫ s in Ioi 0, (P1 up φ s - W2 φ n s + W3 n s / 2) := by
  unfold energy kinetic
  --> ⊢ (1 / 2 * ∫ (x : Fin N → Space), ∑ i, ∑ k, (fderiv ℝ (psiOf up φ) x) (Pi.single i (EuclideanSpace.single k 1)) ^ 2) + ∫ (x : Fin N → Space), coulomb n x * psiOf up φ x ^ 2 = …
  have hd : ∀ x, fderiv ℝ (psiOf up φ) x = (√(ZZ up N:ℝ))⁻¹ • fderiv ℝ (slater (rowS up φ)) x := fun x =>
    fderiv_const_mul (((slater_smooth h).differentiable (by simp)) x) _
  have e1 : ∀ x, ∑ i, ∑ k, fderiv ℝ (psiOf up φ) x (Pi.single i (EuclideanSpace.single k 1)) ^ 2 =
      ((√(ZZ up N:ℝ))⁻¹)^2 * ∑ i, ∑ k, fderiv ℝ (slater (rowS up φ)) x (Pi.single i (EuclideanSpace.single k 1)) ^ 2 := by
    intro x
    --> x : Fin N → Space
    rw [Finset.mul_sum]
    --> ⊢ … = ∑ i, (√(ZZ up N))⁻¹ ^ 2 * …
    refine Finset.sum_congr rfl fun i _ => ?_
    --> i : Fin N;  x✝ : i ∈ Finset.univ
    --> ⊢ ∑ k, (fderiv ℝ (psiOf up φ) x) (Pi.single i (EuclideanSpace.single k 1)) ^ 2 = (√(ZZ up N))⁻¹ ^ 2 * ∑ k, (fderiv ℝ (slater (rowS up φ)) x) (Pi.single i (EuclideanSpace.single k 1)) ^ 2
    rw [Finset.mul_sum]
    --> ⊢ … = ∑ i_1, (√(ZZ up N))⁻¹ ^ 2 * (fderiv ℝ (slater (rowS up φ)) x) (Pi.single i (EuclideanSpace.single i_1 1)) ^ 2
    refine Finset.sum_congr rfl fun k _ => ?_
    --> k : Fin 3;  x✝ : k ∈ Finset.univ
    --> ⊢ … = (√(ZZ up N))⁻¹ ^ 2 * (fderiv ℝ (slater (rowS up φ)) x) (Pi.single i (EuclideanSpace.single k 1)) ^ 2
    rw [hd, smul_apply, smul_eq_mul, mul_pow]
  have e2 : ∀ x, coulomb n x * psiOf up φ x ^ 2 = ((√(ZZ up N:ℝ))⁻¹)^2 * (coulomb n x * slater (rowS up φ) x ^ 2) := by
    intro x; unfold psiOf; /-> x : Fin N → Space  ⊢ coulomb n x * ((√(ZZ up N))⁻¹ * slater (rowS up φ) x) ^ 2 = … -/ ring
  simp_rw [e1, e2]
  --> ⊢ (1 / 2 * ∫ (x : Fin N → Space), (√(ZZ up N))⁻¹ ^ 2 * ∑ i, ∑ k, (fderiv ℝ (slater (rowS up φ)) x) … ^ 2) + ∫ (x : Fin N → Space), (√(ZZ up N))⁻¹ ^ 2 * (coulomb n x * slater (rowS up φ) x ^ 2) = …
  rw [integral_const_mul, integral_const_mul, kin_slater h, pot_total h n]
  --> ⊢ 1 / 2 * ((√(ZZ up N))⁻¹ ^ 2 * (ZZ up N * …)) + (√(ZZ up N))⁻¹ ^ 2 * (ZZ up N * (4 * π * …)) = (1 / 2 * ∑ j, ∑ k, ∫ (y : Space), (fderiv ℝ (φ j) y) (EuclideanSpace.single k 1) ^ 2) + 4 * π * ∫ (s : ℝ) in Ioi 0, P1 up φ s - W2 φ n s + W3 n s / 2
  have := cN_sq up N
  --> this : (√(ZZ up N))⁻¹ ^ 2 * ZZ up N = 1
  linear_combination (1/2 * (∑ j, ∑ k, ∫ y, fderiv ℝ (φ j) y (EuclideanSpace.single k 1) ^ 2)
      + 4*π * ∫ s in Ioi 0, (P1 up φ s - W2 φ n s + W3 n s / 2)) * this

lemma pot_bound {up N : ℕ} {φ : Fin N → Space → ℝ} (h : Orb up φ) (n : ℕ) (m0 : ℝ)
    (hsup : ∀ y, |dens φ y - bB n y| ≤ ((6.448:ℝ)^3)⁻¹)
    (hm : ∫ y, |dens φ y - bB n y| ≤ m0) (S : ℝ) (hS : 0 < S) :
    ∫ s in Ioi 0, (P1 up φ s - W2 φ n s + W3 n s / 2) ≤
      (((6.448:ℝ)^3)⁻¹ * m0 / 2) * S + 2 * (((4*π)^(3/2:ℝ))⁻¹ * (m0 * m0) / 2) * S^(-1/2:ℝ) := by
  have hb : Integrable (bB n) := (tens_integrable _ fun _ => ind_integrable _ _).const_mul _
  have hν : Integrable (fun y => dens φ y - bB n y) := h.dens_int.sub hb
  have hm0 : 0 ≤ ∫ y, |dens φ y - bB n y| := integral_nonneg fun _ => abs_nonneg _
  have c1 : IntegrableOn (W3 n) (Ioi 0) := (self_rep n).1
  have hf : IntegrableOn (fun s => P1 up φ s - W2 φ n s + W3 n s / 2) (Ioi 0) :=
    ((pair_total h).2.1.sub (bg_total h n).2.1).add (c1.div_const 2)
  have hle : ∀ s, 0 < s → P1 up φ s - W2 φ n s + W3 n s / 2 ≤
      Bf (fun y => |dens φ y - bB n y|) (fun y => |dens φ y - bB n y|) s / 2 := by
    intro s hs
    --> s : ℝ;  hs : 0 < s
    have h3 : 0 ≤ ∑ j, ∑ l, sS up j l * ∫ u, ∫ v, (φ j u * φ l u) * (φ j v * φ l v) * hk s (‖u - v‖^2) :=
      Finset.sum_nonneg fun j _ => Finset.sum_nonneg fun l _ => mul_nonneg (sS_nonneg up j l) (X_nonneg _ (h.int2 j l) s hs)
    have h4 := Bf_quad (dens φ) (bB n) h.dens_int hb s hs
    --> h4 : Bf (dens φ) (dens φ) s - 2 * Bf (bB n) (dens φ) s + Bf (bB n) (bB n) s = Bf (fun y => dens φ y - bB n y) (fun y => dens φ y - bB n y) s
    have h5 := Bf_abs _ hν s hs
    --> h5 : Bf (fun y => dens φ y - bB n y) (fun y => dens φ y - bB n y) s ≤ Bf (fun y => |dens φ y - bB n y|) (fun y => |dens φ y - bB n y|) s
    rw [W2_eq, W3_eq]
    --> ⊢ P1 up φ s - Bf (bB n) (dens φ) s + Bf (bB n) (bB n) s / 2 ≤ …
    have h6 : P1 up φ s ≤ Bf (dens φ) (dens φ) s / 2 := by unfold P1 Bf; /-> ⊢ ((∫ (u : Space) (v : Space), dens φ u * dens φ v * hk s (‖u - v‖ ^ 2)) - ∑ j, ∑ l, sS up j l * ∫ (u : Space) (v : Space), φ j u * φ l u * (φ j v * φ l v) * hk s (‖u - v‖ ^ 2)) / 2 ≤ (∫ (u : Space) (v : Space), dens φ u * dens φ v * hk s (‖u - v‖ ^ 2)) / 2 -/ linarith
    linarith
  refine lemDom' _ hf _ _ (fun s hs => (hle s hs).trans ?_) (fun s hs => (hle s hs).trans ?_) S hS
  --> s : ℝ;  hs : 0 < s
  --> ⊢ Bf (fun y => |dens φ y - bB n y|) (fun y => |dens φ y - bB n y|) s / 2 ≤ (6.448 ^ 3)⁻¹ * m0 / 2
  · have := Wb1 _ _ (fun y => abs_nonneg (dens φ y - bB n y)) (fun y => abs_nonneg (dens φ y - bB n y)) hν.abs _ hsup s hs
    --> this : ∫ (u : Space) (v : Space), |dens φ u - bB n u| * |dens φ v - bB n v| * hk s (‖u - v‖ ^ 2) ≤ (6.448 ^ 3)⁻¹ * ∫ (u : Space), |dens φ u - bB n u|
    unfold Bf
    --> ⊢ (∫ (u : Space) (v : Space), (fun y => |dens φ y - bB n y|) u * (fun y => |dens φ y - bB n y|) v * hk s (‖u - v‖ ^ 2)) / 2 ≤ (6.448 ^ 3)⁻¹ * m0 / 2
    have h7 : ((6.448:ℝ)^3)⁻¹ * ∫ y, |dens φ y - bB n y| ≤ ((6.448:ℝ)^3)⁻¹ * m0 :=
      mul_le_mul_of_nonneg_left hm (by positivity)
    linarith
  --> s : ℝ;  hs : 0 < s
  --> ⊢ Bf (fun y => |dens φ y - bB n y|) (fun y => |dens φ y - bB n y|) s / 2 ≤ ((4 * π) ^ (3 / 2))⁻¹ * (m0 * m0) / 2 * s ^ (-3 / 2)
  · have := Wb2 _ _ (fun y => abs_nonneg (dens φ y - bB n y)) (fun y => abs_nonneg (dens φ y - bB n y)) hν.abs hν.abs s hs
    --> this : ∫ (u : Space) (v : Space), |dens φ u - bB n u| * |dens φ v - bB n v| * hk s (‖u - v‖ ^ 2) ≤ ((4 * π) ^ (3 / 2))⁻¹ * ((∫ (u : Space), |dens φ u - bB n u|) * ∫ (v : Space), |dens φ v - bB n v|) * s ^ (-3 / 2)
    unfold Bf
    --> ⊢ (∫ (u : Space) (v : Space), (fun y => |dens φ y - bB n y|) u * (fun y => |dens φ y - bB n y|) v * hk s (‖u - v‖ ^ 2)) / 2 ≤ …
    have h8 : (∫ y, |dens φ y - bB n y|) * (∫ y, |dens φ y - bB n y|) ≤ m0 * m0 :=
      mul_le_mul hm hm hm0 (hm0.trans hm)
    have h9 : 0 ≤ ((4*π)^(3/2:ℝ))⁻¹ := by positivity
    have h10 : 0 ≤ s^(-3/2:ℝ) := by positivity
    have h11 : ((4*π)^(3/2:ℝ))⁻¹ * ((∫ y, |dens φ y - bB n y|) * (∫ y, |dens φ y - bB n y|)) * s^(-3/2:ℝ) ≤
        ((4*π)^(3/2:ℝ))⁻¹ * (m0 * m0) * s^(-3/2:ℝ) :=
      mul_le_mul_of_nonneg_right (mul_le_mul_of_nonneg_left h8 h9) h10
    linarith
end

section
open MeasureTheory Real Set

noncomputable def g1 (s d : ℝ) : ℝ := (√(4*π*s))⁻¹ * exp (-d^2/(4*s))

lemma g1_nonneg (s d : ℝ) : 0 ≤ g1 s d := by unfold g1; /-> ⊢ 0 ≤ (√(4 * π * s))⁻¹ * rexp (-d ^ 2 / (4 * s)) -/ positivity

lemma hk_fact (s : ℝ) (hs : 0 < s) (u v : Space) : hk s (‖u - v‖^2) = ∏ a : Fin 3, g1 s (u a - v a) := by
  unfold hk g1
  --> ⊢ ((4 * π * s) ^ (3 / 2))⁻¹ * rexp (-‖u - v‖ ^ 2 / (4 * s)) = ∏ a, (√(4 * π * s))⁻¹ * rexp (-(u.ofLp a - v.ofLp a) ^ 2 / (4 * s))
  rw [EuclideanSpace.real_norm_sq_eq, Fin.sum_univ_three, Fin.prod_univ_three]
  --> ⊢ ((4 * π * s) ^ (3 / 2))⁻¹ * rexp (-((u - v).ofLp 0 ^ 2 + (u - v).ofLp 1 ^ 2 + (u - v).ofLp 2 ^ 2) / (4 * s)) = (√(4 * π * s))⁻¹ * rexp (-(u.ofLp 0 - v.ofLp 0) ^ 2 / (4 * s)) * ((√(4 * π * s))⁻¹ * rexp (-(u.ofLp 1 - v.ofLp 1) ^ 2 / (4 * s))) * ((√(4 * π * s))⁻¹ * rexp (-(u.ofLp 2 - v.ofLp 2) ^ 2 / (4 * s)))
  have h1 : (4*π*s)^(3/2:ℝ) = √(4*π*s) * √(4*π*s) * √(4*π*s) := by
    rw [sqrt_eq_rpow, ← rpow_add (by positivity), ← rpow_add (by positivity)]; /-> ⊢ (4 * π * s) ^ (3 / 2) = (4 * π * s) ^ (1 / 2 + 1 / 2 + 1 / 2) -/ norm_num
  rw [h1]
  --> ⊢ (√(4 * π * s) * √(4 * π * s) * √(4 * π * s))⁻¹ * … = …
  have h2 : -(((u - v) 0)^2 + ((u - v) 1)^2 + ((u - v) 2)^2)/(4*s) =
      -(u 0 - v 0)^2/(4*s) + -(u 1 - v 1)^2/(4*s) + -(u 2 - v 2)^2/(4*s) := by
    simp only [PiLp.sub_apply]; /-> ⊢ -((u.ofLp 0 - v.ofLp 0) ^ 2 + (u.ofLp 1 - v.ofLp 1) ^ 2 + (u.ofLp 2 - v.ofLp 2) ^ 2) / (4 * s) = … -/ ring
  rw [h2, exp_add, exp_add, mul_inv, mul_inv]; /-> ⊢ (√(4 * π * s))⁻¹ * (√(4 * π * s))⁻¹ * (√(4 * π * s))⁻¹ * (… * … * …) = (√(4 * π * s))⁻¹ * rexp (-(u.ofLp 0 - v.ofLp 0) ^ 2 / (4 * s)) * ((√(4 * π * s))⁻¹ * rexp (-(u.ofLp 1 - v.ofLp 1) ^ 2 / (4 * s))) * ((√(4 * π * s))⁻¹ * rexp (-(u.ofLp 2 - v.ofLp 2) ^ 2 / (4 * s))) -/ ring

/-- 1D double integral -/
noncomputable def y1 (f : ℝ → ℝ) (s : ℝ) : ℝ := ∫ t, f t * ∫ t', f t' * g1 s (6.448 * (t - t'))

lemma X_tens (f : Fin 3 → ℝ → ℝ) (s : ℝ) (hs : 0 < s) :
    ∫ u, ∫ v, (((6.448:ℝ)^3)⁻¹ * tens f u) * (((6.448:ℝ)^3)⁻¹ * tens f v) * hk s (‖u - v‖^2) = ∏ a, y1 (f a) s := by
  have inner : ∀ u : Space, ∫ v, (((6.448:ℝ)^3)⁻¹ * tens f u) * (((6.448:ℝ)^3)⁻¹ * tens f v) * hk s (‖u - v‖^2) =
      ((6.448:ℝ)^3)⁻¹ * tens (fun a t => f a t * ∫ t', f a t' * g1 s (6.448 * (t - t'))) u := by
    intro u
    --> u : Space
    have e : ∀ v, (((6.448:ℝ)^3)⁻¹ * tens f u) * (((6.448:ℝ)^3)⁻¹ * tens f v) * hk s (‖u - v‖^2) =
        (((6.448:ℝ)^3)⁻¹ * tens f u * ((6.448:ℝ)^3)⁻¹) * tens (fun a t' => f a t' * g1 s (6.448 * (u a / 6.448 - t'))) v := by
      intro v
      --> v : Space
      rw [hk_fact s hs]
      --> ⊢ … * ∏ a, g1 s (u.ofLp a - v.ofLp a) = …
      unfold tens
      --> ⊢ ((6.448 ^ 3)⁻¹ * ∏ a, f a (u.ofLp a / 6.448)) * ((6.448 ^ 3)⁻¹ * ∏ a, f a (v.ofLp a / 6.448)) * ∏ a, g1 s (u.ofLp a - v.ofLp a) = ((6.448 ^ 3)⁻¹ * ∏ a, f a (u.ofLp a / 6.448)) * (6.448 ^ 3)⁻¹ * ∏ a, … a (v.ofLp a / 6.448)
      rw [Finset.prod_mul_distrib]
      --> ⊢ … = … * ((∏ x, f x (v.ofLp x / 6.448)) * ∏ x, g1 s (6.448 * (u.ofLp x / 6.448 - v.ofLp x / 6.448)))
      have : ∀ a : Fin 3, g1 s (6.448 * (u a / 6.448 - v a / 6.448)) = g1 s (u a - v a) := by
        intro a; congr 1; /-> a : Fin 3  ⊢ 6.448 * (u.ofLp a / 6.448 - v.ofLp a / 6.448) = u.ofLp a - v.ofLp a -/ field_simp
      simp_rw [this]; /-> ⊢ ((6.448 ^ 3)⁻¹ * ∏ x, f x (u.ofLp x / 6.448)) * ((6.448 ^ 3)⁻¹ * ∏ x, f x (v.ofLp x / 6.448)) * ∏ x, g1 s (u.ofLp x - v.ofLp x) = ((6.448 ^ 3)⁻¹ * ∏ x, f x (u.ofLp x / 6.448)) * (6.448 ^ 3)⁻¹ * ((∏ x, f x (v.ofLp x / 6.448)) * ∏ x, g1 s (u.ofLp x - v.ofLp x)) -/ ring
    simp_rw [e]
    --> ⊢ ∫ (v : Space), (6.448 ^ 3)⁻¹ * tens f u * (6.448 ^ 3)⁻¹ * tens (fun a t' => f a t' * g1 s (6.448 * (u.ofLp a / 6.448 - t'))) v = …
    rw [integral_const_mul, tens_int]
    --> ⊢ … * (6.448 ^ 3 * ∏ a, ∫ (t : ℝ), f a t * g1 s (6.448 * (u.ofLp a / 6.448 - t))) = …
    unfold tens
    --> ⊢ ((6.448 ^ 3)⁻¹ * ∏ a, f a (u.ofLp a / 6.448)) * (6.448 ^ 3)⁻¹ * … = (6.448 ^ 3)⁻¹ * ∏ a, … a (u.ofLp a / 6.448)
    rw [Finset.prod_mul_distrib]
    --> ⊢ … = (6.448 ^ 3)⁻¹ * ((∏ x, f x (u.ofLp x / 6.448)) * ∏ x, ∫ (t' : ℝ), f x t' * g1 s (6.448 * (u.ofLp x / 6.448 - t')))
    field_simp
  simp_rw [inner]
  --> ⊢ ∫ (u : Space), (6.448 ^ 3)⁻¹ * tens (fun a t => f a t * ∫ (t' : ℝ), f a t' * g1 s (6.448 * (t - t'))) u = ∏ a, y1 (f a) s
  rw [integral_const_mul, tens_int]
  --> ⊢ (6.448 ^ 3)⁻¹ * (6.448 ^ 3 * ∏ a, ∫ (t : ℝ), …) = ∏ a, y1 (f a) s
  unfold y1
  --> ⊢ … = ∏ a, ∫ (t : ℝ), f a t * ∫ (t' : ℝ), f a t' * g1 s (6.448 * (t - t'))
  field_simp

lemma sum_pi_prod2 {ι : Fin 3 → Type*} [∀ a, Fintype (ι a)] [∀ a, DecidableEq (ι a)] (g : (a : Fin 3) → ι a → ι a → ℝ) :
    ∑ κ : (a : Fin 3) → ι a, ∑ κ' : (a : Fin 3) → ι a, ∏ a, g a (κ a) (κ' a) = ∏ a, ∑ i, ∑ i', g a i i' := by
  have : ∀ κ : (a : Fin 3) → ι a, ∑ κ' : (a : Fin 3) → ι a, ∏ a, g a (κ a) (κ' a) = ∏ a, ∑ i', g a (κ a) i' :=
    fun κ => sum_pi_prod (fun a i' => g a (κ a) i')
  simp_rw [this]
  --> ⊢ ∑ x, ∏ a, ∑ i', g a (x a) i' = ∏ a, ∑ i, ∑ i', g a i i'
  rw [sum_pi_prod (fun a i => ∑ i', g a i i')]

lemma X_orb3 (Λ δ : ℝ) (Jv : Fin 3 → ℕ) (s : ℝ) (hs : 0 < s) :
    ∑ κ, ∑ κ', ∫ u, ∫ v, (orb3 Λ δ Jv κ u * orb3 Λ δ Jv κ' u) * (orb3 Λ δ Jv κ v * orb3 Λ δ Jv κ' v) * hk s (‖u - v‖^2) =
      ∏ a, ∑ i, ∑ i', y1 (fun t => u1 Λ δ (Jv a) i t * u1 Λ δ (Jv a) i' t) s := by
  rw [← sum_pi_prod2 (fun a i i' => y1 (fun t => u1 Λ δ (Jv a) i t * u1 Λ δ (Jv a) i' t) s)]
  --> ⊢ … = ∑ κ, ∑ κ', ∏ a, y1 (fun t => u1 Λ δ (Jv a) (κ a) t * u1 Λ δ (Jv a) (κ' a) t) s
  refine Finset.sum_congr rfl fun κ _ => Finset.sum_congr rfl fun κ' _ => ?_
  --> κ : (a : Fin 3) → Fin (Jv a) × Bool;  x✝¹ : κ ∈ Finset.univ;  κ' : (a : Fin 3) → Fin (Jv a) × Bool
  --> x✝ : κ' ∈ Finset.univ
  --> ⊢ ∫ (u : Space) (v : Space), orb3 Λ δ Jv κ u * orb3 Λ δ Jv κ' u * (orb3 Λ δ Jv κ v * orb3 Λ δ Jv κ' v) * hk s (‖u - v‖ ^ 2) = ∏ a, y1 (fun t => u1 Λ δ (Jv a) (κ a) t * u1 Λ δ (Jv a) (κ' a) t) s
  rw [← X_tens (fun a t => u1 Λ δ (Jv a) (κ a) t * u1 Λ δ (Jv a) (κ' a) t) s hs]
  --> ⊢ … = ∫ (u : Space) (v : Space), (6.448 ^ 3)⁻¹ * tens (fun a t => …) u * ((6.448 ^ 3)⁻¹ * tens (fun a t => u1 Λ δ (Jv a) (κ a) t * u1 Λ δ (Jv a) (κ' a) t) v) * hk s (‖u - v‖ ^ 2)
  have e : ∀ u, orb3 Λ δ Jv κ u * orb3 Λ δ Jv κ' u = ((6.448:ℝ)^3)⁻¹ * tens (fun a t => u1 Λ δ (Jv a) (κ a) t * u1 Λ δ (Jv a) (κ' a) t) u := by
    intro u
    --> u : Space
    rw [← tens_mul]; unfold orb3
    --> ⊢ (√(6.448 ^ 3))⁻¹ * tens (fun a => u1 Λ δ (Jv a) (κ a)) u * ((√(6.448 ^ 3))⁻¹ * tens (fun a => u1 Λ δ (Jv a) (κ' a)) u) = (6.448 ^ 3)⁻¹ * (tens (fun a => u1 Λ δ (Jv a) (κ a)) u * tens (fun a => u1 Λ δ (Jv a) (κ' a)) u)
    have := c3sq
    --> this : (√(6.448 ^ 3))⁻¹ * (√(6.448 ^ 3))⁻¹ * 6.448 ^ 3 = 1
    have h3 : (√((6.448:ℝ)^3))⁻¹ * (√((6.448:ℝ)^3))⁻¹ = ((6.448:ℝ)^3)⁻¹ := by
      field_simp at this ⊢; /-> this : 6.448 ^ 3 = √(6.448 ^ 3) ^ 2  ⊢ 6.448 ^ 3 = √(6.448 ^ 3) ^ 2 -/ linarith
    rw [← h3]; /-> ⊢ … = (√(6.448 ^ 3))⁻¹ * (√(6.448 ^ 3))⁻¹ * … -/ ring
  simp_rw [e]
end

section
open MeasureTheory Real Set

noncomputable def Dk (Λ : ℝ) (J : ℕ) (d : ℝ) : ℝ := (2/Λ) * ∑ j : Fin J, cos ((2*((j:ℕ):ℝ)+1)*(π/Λ)*d)

lemma g1_cont (s : ℝ) : Continuous (g1 s) := by unfold g1; /-> ⊢ Continuous fun d => (√(4 * π * s))⁻¹ * rexp (-d ^ 2 / (4 * s)) -/ fun_prop
lemma g1_le (s d : ℝ) (hs : 0 < s) : g1 s d ≤ (√(4*π*s))⁻¹ := by
  unfold g1
  --> ⊢ (√(4 * π * s))⁻¹ * rexp (-d ^ 2 / (4 * s)) ≤ (√(4 * π * s))⁻¹
  have : exp (-d^2/(4*s)) ≤ 1 := by
    apply exp_le_one_iff.mpr
    --> ⊢ -d ^ 2 / (4 * s) ≤ 0
    have : 0 ≤ d^2/(4*s) := by positivity
    rw [neg_div]; /-> ⊢ -(d ^ 2 / (4 * s)) ≤ 0 -/ linarith
  have h2 : 0 ≤ (√(4*π*s))⁻¹ := by positivity
  nlinarith

lemma y1_int (f : ℝ → ℝ) (hf : Integrable f) (s : ℝ) (hs : 0 < s) :
    Integrable (fun p : ℝ × ℝ => f p.1 * f p.2 * g1 s (6.448 * (p.1 - p.2))) (volume.prod volume) := by
  refine (hf.mul_prod hf).mul_bdd (c := (√(4*π*s))⁻¹) ?_ (Filter.Eventually.of_forall fun p => ?_)
  --> ⊢ AEStronglyMeasurable (fun p => g1 s (6.448 * (p.1 - p.2))) (volume.prod volume)
  · have : Continuous (fun p : ℝ × ℝ => g1 s (6.448 * (p.1 - p.2))) := (g1_cont s).comp (by fun_prop)
    exact this.aestronglyMeasurable
  --> p : ℝ × ℝ  ⊢ ‖g1 s (6.448 * (p.1 - p.2))‖ ≤ (√(4 * π * s))⁻¹
  · rw [Real.norm_eq_abs, abs_of_nonneg (g1_nonneg _ _)]; /-> ⊢ g1 s (6.448 * (p.1 - p.2)) ≤ (√(4 * π * s))⁻¹ -/ exact g1_le _ _ hs

lemma y1_prod (f : ℝ → ℝ) (hf : Integrable f) (s : ℝ) (hs : 0 < s) :
    y1 f s = ∫ p : ℝ × ℝ, f p.1 * f p.2 * g1 s (6.448 * (p.1 - p.2)) ∂(volume.prod volume) := by
  rw [integral_prod _ (y1_int f hf s hs)]
  --> ⊢ y1 f s = ∫ (x : ℝ) (y : ℝ), f (x, y).1 * f (x, y).2 * g1 s (6.448 * ((x, y).1 - (x, y).2))
  unfold y1
  --> ⊢ ∫ (t : ℝ), f t * ∫ (t' : ℝ), f t' * g1 s (6.448 * (t - t')) = …
  congr 1; ext t
  --> t : ℝ  ⊢ … = ∫ (y : ℝ), f (t, y).1 * f (t, y).2 * g1 s (6.448 * ((t, y).1 - (t, y).2))
  rw [← integral_const_mul]
  --> ⊢ ∫ (a : ℝ), f t * (f a * g1 s (6.448 * (t - a))) = …
  congr 1; ext t'; /-> t' : ℝ  ⊢ f t * (f t' * g1 s (6.448 * (t - t'))) = f (t, t').1 * f (t, t').2 * g1 s (6.448 * ((t, t').1 - (t, t').2)) -/ ring

lemma u1_kernel (Λ : ℝ) (hL : 0 < Λ) (J : ℕ) (δ t t' : ℝ) :
    ∑ i, u1 Λ δ J i t * u1 Λ δ J i t' = chi Λ δ t * chi Λ δ t' * Dk Λ J (t - t') := by
  have hsq : √(2/Λ) * √(2/Λ) = 2/Λ := mul_self_sqrt (by positivity)
  rw [Fintype.sum_prod_type]
  --> ⊢ ∑ x, ∑ y, u1 Λ δ J (x, y) t * u1 Λ δ J (x, y) t' = chi Λ δ t * chi Λ δ t' * Dk Λ J (t - t')
  simp only [Fintype.sum_bool, u1, e1, if_true, if_false, Bool.false_eq_true]
  --> ⊢ ∑ x, (chi Λ δ t * (√(2 / Λ) * cos ((2 * ↑↑x + 1) * (π / Λ) * t)) * (chi Λ δ t' * (√(2 / Λ) * cos ((2 * ↑↑x + 1) * (π / Λ) * t'))) + chi Λ δ t * (√(2 / Λ) * sin ((2 * ↑↑x + 1) * (π / Λ) * t)) * (chi Λ δ t' * (√(2 / Λ) * sin ((2 * ↑↑x + 1) * (π / Λ) * t')))) = …
  unfold Dk
  --> ⊢ … = chi Λ δ t * chi Λ δ t' * (2 / Λ * ∑ j, cos ((2 * ↑↑j + 1) * (π / Λ) * (t - t')))
  rw [Finset.mul_sum, Finset.mul_sum]
  --> ⊢ … = ∑ i, chi Λ δ t * chi Λ δ t' * (2 / Λ * cos ((2 * ↑↑i + 1) * (π / Λ) * (t - t')))
  refine Finset.sum_congr rfl fun j _ => ?_
  --> j : Fin J;  x✝ : j ∈ Finset.univ
  --> ⊢ chi Λ δ t * (√(2 / Λ) * cos ((2 * ↑↑j + 1) * (π / Λ) * t)) * (chi Λ δ t' * (√(2 / Λ) * cos ((2 * ↑↑j + 1) * (π / Λ) * t'))) + chi Λ δ t * (√(2 / Λ) * sin ((2 * ↑↑j + 1) * (π / Λ) * t)) * (chi Λ δ t' * (√(2 / Λ) * sin ((2 * ↑↑j + 1) * (π / Λ) * t'))) = chi Λ δ t * chi Λ δ t' * (2 / Λ * cos ((2 * ↑↑j + 1) * (π / Λ) * (t - t')))
  rw [mul_sub, cos_sub]
  --> ⊢ … = chi Λ δ t * chi Λ δ t' * (2 / Λ * (cos ((2 * ↑↑j + 1) * (π / Λ) * t) * cos ((2 * ↑↑j + 1) * (π / Λ) * t') + sin ((2 * ↑↑j + 1) * (π / Λ) * t) * sin ((2 * ↑↑j + 1) * (π / Λ) * t')))
  linear_combination (chi Λ δ t * chi Λ δ t' * (cos ((2*((j:ℕ):ℝ)+1)*(π/Λ)*t) * cos ((2*((j:ℕ):ℝ)+1)*(π/Λ)*t') +
    sin ((2*((j:ℕ):ℝ)+1)*(π/Λ)*t) * sin ((2*((j:ℕ):ℝ)+1)*(π/Λ)*t'))) * hsq

lemma u1u1_int (Λ δ : ℝ) (J : ℕ) (hδ : 0 < δ) (i i' : Fin J × Bool) : Integrable (fun t => u1 Λ δ J i t * u1 Λ δ J i' t) :=
  ((u1_smooth Λ δ J i).continuous.mul (u1_smooth Λ δ J i').continuous).integrable_of_hasCompactSupport
    (u1_supp Λ δ J hδ i).mul_right

lemma Y_eq (Λ : ℝ) (hL : 0 < Λ) (J : ℕ) (δ : ℝ) (hδ : 0 < δ) (s : ℝ) (hs : 0 < s) :
    ∑ i, ∑ i', y1 (fun t => u1 Λ δ J i t * u1 Λ δ J i' t) s =
      ∫ p : ℝ × ℝ, (chi Λ δ p.1 ^ 2 * chi Λ δ p.2 ^ 2) * (Dk Λ J (p.1 - p.2) ^ 2 * g1 s (6.448 * (p.1 - p.2)))
        ∂(volume.prod volume) := by
  simp_rw [y1_prod _ (u1u1_int Λ δ J hδ _ _) s hs]
  --> ⊢ ∑ x, ∑ x_1, ∫ (p : ℝ × ℝ), u1 Λ δ J x p.1 * u1 Λ δ J x_1 p.1 * (u1 Λ δ J x p.2 * u1 Λ δ J x_1 p.2) * g1 s (6.448 * (p.1 - p.2)) ∂volume.prod volume = …
  have hI : ∀ i i', Integrable (fun p : ℝ × ℝ => u1 Λ δ J i p.1 * u1 Λ δ J i' p.1 * (u1 Λ δ J i p.2 * u1 Λ δ J i' p.2) *
      g1 s (6.448 * (p.1 - p.2))) (volume.prod volume) := fun i i' => y1_int _ (u1u1_int Λ δ J hδ i i') s hs
  rw [Finset.sum_congr rfl fun i _ => (integral_finsetSum _ fun i' _ => hI i i').symm,
    ← integral_finsetSum _ fun i _ => integrable_finsetSum _ fun i' _ => hI i i']
  --> ⊢ ∫ (a : ℝ × ℝ), ∑ i, ∑ i_1, u1 Λ δ J i a.1 * u1 Λ δ J i_1 a.1 * (u1 Λ δ J i a.2 * u1 Λ δ J i_1 a.2) * g1 s (6.448 * (a.1 - a.2)) ∂volume.prod volume = …
  congr 1; ext p
  --> p : ℝ × ℝ
  --> ⊢ ∑ i, ∑ i_1, u1 Λ δ J i p.1 * u1 Λ δ J i_1 p.1 * (u1 Λ δ J i p.2 * u1 Λ δ J i_1 p.2) * g1 s (6.448 * (p.1 - p.2)) = …
  have h1 := u1_kernel Λ hL J δ p.1 p.2
  --> h1 : ∑ i, u1 Λ δ J i p.1 * u1 Λ δ J i p.2 = chi Λ δ p.1 * chi Λ δ p.2 * Dk Λ J (p.1 - p.2)
  have h2 : ∑ i, ∑ i', u1 Λ δ J i p.1 * u1 Λ δ J i' p.1 * (u1 Λ δ J i p.2 * u1 Λ δ J i' p.2) * g1 s (6.448 * (p.1 - p.2)) =
      (∑ i, u1 Λ δ J i p.1 * u1 Λ δ J i p.2) * (∑ i, u1 Λ δ J i p.1 * u1 Λ δ J i p.2) * g1 s (6.448 * (p.1 - p.2)) := by
    rw [Finset.sum_mul_sum, Finset.sum_mul]
    --> ⊢ … = ∑ i, (∑ j, u1 Λ δ J i p.1 * u1 Λ δ J i p.2 * (u1 Λ δ J j p.1 * u1 Λ δ J j p.2)) * g1 s (6.448 * (p.1 - p.2))
    refine Finset.sum_congr rfl fun i _ => ?_
    --> i : Fin J × Bool;  x✝ : i ∈ Finset.univ
    --> ⊢ ∑ i', u1 Λ δ J i p.1 * u1 Λ δ J i' p.1 * (u1 Λ δ J i p.2 * u1 Λ δ J i' p.2) * g1 s (6.448 * (p.1 - p.2)) = (∑ j, u1 Λ δ J i p.1 * u1 Λ δ J i p.2 * (u1 Λ δ J j p.1 * u1 Λ δ J j p.2)) * g1 s (6.448 * (p.1 - p.2))
    rw [Finset.sum_mul]
    --> ⊢ … = ∑ i_1, u1 Λ δ J i p.1 * u1 Λ δ J i p.2 * (u1 Λ δ J i_1 p.1 * u1 Λ δ J i_1 p.2) * g1 s (6.448 * (p.1 - p.2))
    exact Finset.sum_congr rfl fun i' _ => by ring
  rw [h2, h1]; /-> ⊢ chi Λ δ p.1 * chi Λ δ p.2 * Dk Λ J (p.1 - p.2) * (chi Λ δ p.1 * chi Λ δ p.2 * Dk Λ J (p.1 - p.2)) * g1 s (6.448 * (p.1 - p.2)) = … -/ ring
end

section
open MeasureTheory Real Set

lemma Dk_cont (Λ : ℝ) (J : ℕ) : Continuous (Dk Λ J) := by unfold Dk; /-> ⊢ Continuous fun d => 2 / Λ * ∑ j, cos ((2 * ↑↑j + 1) * (π / Λ) * d) -/ fun_prop
lemma Dk_sq_le (Λ : ℝ) (hL : 0 < Λ) (J : ℕ) (hJ : 2*(J:ℝ) ≤ Λ) (d : ℝ) : Dk Λ J d ^ 2 ≤ 1 := by
  have h : |Dk Λ J d| ≤ 1 := by
    unfold Dk
    --> ⊢ |2 / Λ * ∑ j, cos ((2 * ↑↑j + 1) * (π / Λ) * d)| ≤ 1
    rw [abs_mul, abs_of_pos (by positivity)]
    --> ⊢ 2 / Λ * |∑ j, cos ((2 * ↑↑j + 1) * (π / Λ) * d)| ≤ 1
    have : |∑ j : Fin J, cos ((2*((j:ℕ):ℝ)+1)*(π/Λ)*d)| ≤ ∑ _j : Fin J, (1:ℝ) :=
      (Finset.abs_sum_le_sum_abs _ _).trans (Finset.sum_le_sum fun j _ => abs_cos_le_one _)
    simp at this
    --> this : |∑ j, cos ((2 * ↑↑j + 1) * (π / Λ) * d)| ≤ ↑J
    calc 2/Λ * _ ≤ 2/Λ * J := mul_le_mul_of_nonneg_left this (by positivity)
      _ ≤ 1 := by rw [div_mul_eq_mul_div, div_le_one hL]; /-> ⊢ 2 * ↑J ≤ Λ -/ exact hJ
  rw [← sq_abs]; /-> ⊢ |Dk Λ J d| ^ 2 ≤ 1 -/ exact pow_le_one₀ (abs_nonneg _) h

lemma g1L_eq (s d : ℝ) : g1 s (6.448 * d) = (√(4*π*s))⁻¹ * exp (-(6.448^2/(4*s)) * d^2) := by
  unfold g1; congr 2; /-> ⊢ -(6.448 * d) ^ 2 / (4 * s) = -(6.448 ^ 2 / (4 * s)) * d ^ 2 -/ ring

lemma g1L_int (s : ℝ) (hs : 0 < s) : Integrable (fun d => g1 s (6.448 * d)) ∧ ∫ d, g1 s (6.448 * d) = 1/6.448 := by
  simp_rw [g1L_eq]
  --> ⊢ Integrable (fun d => (√(4 * π * s))⁻¹ * rexp (-(6.448 ^ 2 / (4 * s)) * d ^ 2)) volume ∧ ∫ (d : ℝ), (√(4 * π * s))⁻¹ * rexp (-(6.448 ^ 2 / (4 * s)) * d ^ 2) = 1 / 6.448
  refine ⟨(integrable_exp_neg_mul_sq (by positivity)).const_mul _, ?_⟩
  --> ⊢ ∫ (d : ℝ), (√(4 * π * s))⁻¹ * rexp (-(6.448 ^ 2 / (4 * s)) * d ^ 2) = 1 / 6.448
  rw [integral_const_mul, integral_gaussian]
  --> ⊢ (√(4 * π * s))⁻¹ * √(π / (6.448 ^ 2 / (4 * s))) = 1 / 6.448
  rw [show π/(6.448^2/(4*s)) = (4*π*s)/6.448^2 by field_simp, sqrt_div (by positivity), sqrt_sq (by norm_num)]
  --> ⊢ (√(4 * π * s))⁻¹ * (√(4 * π * s) / 6.448) = 1 / 6.448
  have : 0 < √(4*π*s) := by positivity
  field_simp

noncomputable def Fd (Λ : ℝ) (J : ℕ) (s d : ℝ) : ℝ := Dk Λ J d ^ 2 * g1 s (6.448 * d)

lemma Fd_nonneg (Λ : ℝ) (J : ℕ) (s d : ℝ) : 0 ≤ Fd Λ J s d := mul_nonneg (by positivity) (g1_nonneg _ _)
lemma Fd_cont (Λ : ℝ) (J : ℕ) (s : ℝ) : Continuous (Fd Λ J s) :=
  ((Dk_cont Λ J).pow 2).mul ((g1_cont s).comp (by fun_prop))
lemma Fd_le (Λ : ℝ) (hL : 0 < Λ) (J : ℕ) (hJ : 2*(J:ℝ) ≤ Λ) (s d : ℝ) : Fd Λ J s d ≤ g1 s (6.448 * d) := by
  unfold Fd
  --> ⊢ Dk Λ J d ^ 2 * g1 s (6.448 * d) ≤ g1 s (6.448 * d)
  have := Dk_sq_le Λ hL J hJ d
  --> this : Dk Λ J d ^ 2 ≤ 1
  nlinarith [g1_nonneg s (6.448*d)]
lemma Fd_int (Λ : ℝ) (hL : 0 < Λ) (J : ℕ) (hJ : 2*(J:ℝ) ≤ Λ) (s : ℝ) (hs : 0 < s) : Integrable (Fd Λ J s) :=
  (g1L_int s hs).1.mono' (Fd_cont Λ J s).aestronglyMeasurable (Filter.Eventually.of_forall fun d => by
    --> ⊢ ‖Fd Λ J s d‖ ≤ g1 s (6.448 * d)
    rw [Real.norm_eq_abs, abs_of_nonneg (Fd_nonneg _ _ _ _)]; /-> ⊢ Fd Λ J s d ≤ g1 s (6.448 * d) -/ exact Fd_le Λ hL J hJ s d)

lemma window_lb (Λ : ℝ) (hL : 0 < Λ) (J : ℕ) (hJ : 2*(J:ℝ) ≤ Λ) (δ : ℝ) (hδ : 0 < δ) (s : ℝ) (hs : 0 < s) (ε c : ℝ) (hε : 0 < ε) (hc : 0 ≤ c)
    (hI : δ + c ≤ Λ - δ - c) :
    (Λ - 2*δ - 2*c) * ∫ d, (exp (-ε*d^2) - exp (-ε*c^2)) * Fd Λ J s d ≤
      ∫ p : ℝ × ℝ, (chi Λ δ p.1 ^ 2 * chi Λ δ p.2 ^ 2) * (Dk Λ J (p.1 - p.2) ^ 2 * g1 s (6.448 * (p.1 - p.2)))
        ∂(volume.prod volume) := by
  set G : ℝ → ℝ := fun d => (exp (-ε*d^2) - exp (-ε*c^2)) * Fd Λ J s d with hG
  --> ⊢ (Λ - 2 * δ - 2 * c) * integral volume G ≤ …
  have hGi : Integrable G := by
    refine (Fd_int Λ hL J hJ s hs).bdd_mul (c := 1 + 1) ?_ (Filter.Eventually.of_forall fun d => ?_)
    --> ⊢ AEStronglyMeasurable (fun d => rexp (-ε * d ^ 2) - rexp (-ε * c ^ 2)) volume
    · have : Continuous (fun d : ℝ => exp (-ε*d^2) - exp (-ε*c^2)) := by fun_prop
      exact this.aestronglyMeasurable
    --> d : ℝ  ⊢ ‖rexp (-ε * d ^ 2) - rexp (-ε * c ^ 2)‖ ≤ 1 + 1
    · rw [Real.norm_eq_abs]
      --> ⊢ |rexp (-ε * d ^ 2) - rexp (-ε * c ^ 2)| ≤ 1 + 1
      have h1 : exp (-ε*d^2) ≤ 1 := exp_le_one_iff.mpr (by nlinarith [sq_nonneg d])
      have h2 : exp (-ε*c^2) ≤ 1 := exp_le_one_iff.mpr (by nlinarith [sq_nonneg c])
      rw [abs_le]; /-> ⊢ -(1 + 1) ≤ rexp (-ε * d ^ 2) - rexp (-ε * c ^ 2) ∧ rexp (-ε * d ^ 2) - rexp (-ε * c ^ 2) ≤ 1 + 1 -/ constructor <;> linarith [exp_pos (-ε*d^2), exp_pos (-ε*c^2)]
  have hR : Integrable (fun p : ℝ × ℝ => ind (δ+c) (Λ-δ-c) p.2 * G (p.1 - p.2)) (volume.prod volume) := by
    have := (ind_integrable (δ+c) (Λ-δ-c)).convolution_integrand (ContinuousLinearMap.mul ℝ ℝ) hGi
    --> this : Integrable (fun p => ((ContinuousLinearMap.mul ℝ ℝ) (ind (δ + c) (Λ - δ - c) p.2)) (G (p.1 - p.2))) (volume.prod volume)
    simpa using this
  have ic2 : Integrable (fun x => chi Λ δ x ^ 2) := by
    simp_rw [pow_two]
    --> ⊢ Integrable (fun x => chi Λ δ x * chi Λ δ x) volume
    exact ((chi_smooth _ _).continuous.mul (chi_smooth _ _).continuous).integrable_of_hasCompactSupport
      (chi_supp _ _ hδ).mul_right
  have hL : Integrable (fun p : ℝ × ℝ => (chi Λ δ p.1 ^ 2 * chi Λ δ p.2 ^ 2) *
      (Dk Λ J (p.1 - p.2) ^ 2 * g1 s (6.448 * (p.1 - p.2)))) (volume.prod volume) := by
    refine (ic2.mul_prod ic2).mul_bdd (c := (√(4*π*s))⁻¹) ?_ (Filter.Eventually.of_forall fun p => ?_)
    --> ⊢ AEStronglyMeasurable (fun p => Dk Λ J (p.1 - p.2) ^ 2 * g1 s (6.448 * (p.1 - p.2))) (volume.prod volume)
    · exact ((Fd_cont Λ J s).comp (continuous_fst.sub continuous_snd)).aestronglyMeasurable
    --> p : ℝ × ℝ  ⊢ ‖Dk Λ J (p.1 - p.2) ^ 2 * g1 s (6.448 * (p.1 - p.2))‖ ≤ (√(4 * π * s))⁻¹
    · rw [Real.norm_eq_abs]
      --> ⊢ |Dk Λ J (p.1 - p.2) ^ 2 * g1 s (6.448 * (p.1 - p.2))| ≤ (√(4 * π * s))⁻¹
      change |Fd Λ J s (p.1 - p.2)| ≤ _
      --> ⊢ |Fd Λ J s (p.1 - p.2)| ≤ (√(4 * π * s))⁻¹
      rw [abs_of_nonneg (Fd_nonneg Λ J s _)]
      --> ⊢ Fd Λ J s (p.1 - p.2) ≤ (√(4 * π * s))⁻¹
      exact (Fd_le Λ hL J hJ s _).trans (g1_le _ _ hs)
  have hval : ∫ p : ℝ × ℝ, ind (δ+c) (Λ-δ-c) p.2 * G (p.1 - p.2) ∂(volume.prod volume) =
      (Λ - 2*δ - 2*c) * ∫ d, G d := by
    rw [integral_prod_symm _ hR]
    --> ⊢ ∫ (y : ℝ) (x : ℝ), ind (δ + c) (Λ - δ - c) (x, y).2 * G ((x, y).1 - (x, y).2) = …
    simp only
    --> ⊢ ∫ (y : ℝ) (x : ℝ), ind (δ + c) (Λ - δ - c) y * G (x - y) = (Λ - 2 * δ - 2 * c) * ∫ (d : ℝ), G d
    have : ∀ y : ℝ, ∫ x, ind (δ+c) (Λ-δ-c) y * G (x - y) = ind (δ+c) (Λ-δ-c) y * ∫ d, G d := by
      intro y; /-> y : ℝ -/ rw [integral_const_mul, integral_sub_right_eq_self G y]
    simp_rw [this]
    --> ⊢ ∫ (y : ℝ), ind (δ + c) (Λ - δ - c) y * ∫ (d : ℝ), G d = (Λ - 2 * δ - 2 * c) * ∫ (d : ℝ), G d
    rw [integral_mul_const, ind_int _ _ hI]; /-> ⊢ (Λ - δ - c - (δ + c)) * ∫ (d : ℝ), G d = (Λ - 2 * δ - 2 * c) * ∫ (d : ℝ), G d -/ ring
  rw [← hval]
  --> ⊢ ∫ (p : ℝ × ℝ), ind (δ + c) (Λ - δ - c) p.2 * G (p.1 - p.2) ∂volume.prod volume ≤ …
  refine integral_mono hR hL fun p => ?_
  --> p : ℝ × ℝ
  --> ⊢ ind (δ + c) (Λ - δ - c) p.2 * G (p.1 - p.2) ≤ chi Λ δ p.1 ^ 2 * chi Λ δ p.2 ^ 2 * (Dk Λ J (p.1 - p.2) ^ 2 * g1 s (6.448 * (p.1 - p.2)))
  simp only [hG]
  --> ⊢ ind (δ + c) (Λ - δ - c) p.2 * ((rexp (-ε * (p.1 - p.2) ^ 2) - rexp (-ε * c ^ 2)) * Fd Λ J s (p.1 - p.2)) ≤ …
  have hF := Fd_nonneg Λ J s (p.1 - p.2)
  --> hF : 0 ≤ Fd Λ J s (p.1 - p.2)
  have hχ : 0 ≤ chi Λ δ p.1 ^ 2 * chi Λ δ p.2 ^ 2 := by positivity
  change _ ≤ (chi Λ δ p.1 ^ 2 * chi Λ δ p.2 ^ 2) * Fd Λ J s (p.1 - p.2)
  --> ⊢ … ≤ chi Λ δ p.1 ^ 2 * chi Λ δ p.2 ^ 2 * Fd Λ J s (p.1 - p.2)
  rw [← mul_assoc]
  --> ⊢ ind (δ + c) (Λ - δ - c) p.2 * … * Fd Λ J s (p.1 - p.2) ≤ …
  refine mul_le_mul_of_nonneg_right ?_ hF
  --> ⊢ … ≤ chi Λ δ p.1 ^ 2 * chi Λ δ p.2 ^ 2
  by_cases h2 : p.2 ∈ Icc (δ+c) (Λ-δ-c)
  --> h2 : p.2 ∈ Icc (δ + c) (Λ - δ - c)
  · rw [ind_mem h2, one_mul]
    --> ⊢ rexp (-ε * (p.1 - p.2) ^ 2) - rexp (-ε * c ^ 2) ≤ chi Λ δ p.1 ^ 2 * chi Λ δ p.2 ^ 2
    by_cases h3 : |p.1 - p.2| ≤ c
    --> h3 : |p.1 - p.2| ≤ c
    · rw [abs_le] at h3
      --> h3 : -c ≤ p.1 - p.2 ∧ p.1 - p.2 ≤ c
      rw [chi_mid hδ (by linarith [h2.1, h3.1]) (by linarith [h2.2, h3.2]),
        chi_mid hδ (by linarith [h2.1]) (by linarith [h2.2])]
      --> ⊢ rexp (-ε * (p.1 - p.2) ^ 2) - rexp (-ε * c ^ 2) ≤ 1 ^ 2 * 1 ^ 2
      have h1 : exp (-ε*(p.1-p.2)^2) ≤ 1 := exp_le_one_iff.mpr (by nlinarith [sq_nonneg (p.1-p.2)])
      linarith [exp_pos (-ε*c^2)]
    --> h3 : ¬|p.1 - p.2| ≤ c
    · push Not at h3
      --> h3 : c < |p.1 - p.2|
      have : exp (-ε*(p.1-p.2)^2) ≤ exp (-ε*c^2) := by
        apply exp_le_exp.mpr
        --> ⊢ -ε * (p.1 - p.2) ^ 2 ≤ -ε * c ^ 2
        have : c^2 ≤ (p.1-p.2)^2 := by rw [← sq_abs (p.1-p.2)]; /-> ⊢ c ^ 2 ≤ |p.1 - p.2| ^ 2 -/ exact pow_le_pow_left₀ hc h3.le 2
        nlinarith
      linarith
  --> h2 : p.2 ∉ Icc (δ + c) (Λ - δ - c)
  · rw [ind_not h2, zero_mul]; /-> ⊢ 0 ≤ chi Λ δ p.1 ^ 2 * chi Λ δ p.2 ^ 2 -/ exact hχ
end

section
open MeasureTheory Real Set

lemma cos_gauss (β ω : ℝ) (hβ : 0 < β) :
    ∫ d : ℝ, cos (ω*d) * exp (-β*d^2) = √(π/β) * exp (-ω^2/(4*β)) := by
  have hF := fourierIntegral_gaussian (b := (β:ℂ)) (by simpa using hβ) (ω:ℂ)
  --> hF : ∫ (x : ℝ), Complex.exp (Complex.I * ↑ω * ↑x) * Complex.exp (-↑β * ↑x ^ 2) = (↑π / ↑β) ^ (1 / 2) * Complex.exp (-↑ω ^ 2 / (4 * ↑β))
  have hR : ((π:ℂ)/(β:ℂ))^(1/2:ℂ) * Complex.exp (-(ω:ℂ)^2/(4*(β:ℂ))) = ((√(π/β) * exp (-ω^2/(4*β)) : ℝ) : ℂ) := by
    rw [sqrt_eq_rpow]
    --> ⊢ (↑π / ↑β) ^ (1 / 2) * Complex.exp (-↑ω ^ 2 / (4 * ↑β)) = ↑((π / β) ^ (1 / 2) * rexp (-ω ^ 2 / (4 * β)))
    push_cast
    --> ⊢ … = ↑((π / β) ^ (1 / 2)) * Complex.exp (-↑ω ^ 2 / (4 * ↑β))
    rw [Complex.ofReal_cpow (by positivity)]
    --> ⊢ … = ↑(π / β) ^ ↑(1 / 2) * Complex.exp (-↑ω ^ 2 / (4 * ↑β))
    push_cast; /-> ⊢ … = (↑π / ↑β) ^ (1 / 2) * Complex.exp (-↑ω ^ 2 / (4 * ↑β)) -/ rfl
  rw [hR] at hF
  --> hF : … = ↑(√(π / β) * rexp (-ω ^ 2 / (4 * β)))
  have hint : Integrable (fun x : ℝ => Complex.exp (Complex.I * (ω:ℂ) * x) * Complex.exp (-(β:ℂ) * (x:ℂ)^2)) := by
    by_contra h
    --> h : ¬Integrable (fun x => Complex.exp (Complex.I * ↑ω * ↑x) * Complex.exp (-↑β * ↑x ^ 2)) volume
    --> ⊢ False
    rw [integral_undef h] at hF
    --> hF : 0 = ↑(√(π / β) * rexp (-ω ^ 2 / (4 * β)))
    have : (0:ℝ) < √(π/β) * exp (-ω^2/(4*β)) := by positivity
    have h2 : (√(π/β) * exp (-ω^2/(4*β)) : ℝ) = 0 := by exact_mod_cast hF.symm
    linarith
  have h1 := Complex.reCLM.integral_comp_comm hint
  --> h1 : ∫ (x : ℝ), Complex.reCLM (Complex.exp (Complex.I * ↑ω * ↑x) * Complex.exp (-↑β * ↑x ^ 2)) = Complex.reCLM (∫ (x : ℝ), Complex.exp (Complex.I * ↑ω * ↑x) * Complex.exp (-↑β * ↑x ^ 2))
  rw [hF] at h1
  --> h1 : … = Complex.reCLM ↑(√(π / β) * rexp (-ω ^ 2 / (4 * β)))
  simp only [Complex.reCLM_apply, Complex.ofReal_re] at h1
  --> h1 : ∫ (x : ℝ), ….re = √(π / β) * rexp (-ω ^ 2 / (4 * β))
  rw [← h1]
  --> ⊢ … = ∫ (x : ℝ), (Complex.exp (Complex.I * ↑ω * ↑x) * Complex.exp (-↑β * ↑x ^ 2)).re
  congr 1; ext x
  --> x : ℝ
  --> ⊢ cos (ω * x) * rexp (-β * x ^ 2) = (Complex.exp (Complex.I * ↑ω * ↑x) * Complex.exp (-↑β * ↑x ^ 2)).re
  have e1 : Complex.I * (ω:ℂ) * (x:ℂ) = ((ω*x : ℝ) : ℂ) * Complex.I := by push_cast; /-> ⊢ Complex.I * ↑ω * ↑x = ↑ω * ↑x * Complex.I -/ ring
  have e2 : -(β:ℂ) * (x:ℂ)^2 = ((-β*x^2 : ℝ) : ℂ) := by push_cast; /-> ⊢ -↑β * ↑x ^ 2 = -↑β * ↑x ^ 2 -/ ring
  rw [e1, e2, ← Complex.ofReal_exp, Complex.re_mul_ofReal, Complex.exp_ofReal_mul_I_re]

lemma cos_gauss_int (β ω : ℝ) (hβ : 0 < β) : Integrable (fun d : ℝ => cos (ω*d) * exp (-β*d^2)) := by
  refine (integrable_exp_neg_mul_sq hβ).bdd_mul (c := 1) ?_ (Filter.Eventually.of_forall fun d => ?_)
  --> ⊢ AEStronglyMeasurable (fun d => cos (ω * d)) volume
  · have : Continuous (fun d : ℝ => cos (ω*d)) := by fun_prop
    exact this.aestronglyMeasurable
  --> d : ℝ  ⊢ ‖cos (ω * d)‖ ≤ 1
  · rw [Real.norm_eq_abs]; /-> ⊢ |cos (ω * d)| ≤ 1 -/ exact abs_cos_le_one _

lemma Dk_sq (Λ : ℝ) (J : ℕ) (d : ℝ) : Dk Λ J d ^ 2 = (2/Λ^2) * ∑ j : Fin J, ∑ l : Fin J,
    (cos ((2*π/Λ*(((j:ℕ):ℝ) - (l:ℕ)))*d) + cos ((2*π/Λ*(((j:ℕ):ℝ) + (l:ℕ) + 1))*d)) := by
  unfold Dk
  --> ⊢ (2 / Λ * ∑ j, cos ((2 * ↑↑j + 1) * (π / Λ) * d)) ^ 2 = …
  rw [mul_pow, pow_two (∑ j : Fin J, _), Finset.sum_mul_sum, Finset.mul_sum, Finset.mul_sum]
  --> ⊢ ∑ i, (2 / Λ) ^ 2 * ∑ j, cos ((2 * ↑↑i + 1) * (π / Λ) * d) * cos ((2 * ↑↑j + 1) * (π / Λ) * d) = ∑ i, 2 / Λ ^ 2 * ∑ l, (cos (2 * π / Λ * (↑↑i - ↑↑l) * d) + cos (2 * π / Λ * (↑↑i + ↑↑l + 1) * d))
  refine Finset.sum_congr rfl fun j _ => ?_
  --> j : Fin J;  x✝ : j ∈ Finset.univ
  --> ⊢ (2 / Λ) ^ 2 * ∑ j_1, cos ((2 * ↑↑j + 1) * (π / Λ) * d) * cos ((2 * ↑↑j_1 + 1) * (π / Λ) * d) = 2 / Λ ^ 2 * ∑ l, (cos (2 * π / Λ * (↑↑j - ↑↑l) * d) + cos (2 * π / Λ * (↑↑j + ↑↑l + 1) * d))
  rw [Finset.mul_sum, Finset.mul_sum]
  --> ⊢ ∑ i, (2 / Λ) ^ 2 * (cos ((2 * ↑↑j + 1) * (π / Λ) * d) * cos ((2 * ↑↑i + 1) * (π / Λ) * d)) = ∑ i, 2 / Λ ^ 2 * (cos (2 * π / Λ * (↑↑j - ↑↑i) * d) + cos (2 * π / Λ * (↑↑j + ↑↑i + 1) * d))
  refine Finset.sum_congr rfl fun l _ => ?_
  --> l : Fin J;  x✝ : l ∈ Finset.univ
  --> ⊢ (2 / Λ) ^ 2 * (cos ((2 * ↑↑j + 1) * (π / Λ) * d) * cos ((2 * ↑↑l + 1) * (π / Λ) * d)) = 2 / Λ ^ 2 * (cos (2 * π / Λ * (↑↑j - ↑↑l) * d) + cos (2 * π / Λ * (↑↑j + ↑↑l + 1) * d))
  rw [show (2*π/Λ*(((j:ℕ):ℝ) - (l:ℕ)))*d = (2*((j:ℕ):ℝ)+1)*(π/Λ)*d - (2*((l:ℕ):ℝ)+1)*(π/Λ)*d by ring,
    show (2*π/Λ*(((j:ℕ):ℝ) + (l:ℕ) + 1))*d = (2*((j:ℕ):ℝ)+1)*(π/Λ)*d + (2*((l:ℕ):ℝ)+1)*(π/Λ)*d by ring,
    cos_sub, cos_add]
  --> ⊢ … = 2 / Λ ^ 2 * (cos ((2 * ↑↑j + 1) * (π / Λ) * d) * cos ((2 * ↑↑l + 1) * (π / Λ) * d) + sin ((2 * ↑↑j + 1) * (π / Λ) * d) * sin ((2 * ↑↑l + 1) * (π / Λ) * d) + (cos ((2 * ↑↑j + 1) * (π / Λ) * d) * cos ((2 * ↑↑l + 1) * (π / Λ) * d) - sin ((2 * ↑↑j + 1) * (π / Λ) * d) * sin ((2 * ↑↑l + 1) * (π / Λ) * d)))
  ring

/-- Gaussian-damped integral of `Fd`. -/
lemma Fd_gauss (Λ : ℝ) (J : ℕ) (s ε : ℝ) (hs : 0 < s) (hε : 0 < ε) :
    ∫ d, exp (-ε*d^2) * Fd Λ J s d = (√(4*π*s))⁻¹ * √(π/(ε + 6.448^2/(4*s))) * ((2/Λ^2) *
      ∑ j : Fin J, ∑ l : Fin J,
      (exp (-(2*π/Λ*(((j:ℕ):ℝ) - (l:ℕ)))^2/(4*(ε + 6.448^2/(4*s)))) +
       exp (-(2*π/Λ*(((j:ℕ):ℝ) + (l:ℕ) + 1))^2/(4*(ε + 6.448^2/(4*s)))))) := by
  set β := ε + 6.448^2/(4*s) with hβd
  --> ⊢ … = (√(4 * π * s))⁻¹ * √(π / β) * (2 / Λ ^ 2 * ∑ j, ∑ l, (rexp (-(2 * π / Λ * (↑↑j - ↑↑l)) ^ 2 / (4 * β)) + rexp (-(2 * π / Λ * (↑↑j + ↑↑l + 1)) ^ 2 / (4 * β))))
  have hβ : 0 < β := by positivity
  have e : ∀ d, exp (-ε*d^2) * Fd Λ J s d = ((√(4*π*s))⁻¹ * (2/Λ^2)) * ∑ j : Fin J, ∑ l : Fin J,
      (cos ((2*π/Λ*(((j:ℕ):ℝ) - (l:ℕ)))*d) * exp (-β*d^2) + cos ((2*π/Λ*(((j:ℕ):ℝ) + (l:ℕ) + 1))*d) * exp (-β*d^2)) := by
    intro d
    --> d : ℝ
    unfold Fd
    --> ⊢ rexp (-ε * d ^ 2) * (Dk Λ J d ^ 2 * g1 s (6.448 * d)) = …
    rw [g1L_eq, Dk_sq]
    --> ⊢ rexp (-ε * d ^ 2) * ((2 / Λ ^ 2 * ∑ j, ∑ l, (cos (2 * π / Λ * (↑↑j - ↑↑l) * d) + …)) * ((√(4 * π * s))⁻¹ * rexp (-(6.448 ^ 2 / (4 * s)) * d ^ 2))) = (√(4 * π * s))⁻¹ * (2 / Λ ^ 2) * ∑ j, ∑ l, (cos (2 * π / Λ * (↑↑j - ↑↑l) * d) * rexp (-β * d ^ 2) + cos (2 * π / Λ * (↑↑j + ↑↑l + 1) * d) * rexp (-β * d ^ 2))
    have : exp (-β*d^2) = exp (-ε*d^2) * exp (-(6.448^2/(4*s))*d^2) := by
      rw [← exp_add]; congr 1; rw [hβd]; /-> ⊢ -(ε + 6.448 ^ 2 / (4 * s)) * d ^ 2 = -ε * d ^ 2 + -(6.448 ^ 2 / (4 * s)) * d ^ 2 -/ ring
    simp_rw [← add_mul, ← Finset.sum_mul]
    --> ⊢ … = (√(4 * π * s))⁻¹ * (2 / Λ ^ 2) * ((∑ i, ∑ i_1, (cos (2 * π / Λ * (↑↑i - ↑↑i_1) * d) + cos (2 * π / Λ * (↑↑i + ↑↑i_1 + 1) * d))) * rexp (-β * d ^ 2))
    rw [this]; /-> ⊢ … = (√(4 * π * s))⁻¹ * (2 / Λ ^ 2) * (… * (rexp (-ε * d ^ 2) * rexp (-(6.448 ^ 2 / (4 * s)) * d ^ 2))) -/ ring
  simp_rw [e]
  --> ⊢ ∫ (d : ℝ), (√(4 * π * s))⁻¹ * (2 / Λ ^ 2) * ∑ j, ∑ l, (cos (2 * π / Λ * (↑↑j - ↑↑l) * d) * rexp (-β * d ^ 2) + cos (2 * π / Λ * (↑↑j + ↑↑l + 1) * d) * rexp (-β * d ^ 2)) = …
  have hI2 : ∀ j l : Fin J, Integrable (fun d : ℝ => cos ((2*π/Λ*(((j:ℕ):ℝ) - (l:ℕ)))*d) * exp (-β*d^2) +
      cos ((2*π/Λ*(((j:ℕ):ℝ) + (l:ℕ) + 1))*d) * exp (-β*d^2)) := fun j l =>
    (cos_gauss_int β _ hβ).add (cos_gauss_int β _ hβ)
  rw [integral_const_mul, integral_finsetSum _ fun j _ => integrable_finsetSum _ fun l _ => hI2 j l]
  --> ⊢ (√(4 * π * s))⁻¹ * (2 / Λ ^ 2) * ∑ i, ∫ (a : ℝ), ∑ i_1, (cos (2 * π / Λ * (↑↑i - ↑↑i_1) * a) * rexp (-β * a ^ 2) + cos (2 * π / Λ * (↑↑i + ↑↑i_1 + 1) * a) * rexp (-β * a ^ 2)) ∂volume = …
  have : ∀ j : Fin J, ∫ d, ∑ l : Fin J, (cos ((2*π/Λ*(((j:ℕ):ℝ) - (l:ℕ)))*d) * exp (-β*d^2) +
      cos ((2*π/Λ*(((j:ℕ):ℝ) + (l:ℕ) + 1))*d) * exp (-β*d^2)) = √(π/β) * ∑ l : Fin J,
      (exp (-(2*π/Λ*(((j:ℕ):ℝ) - (l:ℕ)))^2/(4*β)) + exp (-(2*π/Λ*(((j:ℕ):ℝ) + (l:ℕ) + 1))^2/(4*β))) := by
    intro j
    --> j : Fin J
    rw [integral_finsetSum _ fun l _ => hI2 j l, Finset.mul_sum]
    --> ⊢ ∑ i, ∫ (a : ℝ), cos (2 * π / Λ * (↑↑j - ↑↑i) * a) * rexp (-β * a ^ 2) + cos (2 * π / Λ * (↑↑j + ↑↑i + 1) * a) * rexp (-β * a ^ 2) ∂volume = ∑ i, √(π / β) * (rexp (-(2 * π / Λ * (↑↑j - ↑↑i)) ^ 2 / (4 * β)) + rexp (-(2 * π / Λ * (↑↑j + ↑↑i + 1)) ^ 2 / (4 * β)))
    refine Finset.sum_congr rfl fun l _ => ?_
    --> l : Fin J;  x✝ : l ∈ Finset.univ
    --> ⊢ ∫ (a : ℝ), cos (2 * π / Λ * (↑↑j - ↑↑l) * a) * rexp (-β * a ^ 2) + cos (2 * π / Λ * (↑↑j + ↑↑l + 1) * a) * rexp (-β * a ^ 2) ∂volume = √(π / β) * (rexp (-(2 * π / Λ * (↑↑j - ↑↑l)) ^ 2 / (4 * β)) + rexp (-(2 * π / Λ * (↑↑j + ↑↑l + 1)) ^ 2 / (4 * β)))
    rw [integral_add (cos_gauss_int β _ hβ) (cos_gauss_int β _ hβ), cos_gauss _ _ hβ, cos_gauss _ _ hβ]; /-> ⊢ √(π / β) * … + √(π / β) * … = √(π / β) * (rexp (-(2 * π / Λ * (↑↑j - ↑↑l)) ^ 2 / (4 * β)) + rexp (-(2 * π / Λ * (↑↑j + ↑↑l + 1)) ^ 2 / (4 * β))) -/ ring
  simp_rw [this]
  --> ⊢ (√(4 * π * s))⁻¹ * (2 / Λ ^ 2) * ∑ x, √(π / β) * ∑ l, (rexp (-(2 * π / Λ * (↑↑x - ↑↑l)) ^ 2 / (4 * β)) + rexp (-(2 * π / Λ * (↑↑x + ↑↑l + 1)) ^ 2 / (4 * β))) = …
  rw [← Finset.mul_sum]; /-> ⊢ (√(4 * π * s))⁻¹ * (2 / Λ ^ 2) * (√(π / β) * ∑ i, ∑ l, (rexp (-(2 * π / Λ * (↑↑i - ↑↑l)) ^ 2 / (4 * β)) + rexp (-(2 * π / Λ * (↑↑i + ↑↑l + 1)) ^ 2 / (4 * β)))) = … -/ ring
end

section
open MeasureTheory Real Set Finset

lemma sum_block (M J' : ℕ) (f : ℕ → ℝ) :
    ∑ j ∈ range (M*J'), f j = ∑ a ∈ range M, ∑ i ∈ range J', f (a*J'+i) := by
  induction M with
  | zero => simp
  | succ m ih => rw [Nat.succ_mul, sum_range_add, ih, sum_range_succ]

lemma S1 (n : ℕ) : ∑ i ∈ range n, (i:ℝ) = (n:ℝ)*((n:ℝ)-1)/2 := by
  induction n with
  | zero => simp
  | succ m ih => rw [sum_range_succ, ih]; push_cast; ring
lemma S2 (n : ℕ) : ∑ i ∈ range n, (i:ℝ)^2 = ((n:ℝ)-1)*(n:ℝ)*(2*(n:ℝ)-1)/6 := by
  induction n with
  --> ⊢ ∑ i ∈ Finset.range 0, ↑i ^ 2 = (↑0 - 1) * ↑0 * (2 * ↑0 - 1) / 6
  | zero => simp
  --> m : ℕ;  ih : ∑ i ∈ Finset.range m, ↑i ^ 2 = (↑m - 1) * ↑m * (2 * ↑m - 1) / 6
  --> ⊢ ∑ i ∈ Finset.range (m + 1), ↑i ^ 2 = (↑(m + 1) - 1) * ↑(m + 1) * (2 * ↑(m + 1) - 1) / 6
  | succ m ih => rw [sum_range_succ, ih]; push_cast; /-> ⊢ (↑m - 1) * ↑m * (2 * ↑m - 1) / 6 + ↑m ^ 2 = (↑m + 1 - 1) * (↑m + 1) * (2 * (↑m + 1) - 1) / 6 -/ ring

lemma sq_sum (n : ℕ) (x : ℝ) :
    ∑ i ∈ range n, ∑ i' ∈ range n, (x + (i:ℝ) - (i':ℝ))^2 = (n:ℝ)^2 * (x^2 + ((n:ℝ)^2-1)/6) := by
  have inner : ∀ i : ℕ, ∑ i' ∈ range n, (x + (i:ℝ) - (i':ℝ))^2 =
      (n:ℝ)*(x+(i:ℝ))^2 - 2*(x+(i:ℝ))*((n:ℝ)*((n:ℝ)-1)/2) + ((n:ℝ)-1)*(n:ℝ)*(2*(n:ℝ)-1)/6 := by
    intro i
    --> i : ℕ
    have e : ∀ i' : ℕ, (x + (i:ℝ) - (i':ℝ))^2 = (x+(i:ℝ))^2 - 2*(x+(i:ℝ))*(i':ℝ) + (i':ℝ)^2 := by intro i'; /-> i' : ℕ -/ ring
    simp_rw [e]
    --> ⊢ ∑ x_1 ∈ Finset.range n, ((x + ↑i) ^ 2 - 2 * (x + ↑i) * ↑x_1 + ↑x_1 ^ 2) = …
    rw [sum_add_distrib, sum_sub_distrib, sum_const, ← mul_sum, S1, S2, card_range, nsmul_eq_mul]
  simp_rw [inner]
  --> ⊢ ∑ x_1 ∈ Finset.range n, (↑n * (x + ↑x_1) ^ 2 - 2 * (x + ↑x_1) * (↑n * (↑n - 1) / 2) + (↑n - 1) * ↑n * (2 * ↑n - 1) / 6) = ↑n ^ 2 * (x ^ 2 + (↑n ^ 2 - 1) / 6)
  have e2 : ∀ i : ℕ, (n:ℝ)*(x+(i:ℝ))^2 - 2*(x+(i:ℝ))*((n:ℝ)*((n:ℝ)-1)/2) + ((n:ℝ)-1)*(n:ℝ)*(2*(n:ℝ)-1)/6 =
      ((n:ℝ)*x^2 - x*((n:ℝ)*((n:ℝ)-1)) + ((n:ℝ)-1)*(n:ℝ)*(2*(n:ℝ)-1)/6) + (2*(n:ℝ)*x - (n:ℝ)*((n:ℝ)-1))*(i:ℝ) + (n:ℝ)*(i:ℝ)^2 := by
    intro i; /-> i : ℕ -/ ring
  simp_rw [e2]
  --> ⊢ ∑ x_1 ∈ Finset.range n, (↑n * x ^ 2 - x * (↑n * (↑n - 1)) + (↑n - 1) * ↑n * (2 * ↑n - 1) / 6 + (2 * ↑n * x - ↑n * (↑n - 1)) * ↑x_1 + ↑n * ↑x_1 ^ 2) = ↑n ^ 2 * (x ^ 2 + (↑n ^ 2 - 1) / 6)
  rw [sum_add_distrib, sum_add_distrib, sum_const, ← mul_sum, ← mul_sum, S1, S2, card_range, nsmul_eq_mul]
  --> ⊢ ↑n * (↑n * x ^ 2 - x * (↑n * (↑n - 1)) + (↑n - 1) * ↑n * (2 * ↑n - 1) / 6) + (2 * ↑n * x - ↑n * (↑n - 1)) * (↑n * (↑n - 1) / 2) + ↑n * ((↑n - 1) * ↑n * (2 * ↑n - 1) / 6) = ↑n ^ 2 * (x ^ 2 + (↑n ^ 2 - 1) / 6)
  ring

lemma blockJ (n : ℕ) (θ x : ℝ) (hθ : 0 ≤ θ) :
    (n:ℝ)^2 * exp (-θ*(x^2 + (n:ℝ)^2/6)) ≤ ∑ i ∈ range n, ∑ i' ∈ range n, exp (-θ*(x + (i:ℝ) - (i':ℝ))^2) := by
  set z0 := -θ*(x^2 + (n:ℝ)^2/6) with hz0
  --> ⊢ ↑n ^ 2 * rexp z0 ≤ ∑ i ∈ Finset.range n, ∑ i' ∈ Finset.range n, rexp (-θ * (x + ↑i - ↑i') ^ 2)
  have ht : ∀ z, exp z0 * (1 + z - z0) ≤ exp z := by
    intro z
    --> z : ℝ
    have h1 := add_one_le_exp (z - z0)
    --> h1 : z - z0 + 1 ≤ rexp (z - z0)
    have h2 : exp z = exp z0 * exp (z - z0) := by rw [← exp_add]; congr 1; /-> ⊢ z = z0 + (z - z0) -/ ring
    rw [h2]
    --> ⊢ rexp z0 * (1 + z - z0) ≤ rexp z0 * rexp (z - z0)
    exact mul_le_mul_of_nonneg_left (by linarith) (exp_pos _).le
  have h3 : ∑ i ∈ range n, ∑ i' ∈ range n, exp z0 * (1 + (-θ*(x + (i:ℝ) - (i':ℝ))^2) - z0) ≤
      ∑ i ∈ range n, ∑ i' ∈ range n, exp (-θ*(x + (i:ℝ) - (i':ℝ))^2) :=
    sum_le_sum fun i _ => sum_le_sum fun i' _ => ht _
  refine le_trans ?_ h3
  --> ⊢ ↑n ^ 2 * rexp z0 ≤ ∑ i ∈ Finset.range n, ∑ i' ∈ Finset.range n, rexp z0 * (1 + -θ * (x + ↑i - ↑i') ^ 2 - z0)
  have e : ∀ i i' : ℕ, exp z0 * (1 + (-θ*(x + (i:ℝ) - (i':ℝ))^2) - z0) =
      exp z0 * (1 - z0) + (-(exp z0 * θ)) * (x + (i:ℝ) - (i':ℝ))^2 := by intro i i'; /-> i i' : ℕ -/ ring
  simp_rw [e, sum_add_distrib, ← mul_sum, sq_sum, sum_const, card_range, nsmul_eq_mul]
  --> ⊢ ↑n ^ 2 * rexp z0 ≤ rexp z0 * (↑n * (↑n * (1 - z0))) + -(rexp z0 * θ) * (↑n ^ 2 * (x ^ 2 + (↑n ^ 2 - 1) / 6))
  have h4 : exp z0 * ((n:ℝ) * ((n:ℝ) * (1 - z0))) + -(exp z0 * θ) * ((n:ℝ)^2 * (x^2 + ((n:ℝ)^2-1)/6)) =
      (n:ℝ)^2 * exp z0 + (n:ℝ)^2 * exp z0 * θ / 6 := by rw [hz0]; /-> ⊢ rexp (-θ * (x ^ 2 + ↑n ^ 2 / 6)) * (↑n * (↑n * (1 - -θ * (x ^ 2 + ↑n ^ 2 / 6)))) + -(rexp (-θ * (x ^ 2 + ↑n ^ 2 / 6)) * θ) * … = ↑n ^ 2 * rexp (-θ * (x ^ 2 + ↑n ^ 2 / 6)) + ↑n ^ 2 * rexp (-θ * (x ^ 2 + ↑n ^ 2 / 6)) * θ / 6 -/ ring
  rw [h4]
  --> ⊢ ↑n ^ 2 * rexp z0 ≤ ↑n ^ 2 * rexp z0 + ↑n ^ 2 * rexp z0 * θ / 6
  have : 0 ≤ (n:ℝ)^2 * exp z0 * θ / 6 := by positivity
  linarith

lemma jensen_blocks (M J' : ℕ) (θ : ℝ) (hθ : 0 ≤ θ) :
    (J':ℝ)^2 * ∑ a ∈ range M, ∑ b ∈ range M, (exp (-θ*(J':ℝ)^2*(((a:ℝ)-b)^2+1/6)) + exp (-θ*(J':ℝ)^2*(((a:ℝ)+b+1)^2+1/6))) ≤
    ∑ j ∈ range (M*J'), ∑ l ∈ range (M*J'), (exp (-θ*((j:ℝ)-l)^2) + exp (-θ*((j:ℝ)+l+1)^2)) := by
  rw [sum_block M J', mul_sum]
  --> ⊢ ∑ i ∈ Finset.range M, ↑J' ^ 2 * ∑ b ∈ Finset.range M, (rexp (-θ * ↑J' ^ 2 * ((↑i - ↑b) ^ 2 + 1 / 6)) + rexp (-θ * ↑J' ^ 2 * ((↑i + ↑b + 1) ^ 2 + 1 / 6))) ≤ ∑ a ∈ Finset.range M, ∑ i ∈ Finset.range J', ∑ l ∈ Finset.range (M * J'), (rexp (-θ * (↑(a * J' + i) - ↑l) ^ 2) + rexp (-θ * (↑(a * J' + i) + ↑l + 1) ^ 2))
  refine sum_le_sum fun a _ => ?_
  --> a : ℕ;  x✝ : a ∈ Finset.range M
  --> ⊢ ↑J' ^ 2 * ∑ b ∈ Finset.range M, (rexp (-θ * ↑J' ^ 2 * ((↑a - ↑b) ^ 2 + 1 / 6)) + rexp (-θ * ↑J' ^ 2 * ((↑a + ↑b + 1) ^ 2 + 1 / 6))) ≤ …
  have e1 : ∀ i, ∑ l ∈ range (M*J'), (exp (-θ*(((a*J'+i : ℕ):ℝ)-l)^2) + exp (-θ*(((a*J'+i : ℕ):ℝ)+l+1)^2)) =
      ∑ b ∈ range M, ∑ i' ∈ range J', (exp (-θ*(((a*J'+i : ℕ):ℝ)-((b*J'+i' : ℕ):ℝ))^2) + exp (-θ*(((a*J'+i : ℕ):ℝ)+((b*J'+i' : ℕ):ℝ)+1)^2)) :=
    fun i => sum_block M J' _
  simp_rw [e1]
  --> ⊢ … ≤ ∑ x ∈ Finset.range J', ∑ b ∈ Finset.range M, ∑ i' ∈ Finset.range J', (rexp (-θ * (↑(a * J' + x) - ↑(b * J' + i')) ^ 2) + rexp (-θ * (↑(a * J' + x) + ↑(b * J' + i') + 1) ^ 2))
  rw [sum_comm, mul_sum]
  --> ⊢ ∑ i ∈ Finset.range M, ↑J' ^ 2 * (rexp (-θ * ↑J' ^ 2 * ((↑a - ↑i) ^ 2 + 1 / 6)) + rexp (-θ * ↑J' ^ 2 * ((↑a + ↑i + 1) ^ 2 + 1 / 6))) ≤ ∑ y ∈ Finset.range M, ∑ x ∈ Finset.range J', ∑ i' ∈ Finset.range J', (rexp (-θ * (↑(a * J' + x) - ↑(y * J' + i')) ^ 2) + rexp (-θ * (↑(a * J' + x) + ↑(y * J' + i') + 1) ^ 2))
  refine sum_le_sum fun b _ => ?_
  --> b : ℕ;  x✝ : b ∈ Finset.range M
  --> ⊢ ↑J' ^ 2 * (rexp (-θ * ↑J' ^ 2 * ((↑a - ↑b) ^ 2 + 1 / 6)) + rexp (-θ * ↑J' ^ 2 * ((↑a + ↑b + 1) ^ 2 + 1 / 6))) ≤ ∑ x ∈ Finset.range J', ∑ i' ∈ Finset.range J', (rexp (-θ * (↑(a * J' + x) - ↑(b * J' + i')) ^ 2) + rexp (-θ * (↑(a * J' + x) + ↑(b * J' + i') + 1) ^ 2))
  simp_rw [sum_add_distrib]
  --> ⊢ … ≤ ∑ x ∈ Finset.range J', ∑ x_1 ∈ Finset.range J', rexp (-θ * (↑(a * J' + x) - ↑(b * J' + x_1)) ^ 2) + ∑ x ∈ Finset.range J', ∑ x_1 ∈ Finset.range J', rexp (-θ * (↑(a * J' + x) + ↑(b * J' + x_1) + 1) ^ 2)
  rw [mul_add]
  --> ⊢ ↑J' ^ 2 * … + ↑J' ^ 2 * … ≤ …
  refine add_le_add ?_ ?_
  --> ⊢ ↑J' ^ 2 * rexp (-θ * ↑J' ^ 2 * ((↑a - ↑b) ^ 2 + 1 / 6)) ≤ ∑ x ∈ Finset.range J', ∑ x_1 ∈ Finset.range J', rexp (-θ * (↑(a * J' + x) - ↑(b * J' + x_1)) ^ 2)
  · have h := blockJ J' θ ((J':ℝ)*((a:ℝ)-b)) hθ
    --> h : ↑J' ^ 2 * rexp (-θ * ((↑J' * (↑a - ↑b)) ^ 2 + ↑J' ^ 2 / 6)) ≤ ∑ i ∈ Finset.range J', ∑ i' ∈ Finset.range J', rexp (-θ * (↑J' * (↑a - ↑b) + ↑i - ↑i') ^ 2)
    refine le_trans (le_of_eq ?_) (h.trans (le_of_eq ?_))
    --> ⊢ … = ↑J' ^ 2 * rexp (-θ * ((↑J' * (↑a - ↑b)) ^ 2 + ↑J' ^ 2 / 6))
    · congr 2; /-> ⊢ -θ * ↑J' ^ 2 * ((↑a - ↑b) ^ 2 + 1 / 6) = -θ * ((↑J' * (↑a - ↑b)) ^ 2 + ↑J' ^ 2 / 6) -/ ring
    --> ⊢ ∑ i ∈ Finset.range J', ∑ i' ∈ Finset.range J', rexp (-θ * (↑J' * (↑a - ↑b) + ↑i - ↑i') ^ 2) = …
    · refine sum_congr rfl fun i _ => sum_congr rfl fun i' _ => ?_
      --> i : ℕ;  x✝¹ : i ∈ Finset.range J';  i' : ℕ;  x✝ : i' ∈ Finset.range J'
      --> ⊢ rexp (-θ * (↑J' * (↑a - ↑b) + ↑i - ↑i') ^ 2) = rexp (-θ * (↑(a * J' + i) - ↑(b * J' + i')) ^ 2)
      congr 2; push_cast; /-> ⊢ (↑J' * (↑a - ↑b) + ↑i - ↑i') ^ 2 = (↑a * ↑J' + ↑i - (↑b * ↑J' + ↑i')) ^ 2 -/ ring
  --> ⊢ ↑J' ^ 2 * rexp (-θ * ↑J' ^ 2 * ((↑a + ↑b + 1) ^ 2 + 1 / 6)) ≤ ∑ x ∈ Finset.range J', ∑ x_1 ∈ Finset.range J', rexp (-θ * (↑(a * J' + x) + ↑(b * J' + x_1) + 1) ^ 2)
  · have h := blockJ J' θ ((J':ℝ)*((a:ℝ)+b+1)) hθ
    --> h : ↑J' ^ 2 * rexp (-θ * ((↑J' * (↑a + ↑b + 1)) ^ 2 + ↑J' ^ 2 / 6)) ≤ ∑ i ∈ Finset.range J', ∑ i' ∈ Finset.range J', rexp (-θ * (↑J' * (↑a + ↑b + 1) + ↑i - ↑i') ^ 2)
    refine le_trans (le_of_eq ?_) (h.trans (le_of_eq ?_))
    --> ⊢ … = ↑J' ^ 2 * rexp (-θ * ((↑J' * (↑a + ↑b + 1)) ^ 2 + ↑J' ^ 2 / 6))
    · congr 2; /-> ⊢ -θ * ↑J' ^ 2 * ((↑a + ↑b + 1) ^ 2 + 1 / 6) = -θ * ((↑J' * (↑a + ↑b + 1)) ^ 2 + ↑J' ^ 2 / 6) -/ ring
    --> ⊢ ∑ i ∈ Finset.range J', ∑ i' ∈ Finset.range J', rexp (-θ * (↑J' * (↑a + ↑b + 1) + ↑i - ↑i') ^ 2) = …
    · refine sum_congr rfl fun i _ => ?_
      --> i : ℕ;  x✝ : i ∈ Finset.range J'
      --> ⊢ … = ∑ x ∈ Finset.range J', rexp (-θ * (↑(a * J' + i) + ↑(b * J' + x) + 1) ^ 2)
      rw [← sum_range_reflect]
      --> ⊢ ∑ j ∈ Finset.range J', rexp (-θ * (↑J' * (↑a + ↑b + 1) + ↑i - ↑(J' - 1 - j)) ^ 2) = …
      refine sum_congr rfl fun i' hi' => ?_
      --> i' : ℕ;  hi' : i' ∈ Finset.range J'
      --> ⊢ rexp (-θ * (↑J' * (↑a + ↑b + 1) + ↑i - ↑(J' - 1 - i')) ^ 2) = rexp (-θ * (↑(a * J' + i) + ↑(b * J' + i') + 1) ^ 2)
      have hi : i' + 1 ≤ J' := by simpa [Nat.succ_le_iff] using hi'
      congr 2
      --> ⊢ (↑J' * (↑a + ↑b + 1) + ↑i - ↑(J' - 1 - i')) ^ 2 = (↑(a * J' + i) + ↑(b * J' + i') + 1) ^ 2
      rw [show J' - 1 - i' = J' - (i'+1) by omega, Nat.cast_sub hi]
      --> ⊢ (↑J' * (↑a + ↑b + 1) + ↑i - (↑J' - ↑(i' + 1))) ^ 2 = (↑(a * J' + i) + ↑(b * J' + i') + 1) ^ 2
      push_cast; /-> ⊢ (↑J' * (↑a + ↑b + 1) + ↑i - (↑J' - (↑i' + 1))) ^ 2 = (↑a * ↑J' + ↑i + (↑b * ↑J' + ↑i') + 1) ^ 2 -/ ring
end

section
open MeasureTheory Real Set

lemma exp_int_lb (C S : ℝ) (hC : 0 < C) (hS : 0 < S) :
    1/C - 1/(C^2*S) ≤ ∫ s in Ioc 0 S, exp (-C*s) := by
  rw [← intervalIntegral.integral_of_le hS.le, intervalIntegral.integral_comp_mul_left _ (by linarith : -C ≠ 0),
    integral_exp]
  --> ⊢ 1 / C - 1 / (C ^ 2 * S) ≤ (-C)⁻¹ • (rexp (-C * S) - rexp (-C * 0))
  simp only [mul_zero, exp_zero, smul_eq_mul]
  --> ⊢ 1 / C - 1 / (C ^ 2 * S) ≤ (-C)⁻¹ * (rexp (-C * S) - 1)
  have h1 : exp (-C*S) ≤ 1/(C*S) := by
    rw [show -C*S = -(C*S) by ring, exp_neg, one_div]
    --> ⊢ (rexp (C * S))⁻¹ ≤ (C * S)⁻¹
    exact inv_anti₀ (by positivity) (by linarith [add_one_le_exp (C*S)])
  have h2 : (-C)⁻¹ * (exp (-C*S) - 1) = 1/C - exp (-C*S)/C := by field_simp; /-> ⊢ -(rexp (-(C * S)) - 1) = 1 - rexp (-(C * S)) -/ ring
  rw [h2]
  --> ⊢ 1 / C - 1 / (C ^ 2 * S) ≤ 1 / C - rexp (-C * S) / C
  have h3 : exp (-C*S)/C ≤ 1/(C*S)/C := div_le_div_of_nonneg_right h1 hC.le
  have h4 : 1/(C*S)/C = 1/(C^2*S) := by field_simp
  linarith

lemma H3_int {ι : Type*} (T : Finset ι) (c : ι → ℝ) (hc : ∀ x ∈ T, 1/6 ≤ c x) (w γ S : ℝ) (hw : 0 ≤ w)
    (hwT : w * T.card = 1) (hγ : 0 < γ) (hS : 0 < S) :
    (w^3 * ∑ x ∈ T, ∑ y ∈ T, ∑ z ∈ T, 1/(c x + c y + c z)) / γ - 4/(γ^2*S) ≤
      ∫ s in Ioc 0 S, (w * ∑ x ∈ T, exp (-γ * c x * s))^3 := by
  have e : ∀ s, (w * ∑ x ∈ T, exp (-γ * c x * s))^3 =
      w^3 * ∑ x ∈ T, ∑ y ∈ T, ∑ z ∈ T, exp (-(γ*(c x + c y + c z))*s) := by
    intro s
    --> s : ℝ
    rw [mul_pow, pow_three (∑ x ∈ T, _), Finset.sum_mul_sum, Finset.sum_mul_sum]
    --> ⊢ w ^ 3 * ∑ i ∈ T, ∑ j ∈ T, rexp (-γ * c i * s) * ∑ j_1 ∈ T, rexp (-γ * c j * s) * rexp (-γ * c j_1 * s) = …
    congr 1
    --> ⊢ ∑ i ∈ T, ∑ j ∈ T, rexp (-γ * c i * s) * ∑ j_1 ∈ T, rexp (-γ * c j * s) * rexp (-γ * c j_1 * s) = ∑ x ∈ T, ∑ y ∈ T, ∑ z ∈ T, rexp (-(γ * (c x + c y + c z)) * s)
    refine Finset.sum_congr rfl fun x _ => ?_
    --> x : ι;  x✝ : x ∈ T  ⊢ ∑ j ∈ T, rexp (-γ * c x * s) * … = …
    refine Finset.sum_congr rfl fun y _ => ?_
    --> y : ι;  x✝ : y ∈ T  ⊢ rexp (-γ * c x * s) * ∑ j ∈ T, rexp (-γ * c y * s) * rexp (-γ * c j * s) = …
    rw [Finset.mul_sum]
    --> ⊢ ∑ i ∈ T, rexp (-γ * c x * s) * (rexp (-γ * c y * s) * rexp (-γ * c i * s)) = …
    refine Finset.sum_congr rfl fun z _ => ?_
    --> z : ι;  x✝ : z ∈ T
    --> ⊢ rexp (-γ * c x * s) * (rexp (-γ * c y * s) * rexp (-γ * c z * s)) = rexp (-(γ * (c x + c y + c z)) * s)
    rw [← exp_add, ← exp_add]; congr 1; /-> ⊢ -γ * c x * s + (-γ * c y * s + -γ * c z * s) = -(γ * (c x + c y + c z)) * s -/ ring
  simp_rw [e]
  --> ⊢ … ≤ ∫ (s : ℝ) in Ioc 0 S, w ^ 3 * ∑ x ∈ T, ∑ y ∈ T, ∑ z ∈ T, rexp (-(γ * (c x + c y + c z)) * s)
  have hI : ∀ C : ℝ, IntegrableOn (fun s => exp (-C*s)) (Ioc 0 S) := fun C =>
    (Continuous.integrableOn_Icc (by fun_prop)).mono_set Ioc_subset_Icc_self
  rw [integral_const_mul, integral_finsetSum _ fun x _ => integrable_finsetSum _ fun y _ =>
    integrable_finsetSum _ fun z _ => hI _]
  --> ⊢ … ≤ w ^ 3 * ∑ i ∈ T, ∫ (a : ℝ) in Ioc 0 S, ∑ i_1 ∈ T, ∑ i_2 ∈ T, rexp (-(γ * (c i + c i_1 + c i_2)) * a) ∂volume
  have h1 : ∑ x ∈ T, ∑ y ∈ T, ∑ z ∈ T, (1/(c x + c y + c z)/γ - 4/(γ^2*S)) ≤
      ∑ x ∈ T, ∫ s in Ioc 0 S, ∑ y ∈ T, ∑ z ∈ T, exp (-(γ*(c x + c y + c z))*s) := by
    refine Finset.sum_le_sum fun x hx => ?_
    --> x : ι;  hx : x ∈ T
    --> ⊢ ∑ y ∈ T, ∑ z ∈ T, (1 / (c x + c y + c z) / γ - 4 / (γ ^ 2 * S)) ≤ ∫ (s : ℝ) in Ioc 0 S, ∑ y ∈ T, ∑ z ∈ T, rexp (-(γ * (c x + c y + c z)) * s)
    rw [integral_finsetSum _ fun y _ => integrable_finsetSum _ fun z _ => hI _]
    --> ⊢ … ≤ ∑ i ∈ T, ∫ (a : ℝ) in Ioc 0 S, ∑ i_1 ∈ T, rexp (-(γ * (c x + c i + c i_1)) * a) ∂volume
    refine Finset.sum_le_sum fun y hy => ?_
    --> y : ι;  hy : y ∈ T  ⊢ … ≤ ∫ (a : ℝ) in Ioc 0 S, ∑ i ∈ T, rexp (-(γ * (c x + c y + c i)) * a) ∂volume
    rw [integral_finsetSum _ fun z _ => hI _]
    --> ⊢ … ≤ ∑ i ∈ T, ∫ (a : ℝ) in Ioc 0 S, rexp (-(γ * (c x + c y + c i)) * a) ∂volume
    refine Finset.sum_le_sum fun z hz => ?_
    --> z : ι;  hz : z ∈ T
    --> ⊢ 1 / (c x + c y + c z) / γ - 4 / (γ ^ 2 * S) ≤ ∫ (a : ℝ) in Ioc 0 S, rexp (-(γ * (c x + c y + c z)) * a) ∂volume
    have hs : 1/2 ≤ c x + c y + c z := by linarith [hc x hx, hc y hy, hc z hz]
    have hC : 0 < γ*(c x + c y + c z) := by positivity
    refine le_trans ?_ (exp_int_lb _ S hC hS)
    --> ⊢ … ≤ 1 / (γ * (c x + c y + c z)) - 1 / ((γ * (c x + c y + c z)) ^ 2 * S)
    have a1 : 1/(γ*(c x + c y + c z)) = 1/(c x + c y + c z)/γ := by field_simp
    have a2 : 1/((γ*(c x + c y + c z))^2*S) ≤ 4/(γ^2*S) := by
      rw [div_le_div_iff₀ (by positivity) (by positivity)]
      --> ⊢ 1 * (γ ^ 2 * S) ≤ 4 * ((γ * (c x + c y + c z)) ^ 2 * S)
      have : 1/4 ≤ (c x + c y + c z)^2 := by nlinarith
      have h5 : 0 < γ^2*S := by positivity
      nlinarith
    linarith
  have h2 : ∑ x ∈ T, ∑ y ∈ T, ∑ z ∈ T, (1/(c x + c y + c z)/γ - 4/(γ^2*S)) =
      (∑ x ∈ T, ∑ y ∈ T, ∑ z ∈ T, 1/(c x + c y + c z))/γ - (T.card:ℝ)^3 * (4/(γ^2*S)) := by
    simp_rw [Finset.sum_sub_distrib, Finset.sum_const, nsmul_eq_mul, Finset.sum_div]
    --> ⊢ ∑ x ∈ T, ∑ x_1 ∈ T, ∑ x_2 ∈ T, 1 / (c x + c x_1 + c x_2) / γ - ↑T.card * (↑T.card * (↑T.card * (4 / (γ ^ 2 * S)))) = ∑ x ∈ T, ∑ x_1 ∈ T, ∑ i ∈ T, 1 / (c x + c x_1 + c i) / γ - ↑T.card ^ 3 * (4 / (γ ^ 2 * S))
    ring
  rw [h2] at h1
  --> h1 : (∑ x ∈ T, ∑ y ∈ T, ∑ z ∈ T, 1 / (c x + c y + c z)) / γ - ↑T.card ^ 3 * (4 / (γ ^ 2 * S)) ≤ …
  have h3 := mul_le_mul_of_nonneg_left h1 (pow_nonneg hw 3)
  --> h3 : w ^ 3 * ((∑ x ∈ T, ∑ y ∈ T, ∑ z ∈ T, 1 / (c x + c y + c z)) / γ - ↑T.card ^ 3 * (4 / (γ ^ 2 * S))) ≤ w ^ 3 * ∑ x ∈ T, ∫ (s : ℝ) in Ioc 0 S, ∑ y ∈ T, ∑ z ∈ T, rexp (-(γ * (c x + c y + c z)) * s)
  have h4 : w^3 * (T.card:ℝ)^3 = 1 := by rw [← mul_pow, hwT]; /-> ⊢ 1 ^ 3 = 1 -/ norm_num
  calc _ = w^3 * ((∑ x ∈ T, ∑ y ∈ T, ∑ z ∈ T, 1/(c x + c y + c z))/γ - (T.card:ℝ)^3 * (4/(γ^2*S))) := by
        linear_combination (4/(γ^2*S)) * h4
    _ ≤ _ := h3

lemma H3_int3 {ι : Type*} (T : Finset ι) (c : ι → ℝ) (hc : ∀ x ∈ T, 1/6 ≤ c x) (w γ1 γ2 γ3 γm S : ℝ) (hw : 0 ≤ w)
    (hwT : w * T.card = 1) (hγ : 0 < γm) (h1 : γm ≤ γ1) (h2 : γm ≤ γ2) (h3 : γm ≤ γ3) (hS : 0 < S) :
    (w^3 * ∑ x ∈ T, ∑ y ∈ T, ∑ z ∈ T, 1/(γ1 * c x + γ2 * c y + γ3 * c z)) - 4/(γm^2*S) ≤
      ∫ s in Ioc 0 S, (w * ∑ x ∈ T, exp (-γ1 * c x * s)) * (w * ∑ x ∈ T, exp (-γ2 * c x * s)) * (w * ∑ x ∈ T, exp (-γ3 * c x * s)) := by
  have e : ∀ s, (w * ∑ x ∈ T, exp (-γ1 * c x * s)) * (w * ∑ x ∈ T, exp (-γ2 * c x * s)) * (w * ∑ x ∈ T, exp (-γ3 * c x * s)) =
      w^3 * ∑ x ∈ T, ∑ y ∈ T, ∑ z ∈ T, exp (-(γ1 * c x + γ2 * c y + γ3 * c z)*s) := by
    intro s
    --> s : ℝ
    have : (w * ∑ x ∈ T, exp (-γ1 * c x * s)) * (w * ∑ x ∈ T, exp (-γ2 * c x * s)) * (w * ∑ x ∈ T, exp (-γ3 * c x * s)) =
        w^3 * ((∑ x ∈ T, exp (-γ1 * c x * s)) * ((∑ x ∈ T, exp (-γ2 * c x * s)) * (∑ x ∈ T, exp (-γ3 * c x * s)))) := by ring
    rw [this, Finset.sum_mul_sum, Finset.sum_mul_sum]
    --> ⊢ w ^ 3 * ∑ i ∈ T, ∑ j ∈ T, rexp (-γ1 * c i * s) * ∑ j_1 ∈ T, rexp (-γ2 * c j * s) * rexp (-γ3 * c j_1 * s) = …
    congr 1
    --> ⊢ ∑ i ∈ T, ∑ j ∈ T, rexp (-γ1 * c i * s) * ∑ j_1 ∈ T, rexp (-γ2 * c j * s) * rexp (-γ3 * c j_1 * s) = ∑ x ∈ T, ∑ y ∈ T, ∑ z ∈ T, rexp (-(γ1 * c x + γ2 * c y + γ3 * c z) * s)
    refine Finset.sum_congr rfl fun x _ => ?_
    --> x : ι;  x✝ : x ∈ T  ⊢ ∑ j ∈ T, rexp (-γ1 * c x * s) * … = …
    refine Finset.sum_congr rfl fun y _ => ?_
    --> y : ι;  x✝ : y ∈ T  ⊢ rexp (-γ1 * c x * s) * ∑ j ∈ T, rexp (-γ2 * c y * s) * rexp (-γ3 * c j * s) = …
    rw [Finset.mul_sum]
    --> ⊢ ∑ i ∈ T, rexp (-γ1 * c x * s) * (rexp (-γ2 * c y * s) * rexp (-γ3 * c i * s)) = …
    refine Finset.sum_congr rfl fun z _ => ?_
    --> z : ι;  x✝ : z ∈ T  ⊢ rexp (-γ1 * c x * s) * (rexp (-γ2 * c y * s) * rexp (-γ3 * c z * s)) = …
    rw [← exp_add, ← exp_add]; congr 1; /-> ⊢ -γ1 * c x * s + (-γ2 * c y * s + -γ3 * c z * s) = -(γ1 * c x + γ2 * c y + γ3 * c z) * s -/ ring
  simp_rw [e]
  --> ⊢ … ≤ ∫ (s : ℝ) in Ioc 0 S, w ^ 3 * ∑ x ∈ T, ∑ y ∈ T, ∑ z ∈ T, rexp (-(γ1 * c x + γ2 * c y + γ3 * c z) * s)
  have hI : ∀ C : ℝ, IntegrableOn (fun s => exp (-C*s)) (Ioc 0 S) := fun C =>
    (Continuous.integrableOn_Icc (by fun_prop)).mono_set Ioc_subset_Icc_self
  rw [integral_const_mul, integral_finsetSum _ fun x _ => integrable_finsetSum _ fun y _ =>
    integrable_finsetSum _ fun z _ => hI _]
  --> ⊢ … ≤ w ^ 3 * ∑ i ∈ T, ∫ (a : ℝ) in Ioc 0 S, ∑ i_1 ∈ T, ∑ i_2 ∈ T, rexp (-(γ1 * c i + γ2 * c i_1 + γ3 * c i_2) * a) ∂volume
  have k1 : ∑ x ∈ T, ∑ y ∈ T, ∑ z ∈ T, (1/(γ1 * c x + γ2 * c y + γ3 * c z) - 4/(γm^2*S)) ≤
      ∑ x ∈ T, ∫ s in Ioc 0 S, ∑ y ∈ T, ∑ z ∈ T, exp (-(γ1 * c x + γ2 * c y + γ3 * c z)*s) := by
    refine Finset.sum_le_sum fun x hx => ?_
    --> x : ι;  hx : x ∈ T
    --> ⊢ ∑ y ∈ T, ∑ z ∈ T, (1 / (γ1 * c x + γ2 * c y + γ3 * c z) - 4 / (γm ^ 2 * S)) ≤ ∫ (s : ℝ) in Ioc 0 S, ∑ y ∈ T, ∑ z ∈ T, rexp (-(γ1 * c x + γ2 * c y + γ3 * c z) * s)
    rw [integral_finsetSum _ fun y _ => integrable_finsetSum _ fun z _ => hI _]
    --> ⊢ … ≤ ∑ i ∈ T, ∫ (a : ℝ) in Ioc 0 S, ∑ i_1 ∈ T, rexp (-(γ1 * c x + γ2 * c i + γ3 * c i_1) * a) ∂volume
    refine Finset.sum_le_sum fun y hy => ?_
    --> y : ι;  hy : y ∈ T
    --> ⊢ … ≤ ∫ (a : ℝ) in Ioc 0 S, ∑ i ∈ T, rexp (-(γ1 * c x + γ2 * c y + γ3 * c i) * a) ∂volume
    rw [integral_finsetSum _ fun z _ => hI _]
    --> ⊢ … ≤ ∑ i ∈ T, ∫ (a : ℝ) in Ioc 0 S, … ∂volume
    refine Finset.sum_le_sum fun z hz => ?_
    --> z : ι;  hz : z ∈ T
    --> ⊢ … - 4 / (γm ^ 2 * S) ≤ ∫ (a : ℝ) in Ioc 0 S, rexp (-(γ1 * c x + γ2 * c y + γ3 * c z) * a) ∂volume
    have hx' := hc x hx; have hy' := hc y hy; have hz' := hc z hz
    --> hx' : 1 / 6 ≤ c x;  hy' : 1 / 6 ≤ c y;  hz' : 1 / 6 ≤ c z
    have hs : γm/2 ≤ γ1 * c x + γ2 * c y + γ3 * c z := by nlinarith
    have hC : 0 < γ1 * c x + γ2 * c y + γ3 * c z := by linarith
    refine le_trans ?_ (exp_int_lb _ S hC hS)
    --> ⊢ … ≤ 1 / (γ1 * c x + γ2 * c y + γ3 * c z) - 1 / ((γ1 * c x + γ2 * c y + γ3 * c z) ^ 2 * S)
    have a2 : 1/((γ1 * c x + γ2 * c y + γ3 * c z)^2*S) ≤ 4/(γm^2*S) := by
      rw [div_le_div_iff₀ (by positivity) (by positivity)]
      --> ⊢ 1 * (γm ^ 2 * S) ≤ 4 * ((γ1 * c x + γ2 * c y + γ3 * c z) ^ 2 * S)
      have : γm^2/4 ≤ (γ1 * c x + γ2 * c y + γ3 * c z)^2 := by nlinarith
      nlinarith
    linarith
  have k2 : ∑ x ∈ T, ∑ y ∈ T, ∑ z ∈ T, (1/(γ1 * c x + γ2 * c y + γ3 * c z) - 4/(γm^2*S)) =
      (∑ x ∈ T, ∑ y ∈ T, ∑ z ∈ T, 1/(γ1 * c x + γ2 * c y + γ3 * c z)) - (T.card:ℝ)^3 * (4/(γm^2*S)) := by
    simp_rw [Finset.sum_sub_distrib, Finset.sum_const, nsmul_eq_mul]
    --> ⊢ ∑ x ∈ T, ∑ x_1 ∈ T, ∑ x_2 ∈ T, 1 / (γ1 * c x + γ2 * c x_1 + γ3 * c x_2) - ↑T.card * (↑T.card * (↑T.card * (4 / (γm ^ 2 * S)))) = …
    ring
  rw [k2] at k1
  --> k1 : ∑ x ∈ T, ∑ y ∈ T, ∑ z ∈ T, … - ↑T.card ^ 3 * (4 / (γm ^ 2 * S)) ≤ …
  have k3 := mul_le_mul_of_nonneg_left k1 (pow_nonneg hw 3)
  --> k3 : w ^ 3 * (∑ x ∈ T, ∑ y ∈ T, ∑ z ∈ T, 1 / (γ1 * c x + γ2 * c y + γ3 * c z) - ↑T.card ^ 3 * (4 / (γm ^ 2 * S))) ≤ w ^ 3 * ∑ x ∈ T, ∫ (s : ℝ) in Ioc 0 S, ∑ y ∈ T, ∑ z ∈ T, rexp (-(γ1 * c x + γ2 * c y + γ3 * c z) * s)
  have k4 : w^3 * (T.card:ℝ)^3 = 1 := by rw [← mul_pow, hwT]; norm_num
  calc _ = w^3 * ((∑ x ∈ T, ∑ y ∈ T, ∑ z ∈ T, 1/(γ1 * c x + γ2 * c y + γ3 * c z)) - (T.card:ℝ)^3 * (4/(γm^2*S))) := by
        linear_combination (4/(γm^2*S)) * k4
    _ ≤ _ := k3
end

section
open MeasureTheory Real Set

def TT (M : ℕ) : Finset (ℕ × ℕ × ℕ) := Finset.range M ×ˢ Finset.range M ×ˢ Finset.range 2
noncomputable def cc (x : ℕ × ℕ × ℕ) : ℝ :=
  if x.2.2 = 0 then ((x.1:ℝ) - x.2.1)^2 + 1/6 else ((x.1:ℝ) + x.2.1 + 1)^2 + 1/6
noncomputable def Hs (M : ℕ) (γ s : ℝ) : ℝ := (1/(2*(M:ℝ)^2)) * ∑ x ∈ TT M, exp (-γ * cc x * s)

lemma TT_sum (M : ℕ) (f : ℕ × ℕ × ℕ → ℝ) :
    ∑ x ∈ TT M, f x = ∑ a ∈ Finset.range M, ∑ b ∈ Finset.range M, (f (a, b, 0) + f (a, b, 1)) := by
  unfold TT
  --> ⊢ ∑ x ∈ Finset.range M ×ˢ Finset.range M ×ˢ Finset.range 2, f x = …
  rw [Finset.sum_product]
  --> ⊢ ∑ x ∈ Finset.range M, ∑ y ∈ Finset.range M ×ˢ Finset.range 2, f (x, y) = …
  refine Finset.sum_congr rfl fun a _ => ?_
  --> a : ℕ;  x✝ : a ∈ Finset.range M
  --> ⊢ ∑ y ∈ Finset.range M ×ˢ Finset.range 2, f (a, y) = ∑ b ∈ Finset.range M, (f (a, b, 0) + f (a, b, 1))
  rw [Finset.sum_product]
  --> ⊢ ∑ x ∈ Finset.range M, ∑ y ∈ Finset.range 2, f (a, x, y) = ∑ b ∈ Finset.range M, (f (a, b, 0) + f (a, b, 1))
  refine Finset.sum_congr rfl fun b _ => ?_
  --> b : ℕ;  x✝ : b ∈ Finset.range M  ⊢ ∑ y ∈ Finset.range 2, f (a, b, y) = f (a, b, 0) + f (a, b, 1)
  simp [Finset.sum_range_succ]

lemma cc_ge (x : ℕ × ℕ × ℕ) : 1/6 ≤ cc x := by
  unfold cc; /-> ⊢ 1 / 6 ≤ if x.2.2 = 0 then (↑x.1 - ↑x.2.1) ^ 2 + 1 / 6 else (↑x.1 + ↑x.2.1 + 1) ^ 2 + 1 / 6 -/ split_ifs <;> nlinarith [sq_nonneg ((x.1:ℝ) - x.2.1), sq_nonneg ((x.1:ℝ) + x.2.1 + 1)]

lemma Z_lb (Λ : ℝ) (hL : 0 < Λ) (M J' : ℕ) (hM : 0 < M) (hJ' : 0 < J') (hJL : 2*((M*J' : ℕ):ℝ) ≤ Λ)
    (s Ss ε η : ℝ) (hs : 0 < s) (hsS : s ≤ Ss) (hε : 0 < ε) (hη : 0 ≤ η) :
    (√(4*Ss*ε + 6.448^2))⁻¹ * ((2*((M*J' : ℕ):ℝ)/Λ)^2 * Hs M ((π*(2*((M*J' : ℕ):ℝ)/Λ)/(M*6.448))^2) s) - η/6.448 ≤
      ∫ d, (exp (-ε*d^2) - η) * Fd Λ (M*J') s d := by
  set J := M*J' with hJd
  --> ⊢ (√(4 * Ss * ε + 6.448 ^ 2))⁻¹ * ((2 * ↑J / Λ) ^ 2 * Hs M ((π * (2 * ↑J / Λ) / (↑M * 6.448)) ^ 2) s) - η / 6.448 ≤ ∫ (d : ℝ), (rexp (-ε * d ^ 2) - η) * Fd Λ J s d
  have hM' : (0:ℝ) < M := by exact_mod_cast hM
  have hJ'' : (0:ℝ) < J' := by exact_mod_cast hJ'
  have hJr : (J:ℝ) = M * J' := by rw [hJd]; push_cast; /-> ⊢ ↑M * ↑J' = ↑M * ↑J' -/ ring
  set f : ℝ := 2*(J:ℝ)/Λ with hf
  --> ⊢ (√(4 * Ss * ε + 6.448 ^ 2))⁻¹ * (f ^ 2 * Hs M ((π * f / (↑M * 6.448)) ^ 2) s) - η / 6.448 ≤ …
  have hf0 : 0 < f := by rw [hf, hJr]; /-> ⊢ 0 < 2 * (↑M * ↑J') / Λ -/ positivity
  have iF := Fd_int Λ hL J hJL s hs
  --> iF : Integrable (Fd Λ J s) volume
  have ieF : Integrable (fun d => exp (-ε*d^2) * Fd Λ J s d) := by
    refine iF.bdd_mul (c := 1) ?_ (Filter.Eventually.of_forall fun d => ?_)
    --> ⊢ AEStronglyMeasurable (fun d => rexp (-ε * d ^ 2)) volume
    · have : Continuous (fun d : ℝ => exp (-ε*d^2)) := by fun_prop
      exact this.aestronglyMeasurable
    --> d : ℝ  ⊢ ‖rexp (-ε * d ^ 2)‖ ≤ 1
    · rw [Real.norm_eq_abs, abs_of_pos (exp_pos _)]
      --> ⊢ rexp (-ε * d ^ 2) ≤ 1
      exact exp_le_one_iff.mpr (by nlinarith [sq_nonneg d])
  have e0 : ∫ d, (exp (-ε*d^2) - η) * Fd Λ J s d = (∫ d, exp (-ε*d^2) * Fd Λ J s d) - η * ∫ d, Fd Λ J s d := by
    simp_rw [sub_mul]
    --> ⊢ ∫ (d : ℝ), rexp (-ε * d ^ 2) * Fd Λ J s d - η * Fd Λ J s d = …
    rw [integral_sub ieF (iF.const_mul η), integral_const_mul]
  have e1 : ∫ d, Fd Λ J s d ≤ 1/6.448 := by
    rw [← (g1L_int s hs).2]
    --> ⊢ ∫ (d : ℝ), Fd Λ J s d ≤ ∫ (d : ℝ), g1 s (6.448 * d)
    exact integral_mono iF (g1L_int s hs).1 (fun d => Fd_le Λ hL J hJL s d)
  set β := ε + 6.448^2/(4*s) with hβd
  have hβ : 0 < β := by positivity
  have h4sβ : 4*s*β = 4*s*ε + 6.448^2 := by rw [hβd]; /-> ⊢ 4 * s * (ε + 6.448 ^ 2 / (4 * s)) = 4 * s * ε + 6.448 ^ 2 -/ field_simp
  set θ := (2*π/Λ)^2/(4*β) with hθd
  have hθ : 0 ≤ θ := by positivity
  have e2 := Fd_gauss Λ J s ε hs hε
  --> e2 : ∫ (d : ℝ), rexp (-ε * d ^ 2) * Fd Λ J s d = (√(4 * π * s))⁻¹ * √(π / (ε + 6.448 ^ 2 / (4 * s))) * (2 / Λ ^ 2 * ∑ j, ∑ l, (rexp (-(2 * π / Λ * (↑↑j - ↑↑l)) ^ 2 / (4 * (ε + 6.448 ^ 2 / (4 * s)))) + rexp (-(2 * π / Λ * (↑↑j + ↑↑l + 1)) ^ 2 / (4 * (ε + 6.448 ^ 2 / (4 * s))))))
  rw [← hβd] at e2
  --> e2 : … = (√(4 * π * s))⁻¹ * √(π / β) * (2 / Λ ^ 2 * ∑ j, ∑ l, (rexp (-(2 * π / Λ * (↑↑j - ↑↑l)) ^ 2 / (4 * β)) + rexp (-(2 * π / Λ * (↑↑j + ↑↑l + 1)) ^ 2 / (4 * β))))
  have e3 : ∑ j : Fin J, ∑ l : Fin J,
      (exp (-(2*π/Λ*(((j:ℕ):ℝ) - (l:ℕ)))^2/(4*β)) + exp (-(2*π/Λ*(((j:ℕ):ℝ) + (l:ℕ) + 1))^2/(4*β))) =
      ∑ j ∈ Finset.range J, ∑ l ∈ Finset.range J, (exp (-θ*((j:ℝ)-l)^2) + exp (-θ*((j:ℝ)+l+1)^2)) := by
    rw [← Fin.sum_univ_eq_sum_range (fun j => ∑ l ∈ Finset.range J, (exp (-θ*((j:ℝ)-l)^2) + exp (-θ*((j:ℝ)+l+1)^2)))]
    --> ⊢ … = ∑ i, ∑ l ∈ Finset.range J, (rexp (-θ * (↑↑i - ↑l) ^ 2) + rexp (-θ * (↑↑i + ↑l + 1) ^ 2))
    refine Finset.sum_congr rfl fun j _ => ?_
    --> j : Fin J;  x✝ : j ∈ Finset.univ
    --> ⊢ … = ∑ l ∈ Finset.range J, (rexp (-θ * (↑↑j - ↑l) ^ 2) + rexp (-θ * (↑↑j + ↑l + 1) ^ 2))
    rw [← Fin.sum_univ_eq_sum_range (fun l => (exp (-θ*(((j:ℕ):ℝ)-l)^2) + exp (-θ*(((j:ℕ):ℝ)+l+1)^2)))]
    --> ⊢ … = ∑ i, (rexp (-θ * (↑↑j - ↑↑i) ^ 2) + rexp (-θ * (↑↑j + ↑↑i + 1) ^ 2))
    refine Finset.sum_congr rfl fun l _ => ?_
    --> l : Fin J;  x✝ : l ∈ Finset.univ
    --> ⊢ … + … = rexp (-θ * (↑↑j - ↑↑l) ^ 2) + rexp (-θ * (↑↑j + ↑↑l + 1) ^ 2)
    congr 2 <;> (rw [hθd]; ring)
  rw [e3] at e2
  --> e2 : … = (√(4 * π * s))⁻¹ * √(π / β) * (2 / Λ ^ 2 * ∑ j ∈ Finset.range J, ∑ l ∈ Finset.range J, (rexp (-θ * (↑j - ↑l) ^ 2) + rexp (-θ * (↑j + ↑l + 1) ^ 2)))
  have e4 := jensen_blocks M J' θ hθ
  --> e4 : ↑J' ^ 2 * ∑ a ∈ Finset.range M, ∑ b ∈ Finset.range M, (rexp (-θ * ↑J' ^ 2 * ((↑a - ↑b) ^ 2 + 1 / 6)) + rexp (-θ * ↑J' ^ 2 * ((↑a + ↑b + 1) ^ 2 + 1 / 6))) ≤ ∑ j ∈ Finset.range (M * J'), ∑ l ∈ Finset.range (M * J'), (rexp (-θ * (↑j - ↑l) ^ 2) + rexp (-θ * (↑j + ↑l + 1) ^ 2))
  have hθγ : θ * (J':ℝ)^2 ≤ (π*f/(M*6.448))^2 * s := by
    have : θ * (J':ℝ)^2 = (π*f/M)^2 * (s/(4*s*β)) := by rw [hθd, hf, hJr]; /-> ⊢ (2 * π / Λ) ^ 2 / (4 * β) * ↑J' ^ 2 = (π * (2 * (↑M * ↑J') / Λ) / ↑M) ^ 2 * (s / (4 * s * β)) -/ field_simp
    rw [this, h4sβ, div_pow, div_pow, mul_pow (M:ℝ)]
    --> ⊢ (π * f) ^ 2 / ↑M ^ 2 * (s / (4 * s * ε + 6.448 ^ 2)) ≤ (π * f) ^ 2 / (↑M ^ 2 * 6.448 ^ 2) * s
    have h5 : s/(4*s*ε + 6.448^2) ≤ s/6.448^2 := by
      apply div_le_div_of_nonneg_left hs.le (by positivity); /-> ⊢ 6.448 ^ 2 ≤ 4 * s * ε + 6.448 ^ 2 -/ nlinarith [mul_pos hs hε]
    calc (π*f)^2/(M:ℝ)^2 * (s/(4*s*ε + 6.448^2)) ≤ (π*f)^2/(M:ℝ)^2 * (s/6.448^2) :=
          mul_le_mul_of_nonneg_left h5 (by positivity)
      _ = _ := by field_simp
  have e5 : ∑ x ∈ TT M, exp (-(π*f/(M*6.448))^2 * cc x * s) ≤
      ∑ a ∈ Finset.range M, ∑ b ∈ Finset.range M, (exp (-θ*(J':ℝ)^2*(((a:ℝ)-b)^2+1/6)) + exp (-θ*(J':ℝ)^2*(((a:ℝ)+b+1)^2+1/6))) := by
    rw [TT_sum]
    --> ⊢ ∑ a ∈ Finset.range M, ∑ b ∈ Finset.range M, (rexp (-(π * f / (↑M * 6.448)) ^ 2 * cc (a, b, 0) * s) + rexp (-(π * f / (↑M * 6.448)) ^ 2 * cc (a, b, 1) * s)) ≤ …
    refine Finset.sum_le_sum fun a _ => Finset.sum_le_sum fun b _ => add_le_add ?_ ?_
    --> a : ℕ;  x✝¹ : a ∈ Finset.range M;  b : ℕ;  x✝ : b ∈ Finset.range M
    --> ⊢ rexp (-(π * f / (↑M * 6.448)) ^ 2 * cc (a, b, 0) * s) ≤ rexp (-θ * ↑J' ^ 2 * ((↑a - ↑b) ^ 2 + 1 / 6))
    · apply exp_le_exp.mpr
      --> ⊢ -(π * f / (↑M * 6.448)) ^ 2 * cc (a, b, 0) * s ≤ -θ * ↑J' ^ 2 * ((↑a - ↑b) ^ 2 + 1 / 6)
      simp only [cc, if_true]
      --> ⊢ -(π * f / (↑M * 6.448)) ^ 2 * ((↑a - ↑b) ^ 2 + 1 / 6) * s ≤ -θ * ↑J' ^ 2 * ((↑a - ↑b) ^ 2 + 1 / 6)
      have : 0 ≤ ((a:ℝ)-b)^2+1/6 := by positivity
      nlinarith
    --> a : ℕ;  x✝¹ : a ∈ Finset.range M;  b : ℕ;  x✝ : b ∈ Finset.range M
    --> ⊢ rexp (-(π * f / (↑M * 6.448)) ^ 2 * cc (a, b, 1) * s) ≤ rexp (-θ * ↑J' ^ 2 * ((↑a + ↑b + 1) ^ 2 + 1 / 6))
    · apply exp_le_exp.mpr
      --> ⊢ -(π * f / (↑M * 6.448)) ^ 2 * cc (a, b, 1) * s ≤ -θ * ↑J' ^ 2 * ((↑a + ↑b + 1) ^ 2 + 1 / 6)
      simp only [cc, one_ne_zero, if_false]
      --> ⊢ -(π * f / (↑M * 6.448)) ^ 2 * ((↑a + ↑b + 1) ^ 2 + 1 / 6) * s ≤ -θ * ↑J' ^ 2 * ((↑a + ↑b + 1) ^ 2 + 1 / 6)
      have : 0 ≤ ((a:ℝ)+b+1)^2+1/6 := by positivity
      nlinarith
  have hpref : (√(4*Ss*ε + 6.448^2))⁻¹ ≤ (√(4*π*s))⁻¹ * √(π/β) := by
    have : (√(4*π*s))⁻¹ * √(π/β) = (√(4*s*β))⁻¹ := by
      rw [← sqrt_inv, ← sqrt_inv, ← sqrt_mul (by positivity)]
      --> ⊢ √((4 * π * s)⁻¹ * (π / β)) = √(4 * s * β)⁻¹
      congr 1; /-> ⊢ (4 * π * s)⁻¹ * (π / β) = (4 * s * β)⁻¹ -/ field_simp
    rw [this, h4sβ]
    --> ⊢ (√(4 * Ss * ε + 6.448 ^ 2))⁻¹ ≤ (√(4 * s * ε + 6.448 ^ 2))⁻¹
    apply inv_anti₀ (by positivity)
    --> ⊢ √(4 * s * ε + 6.448 ^ 2) ≤ √(4 * Ss * ε + 6.448 ^ 2)
    apply sqrt_le_sqrt
    --> ⊢ 4 * s * ε + 6.448 ^ 2 ≤ 4 * Ss * ε + 6.448 ^ 2
    nlinarith
  have hsum0 : 0 ≤ ∑ x ∈ TT M, exp (-(π*f/(M*6.448))^2 * cc x * s) := Finset.sum_nonneg fun _ _ => (exp_pos _).le
  have e6 : f^2 * Hs M ((π*f/(M*6.448))^2) s ≤ (2/Λ^2) *
      ∑ j ∈ Finset.range J, ∑ l ∈ Finset.range J, (exp (-θ*((j:ℝ)-l)^2) + exp (-θ*((j:ℝ)+l+1)^2)) := by
    unfold Hs
    --> ⊢ f ^ 2 * (1 / (2 * ↑M ^ 2) * ∑ x ∈ TT M, rexp (-(π * f / (↑M * 6.448)) ^ 2 * cc x * s)) ≤ …
    have h7 := mul_le_mul_of_nonneg_left (e5.trans' le_rfl) (by positivity : (0:ℝ) ≤ (J':ℝ)^2)
    --> h7 : ↑J' ^ 2 * ∑ x ∈ TT M, rexp (-(π * f / (↑M * 6.448)) ^ 2 * cc x * s) ≤ ↑J' ^ 2 * ∑ a ∈ Finset.range M, ∑ b ∈ Finset.range M, (rexp (-θ * ↑J' ^ 2 * ((↑a - ↑b) ^ 2 + 1 / 6)) + rexp (-θ * ↑J' ^ 2 * ((↑a + ↑b + 1) ^ 2 + 1 / 6)))
    have h8 := h7.trans e4
    --> h8 : ↑J' ^ 2 * ∑ x ∈ TT M, rexp (-(π * f / (↑M * 6.448)) ^ 2 * cc x * s) ≤ ∑ j ∈ Finset.range (M * J'), ∑ l ∈ Finset.range (M * J'), (rexp (-θ * (↑j - ↑l) ^ 2) + rexp (-θ * (↑j + ↑l + 1) ^ 2))
    have h9 : f^2 * (1/(2*(M:ℝ)^2)) = (2/Λ^2) * (J':ℝ)^2 := by rw [hf, hJr]; /-> ⊢ (2 * (↑M * ↑J') / Λ) ^ 2 * (1 / (2 * ↑M ^ 2)) = 2 / Λ ^ 2 * ↑J' ^ 2 -/ field_simp
    rw [← mul_assoc, h9, mul_assoc]
    --> ⊢ 2 / Λ ^ 2 * (↑J' ^ 2 * …) ≤ …
    exact mul_le_mul_of_nonneg_left h8 (by positivity)
  have hH0 : 0 ≤ f^2 * Hs M ((π*f/(M*6.448))^2) s := by unfold Hs; /-> ⊢ 0 ≤ f ^ 2 * (1 / (2 * ↑M ^ 2) * ∑ x ∈ TT M, rexp (-(π * f / (↑M * 6.448)) ^ 2 * cc x * s)) -/ positivity
  rw [e0, e2]
  --> ⊢ … ≤ (√(4 * π * s))⁻¹ * √(π / β) * (2 / Λ ^ 2 * ∑ j ∈ Finset.range J, ∑ l ∈ Finset.range J, (rexp (-θ * (↑j - ↑l) ^ 2) + rexp (-θ * (↑j + ↑l + 1) ^ 2))) - η * ∫ (d : ℝ), Fd Λ J s d
  have h10 : (√(4*Ss*ε + 6.448^2))⁻¹ * (f^2 * Hs M ((π*f/(M*6.448))^2) s) ≤ (√(4*π*s))⁻¹ * √(π/β) * ((2/Λ^2) *
      ∑ j ∈ Finset.range J, ∑ l ∈ Finset.range J, (exp (-θ*((j:ℝ)-l)^2) + exp (-θ*((j:ℝ)+l+1)^2))) :=
    mul_le_mul hpref e6 hH0 (by positivity)
  have h11 : η * ∫ d, Fd Λ J s d ≤ η/6.448 := by
    calc η * ∫ d, Fd Λ J s d ≤ η * (1/6.448) := mul_le_mul_of_nonneg_left e1 hη
      _ = _ := by ring
  linarith
end

section
open MeasureTheory Real Set

noncomputable def Xs (up : ℕ) {N : ℕ} (φ : Fin N → Space → ℝ) (s : ℝ) : ℝ :=
  ∑ j, ∑ l, sS up j l * ∫ u, ∫ v, (φ j u * φ l u) * (φ j v * φ l v) * hk s (‖u - v‖^2)

lemma pot_bound' {up N : ℕ} {φ : Fin N → Space → ℝ} (h : Orb up φ) (n : ℕ) (m0 : ℝ)
    (hsup : ∀ y, |dens φ y - bB n y| ≤ ((6.448:ℝ)^3)⁻¹)
    (hm : ∫ y, |dens φ y - bB n y| ≤ m0) (S : ℝ) (hS : 0 < S)
    (xlb : ℝ → ℝ) (Ss : ℝ) (hx : ∀ s ∈ Ioc 0 Ss, xlb s ≤ Xs up φ s) (hxi : IntegrableOn xlb (Ioc 0 Ss)) :
    ∫ s in Ioi 0, (P1 up φ s - W2 φ n s + W3 n s / 2) ≤
      (((6.448:ℝ)^3)⁻¹ * m0 / 2) * S + 2 * (((4*π)^(3/2:ℝ))⁻¹ * (m0 * m0) / 2) * S^(-1/2:ℝ)
        - (∫ s in Ioc 0 Ss, xlb s) / 2 := by
  have hb : Integrable (bB n) := (tens_integrable _ fun _ => ind_integrable _ _).const_mul _
  have hν : Integrable (fun y => dens φ y - bB n y) := h.dens_int.sub hb
  have hm0 : 0 ≤ ∫ y, |dens φ y - bB n y| := integral_nonneg fun _ => abs_nonneg _
  have c1 : IntegrableOn (W3 n) (Ioi 0) := (self_rep n).1
  have hf : IntegrableOn (fun s => P1 up φ s - W2 φ n s + W3 n s / 2) (Ioi 0) :=
    ((pair_total h).2.1.sub (bg_total h n).2.1).add (c1.div_const 2)
  set xt : ℝ → ℝ := (Ioc 0 Ss).indicator (fun s => xlb s / 2) with hxt
  have hxi2 : IntegrableOn (fun s => xlb s / 2) (Ioc 0 Ss) volume := Integrable.div_const hxi 2
  have hxti : IntegrableOn xt (Ioi 0) := (hxi2.integrable_indicator measurableSet_Ioc).integrableOn
  have hxtv : ∫ s in Ioi 0, xt s = (∫ s in Ioc 0 Ss, xlb s) / 2 := by
    rw [hxt, setIntegral_indicator measurableSet_Ioc, inter_eq_self_of_subset_right Ioc_subset_Ioi_self, integral_div]
  have hle : ∀ s, 0 < s → (P1 up φ s - W2 φ n s + W3 n s / 2) + xt s ≤
      Bf (fun y => |dens φ y - bB n y|) (fun y => |dens φ y - bB n y|) s / 2 := by
    intro s hs
    --> s : ℝ;  hs : 0 < s
    have h3 : 0 ≤ Xs up φ s :=
      Finset.sum_nonneg fun j _ => Finset.sum_nonneg fun l _ => mul_nonneg (sS_nonneg up j l) (X_nonneg _ (h.int2 j l) s hs)
    have h3' : xt s ≤ Xs up φ s / 2 := by
      by_cases hm : s ∈ Ioc 0 Ss
      --> hm : s ∈ Ioc 0 Ss
      · rw [hxt, indicator_of_mem hm]; /-> ⊢ xlb s / 2 ≤ Xs up φ s / 2 -/ linarith [hx s hm]
      --> hm : s ∉ Ioc 0 Ss
      · rw [hxt, indicator_of_notMem hm]; /-> ⊢ 0 ≤ Xs up φ s / 2 -/ linarith
    have h4 := Bf_quad (dens φ) (bB n) h.dens_int hb s hs
    --> h4 : Bf (dens φ) (dens φ) s - 2 * Bf (bB n) (dens φ) s + Bf (bB n) (bB n) s = Bf (fun y => dens φ y - bB n y) (fun y => dens φ y - bB n y) s
    have h5 := Bf_abs _ hν s hs
    --> h5 : Bf (fun y => dens φ y - bB n y) (fun y => dens φ y - bB n y) s ≤ Bf (fun y => |dens φ y - bB n y|) (fun y => |dens φ y - bB n y|) s
    rw [W2_eq, W3_eq]
    --> ⊢ P1 up φ s - Bf (bB n) (dens φ) s + Bf (bB n) (bB n) s / 2 + xt s ≤ …
    have h6 : P1 up φ s = Bf (dens φ) (dens φ) s / 2 - Xs up φ s / 2 := by unfold P1 Bf Xs; /-> ⊢ ((∫ (u : Space) (v : Space), dens φ u * dens φ v * hk s (‖u - v‖ ^ 2)) - ∑ j, ∑ l, sS up j l * ∫ (u : Space) (v : Space), φ j u * φ l u * (φ j v * φ l v) * hk s (‖u - v‖ ^ 2)) / 2 = (∫ (u : Space) (v : Space), dens φ u * dens φ v * hk s (‖u - v‖ ^ 2)) / 2 - (∑ j, ∑ l, sS up j l * ∫ (u : Space) (v : Space), φ j u * φ l u * (φ j v * φ l v) * hk s (‖u - v‖ ^ 2)) / 2 -/ ring
    linarith
  have hfx : IntegrableOn (fun s => (P1 up φ s - W2 φ n s + W3 n s / 2) + xt s) (Ioi 0) := hf.add hxti
  have key := lemDom' _ hfx (((6.448:ℝ)^3)⁻¹ * m0 / 2) (((4*π)^(3/2:ℝ))⁻¹ * (m0 * m0) / 2)
    (fun s hs => (hle s hs).trans ?_) (fun s hs => (hle s hs).trans ?_) S hS
  --> key : ∫ (s : ℝ) in Ioi 0, P1 up φ s - W2 φ n s + W3 n s / 2 + xt s ≤ (6.448 ^ 3)⁻¹ * m0 / 2 * S + 2 * (((4 * π) ^ (3 / 2))⁻¹ * (m0 * m0) / 2) * S ^ (-1 / 2)
  · rw [integral_add hf hxti, hxtv] at key
    --> key : (∫ (a : ℝ) in Ioi 0, P1 up φ a - W2 φ n a + W3 n a / 2) + (∫ (s : ℝ) in Ioc 0 Ss, xlb s) / 2 ≤ …
    linarith
  --> s : ℝ;  hs : 0 < s
  --> ⊢ Bf (fun y => |dens φ y - bB n y|) (fun y => |dens φ y - bB n y|) s / 2 ≤ (6.448 ^ 3)⁻¹ * m0 / 2
  · have := Wb1 _ _ (fun y => abs_nonneg (dens φ y - bB n y)) (fun y => abs_nonneg (dens φ y - bB n y)) hν.abs _ hsup s hs
    --> this : ∫ (u : Space) (v : Space), |dens φ u - bB n u| * |dens φ v - bB n v| * hk s (‖u - v‖ ^ 2) ≤ (6.448 ^ 3)⁻¹ * ∫ (u : Space), |dens φ u - bB n u|
    unfold Bf
    --> ⊢ (∫ (u : Space) (v : Space), (fun y => |dens φ y - bB n y|) u * (fun y => |dens φ y - bB n y|) v * hk s (‖u - v‖ ^ 2)) / 2 ≤ (6.448 ^ 3)⁻¹ * m0 / 2
    have h7 : ((6.448:ℝ)^3)⁻¹ * ∫ y, |dens φ y - bB n y| ≤ ((6.448:ℝ)^3)⁻¹ * m0 :=
      mul_le_mul_of_nonneg_left hm (by positivity)
    linarith
  --> s : ℝ;  hs : 0 < s
  --> ⊢ Bf (fun y => |dens φ y - bB n y|) (fun y => |dens φ y - bB n y|) s / 2 ≤ ((4 * π) ^ (3 / 2))⁻¹ * (m0 * m0) / 2 * s ^ (-3 / 2)
  · have := Wb2 _ _ (fun y => abs_nonneg (dens φ y - bB n y)) (fun y => abs_nonneg (dens φ y - bB n y)) hν.abs hν.abs s hs
    --> this : ∫ (u : Space) (v : Space), |dens φ u - bB n u| * |dens φ v - bB n v| * hk s (‖u - v‖ ^ 2) ≤ ((4 * π) ^ (3 / 2))⁻¹ * ((∫ (u : Space), |dens φ u - bB n u|) * ∫ (v : Space), |dens φ v - bB n v|) * s ^ (-3 / 2)
    unfold Bf
    --> ⊢ (∫ (u : Space) (v : Space), (fun y => |dens φ y - bB n y|) u * (fun y => |dens φ y - bB n y|) v * hk s (‖u - v‖ ^ 2)) / 2 ≤ …
    have h8 : (∫ y, |dens φ y - bB n y|) * (∫ y, |dens φ y - bB n y|) ≤ m0 * m0 :=
      mul_le_mul hm hm hm0 (hm0.trans hm)
    have h9 : 0 ≤ ((4*π)^(3/2:ℝ))⁻¹ := by positivity
    have h10 : 0 ≤ s^(-3/2:ℝ) := by positivity
    have h11 : ((4*π)^(3/2:ℝ))⁻¹ * ((∫ y, |dens φ y - bB n y|) * (∫ y, |dens φ y - bB n y|)) * s^(-3/2:ℝ) ≤
        ((4*π)^(3/2:ℝ))⁻¹ * (m0 * m0) * s^(-3/2:ℝ) :=
      mul_le_mul_of_nonneg_right (mul_le_mul_of_nonneg_left h8 h9) h10
    linarith

lemma cube_mono {a b : ℝ} (h : a ≤ b) : a^3 ≤ b^3 := (Odd.strictMono_pow (by decide : Odd 3)).monotone h

lemma Hs_le_one (M : ℕ) (hM : 0 < M) (γ s : ℝ) (hγ : 0 ≤ γ) (hs : 0 ≤ s) : Hs M γ s ≤ 1 ∧ 0 ≤ Hs M γ s := by
  have hM' : (0:ℝ) < M := by exact_mod_cast hM
  unfold Hs
  --> ⊢ 1 / (2 * ↑M ^ 2) * ∑ x ∈ TT M, rexp (-γ * cc x * s) ≤ 1 ∧ 0 ≤ 1 / (2 * ↑M ^ 2) * ∑ x ∈ TT M, rexp (-γ * cc x * s)
  constructor
  --> ⊢ 1 / (2 * ↑M ^ 2) * ∑ x ∈ TT M, rexp (-γ * cc x * s) ≤ 1
  · have : ∑ x ∈ TT M, exp (-γ * cc x * s) ≤ ∑ _x ∈ TT M, (1:ℝ) := by
      refine Finset.sum_le_sum fun x _ => exp_le_one_iff.mpr ?_
      --> x : ℕ × ℕ × ℕ;  x✝ : x ∈ TT M  ⊢ -γ * cc x * s ≤ 0
      have := cc_ge x
      --> this : 1 / 6 ≤ cc x
      have h2 : 0 ≤ γ * cc x * s := by positivity
      linarith
    have hcard : ((TT M).card : ℝ) = 2*(M:ℝ)^2 := by simp [TT]; /-> ⊢ ↑M * (↑M * 2) = 2 * ↑M ^ 2 -/ ring
    rw [Finset.sum_const, nsmul_eq_mul, mul_one, hcard] at this
    --> this : ∑ x ∈ TT M, rexp (-γ * cc x * s) ≤ 2 * ↑M ^ 2
    calc _ ≤ 1/(2*(M:ℝ)^2) * (2*(M:ℝ)^2) := mul_le_mul_of_nonneg_left this (by positivity)
      _ = 1 := by field_simp
  --> ⊢ 0 ≤ 1 / (2 * ↑M ^ 2) * ∑ x ∈ TT M, rexp (-γ * cc x * s)
  · have : 0 ≤ ∑ x ∈ TT M, exp (-γ * cc x * s) := Finset.sum_nonneg fun _ _ => (exp_pos _).le
    positivity

lemma prod3_lb (Y1 Y2 Y3 A1 A2 A3 I e : ℝ) (hI : 0 ≤ I) (he : 0 ≤ e)
    (a1 : 0 ≤ A1 ∧ A1 ≤ 1) (a2 : 0 ≤ A2 ∧ A2 ≤ 1) (a3 : 0 ≤ A3 ∧ A3 ≤ 1)
    (y1 : 0 ≤ Y1 ∧ I * (A1 - e) ≤ Y1) (y2 : 0 ≤ Y2 ∧ I * (A2 - e) ≤ Y2) (y3 : 0 ≤ Y3 ∧ I * (A3 - e) ≤ Y3) :
    I^3 * (A1 * A2 * A3 - 3 * e) ≤ Y1 * Y2 * Y3 := by
  set B1 := max (A1 - e) 0
  set B2 := max (A2 - e) 0
  set B3 := max (A3 - e) 0
  have b1 : 0 ≤ B1 ∧ B1 ≤ A1 ∧ A1 - B1 ≤ e := ⟨le_max_right _ _, max_le (by linarith) a1.1, by linarith [le_max_left (A1 - e) 0]⟩
  have b2 : 0 ≤ B2 ∧ B2 ≤ A2 ∧ A2 - B2 ≤ e := ⟨le_max_right _ _, max_le (by linarith) a2.1, by linarith [le_max_left (A2 - e) 0]⟩
  have b3 : 0 ≤ B3 ∧ B3 ≤ A3 ∧ A3 - B3 ≤ e := ⟨le_max_right _ _, max_le (by linarith) a3.1, by linarith [le_max_left (A3 - e) 0]⟩
  have z1 : I * B1 ≤ Y1 := by
    rcases max_cases (A1 - e) 0 with h | h
    --> h : max (A1 - e) 0 = A1 - e ∧ 0 ≤ A1 - e
    · simp only [B1, h.1]; /-> ⊢ I * (A1 - e) ≤ Y1 -/ exact y1.2
    --> h : max (A1 - e) 0 = 0 ∧ A1 - e < 0
    · simp only [B1, h.1, mul_zero]; /-> ⊢ 0 ≤ Y1 -/ exact y1.1
  have z2 : I * B2 ≤ Y2 := by
    rcases max_cases (A2 - e) 0 with h | h
    --> h : max (A2 - e) 0 = A2 - e ∧ 0 ≤ A2 - e
    · simp only [B2, h.1]; /-> ⊢ I * (A2 - e) ≤ Y2 -/ exact y2.2
    --> h : max (A2 - e) 0 = 0 ∧ A2 - e < 0
    · simp only [B2, h.1, mul_zero]; /-> ⊢ 0 ≤ Y2 -/ exact y2.1
  have z3 : I * B3 ≤ Y3 := by
    rcases max_cases (A3 - e) 0 with h | h
    --> h : max (A3 - e) 0 = A3 - e ∧ 0 ≤ A3 - e
    · simp only [B3, h.1]; /-> ⊢ I * (A3 - e) ≤ Y3 -/ exact y3.2
    --> h : max (A3 - e) 0 = 0 ∧ A3 - e < 0
    · simp only [B3, h.1, mul_zero]; /-> ⊢ 0 ≤ Y3 -/ exact y3.1
  have p1 : (I * B1) * (I * B2) * (I * B3) ≤ Y1 * Y2 * Y3 :=
    mul_le_mul (mul_le_mul z1 z2 (mul_nonneg hI b2.1) y1.1) z3 (mul_nonneg hI b3.1) (mul_nonneg y1.1 y2.1)
  have p2 : A1 * A2 * A3 - 3 * e ≤ B1 * B2 * B3 := by
    have t1 : (A1 - B1) * (A2 * A3) ≤ e * 1 :=
      mul_le_mul b1.2.2 (mul_le_one₀ a2.2 a3.1 a3.2) (mul_nonneg a2.1 a3.1) he
    have t2 : (A2 - B2) * (B1 * A3) ≤ e * 1 :=
      mul_le_mul b2.2.2 (mul_le_one₀ (b1.2.1.trans a1.2) a3.1 a3.2) (mul_nonneg b1.1 a3.1) he
    have t3 : (A3 - B3) * (B1 * B2) ≤ e * 1 :=
      mul_le_mul b3.2.2 (mul_le_one₀ (b1.2.1.trans a1.2) b2.1 (b2.2.1.trans a2.2)) (mul_nonneg b1.1 b2.1) he
    nlinarith
  have p3 : I^3 * (A1 * A2 * A3 - 3 * e) ≤ I^3 * (B1 * B2 * B3) := mul_le_mul_of_nonneg_left p2 (by positivity)
  calc _ ≤ I^3 * (B1 * B2 * B3) := p3
    _ = (I * B1) * (I * B2) * (I * B3) := by ring
    _ ≤ _ := p1

/-- one-dimensional factor -/
lemma Y_lb (Λ : ℝ) (hL : 0 < Λ) (M J' : ℕ) (hM : 0 < M) (hJ' : 0 < J') (hJL : 2*((M*J' : ℕ):ℝ) ≤ Λ) (δ : ℝ) (hδ : 0 < δ)
    (s Ss ε c : ℝ) (hs : 0 < s) (hsS : s ≤ Ss) (hε : 0 < ε) (hc : 0 ≤ c) (hI : δ + c ≤ Λ - δ - c) :
    0 ≤ (∑ i, ∑ i', y1 (fun t => u1 Λ δ (M*J') i t * u1 Λ δ (M*J') i' t) s) ∧
    (Λ - 2*δ - 2*c) * ((√(4*Ss*ε + 6.448^2))⁻¹ * ((2*((M*J' : ℕ):ℝ)/Λ)^2 * Hs M ((π*(2*((M*J' : ℕ):ℝ)/Λ)/(M*6.448))^2) s)
      - exp (-ε*c^2)/6.448) ≤ ∑ i, ∑ i', y1 (fun t => u1 Λ δ (M*J') i t * u1 Λ δ (M*J') i' t) s := by
  rw [Y_eq Λ hL _ δ hδ s hs]
  --> ⊢ 0 ≤ ∫ (p : ℝ × ℝ), chi Λ δ p.1 ^ 2 * chi Λ δ p.2 ^ 2 * (Dk Λ (M * J') (p.1 - p.2) ^ 2 * g1 s (6.448 * (p.1 - p.2))) ∂volume.prod volume ∧ … ≤ ∫ (p : ℝ × ℝ), chi Λ δ p.1 ^ 2 * chi Λ δ p.2 ^ 2 * (Dk Λ (M * J') (p.1 - p.2) ^ 2 * g1 s (6.448 * (p.1 - p.2))) ∂volume.prod volume
  constructor
  --> ⊢ 0 ≤ ∫ (p : ℝ × ℝ), chi Λ δ p.1 ^ 2 * chi Λ δ p.2 ^ 2 * (Dk Λ (M * J') (p.1 - p.2) ^ 2 * g1 s (6.448 * (p.1 - p.2))) ∂volume.prod volume
  · exact integral_nonneg fun p => mul_nonneg (by positivity) (mul_nonneg (by positivity) (g1_nonneg _ _))
  --> ⊢ (Λ - 2 * δ - 2 * c) * ((√(4 * Ss * ε + 6.448 ^ 2))⁻¹ * ((2 * ↑(M * J') / Λ) ^ 2 * Hs M ((π * (2 * ↑(M * J') / Λ) / (↑M * 6.448)) ^ 2) s) - rexp (-ε * c ^ 2) / 6.448) ≤ ∫ (p : ℝ × ℝ), chi Λ δ p.1 ^ 2 * chi Λ δ p.2 ^ 2 * (Dk Λ (M * J') (p.1 - p.2) ^ 2 * g1 s (6.448 * (p.1 - p.2))) ∂volume.prod volume
  · have h1 := window_lb Λ hL (M*J') hJL δ hδ s hs ε c hε hc hI
    --> h1 : (Λ - 2 * δ - 2 * c) * ∫ (d : ℝ), (rexp (-ε * d ^ 2) - rexp (-ε * c ^ 2)) * Fd Λ (M * J') s d ≤ ∫ (p : ℝ × ℝ), chi Λ δ p.1 ^ 2 * chi Λ δ p.2 ^ 2 * (Dk Λ (M * J') (p.1 - p.2) ^ 2 * g1 s (6.448 * (p.1 - p.2))) ∂volume.prod volume
    have h2 := Z_lb Λ hL M J' hM hJ' hJL s Ss ε (exp (-ε*c^2)) hs hsS hε (exp_pos _).le
    --> h2 : (√(4 * Ss * ε + 6.448 ^ 2))⁻¹ * ((2 * ↑(M * J') / Λ) ^ 2 * Hs M ((π * (2 * ↑(M * J') / Λ) / (↑M * 6.448)) ^ 2) s) - rexp (-ε * c ^ 2) / 6.448 ≤ ∫ (d : ℝ), (rexp (-ε * d ^ 2) - rexp (-ε * c ^ 2)) * Fd Λ (M * J') s d
    exact (mul_le_mul_of_nonneg_left h2 (by linarith)).trans h1

/-- lower bound on the exchange integrand for the plane-wave orbitals -/
lemma X_lb (Λ : ℝ) (hL : 0 < Λ) (M : ℕ) (J' : Fin 3 → ℕ) (hM : 0 < M) (hJ' : ∀ a, 0 < J' a)
    (hJL : ∀ a, 2*((M*J' a : ℕ):ℝ) ≤ Λ) (δ : ℝ) (hδ : 0 < δ) (s Ss ε c : ℝ) (hs : 0 < s) (hsS : s ≤ Ss)
    (hε : 0 < ε) (hc : 0 ≤ c) (hI : δ + c ≤ Λ - δ - c) :
    (Λ - 2*δ - 2*c)^3 * (((√(4*Ss*ε + 6.448^2))⁻¹)^3 *
      ∏ a, ((2*((M*J' a : ℕ):ℝ)/Λ)^2 * Hs M ((π*(2*((M*J' a : ℕ):ℝ)/Λ)/(M*6.448))^2) s) - exp (-ε*c^2)) ≤
    ∑ κ, ∑ κ', ∫ u, ∫ v, (orb3 Λ δ (fun a => M*J' a) κ u * orb3 Λ δ (fun a => M*J' a) κ' u) *
      (orb3 Λ δ (fun a => M*J' a) κ v * orb3 Λ δ (fun a => M*J' a) κ' v) * hk s (‖u - v‖^2) := by
  rw [X_orb3 _ _ _ _ hs, Fin.prod_univ_three, Fin.prod_univ_three]
  set P0 := (√(4*Ss*ε + 6.448^2))⁻¹ with hP0
  set η := exp (-ε*c^2) with hη
  have hη0 : 0 < η := exp_pos _
  have hSs : 0 < Ss := hs.trans_le hsS
  have hP1 : P0 ≤ 1/6.448 := by
    rw [hP0, one_div]
    --> ⊢ (√(4 * Ss * ε + 6.448 ^ 2))⁻¹ ≤ 6.448⁻¹
    apply inv_anti₀ (by norm_num)
    --> ⊢ 6.448 ≤ √(4 * Ss * ε + 6.448 ^ 2)
    calc (6.448:ℝ) = √(6.448^2) := (sqrt_sq (by norm_num)).symm
      _ ≤ _ := sqrt_le_sqrt (by nlinarith [mul_pos hSs hε])
  have hP00 : 0 ≤ P0 := by rw [hP0]; /-> ⊢ 0 ≤ (√(4 * Ss * ε + 6.448 ^ 2))⁻¹ -/ positivity
  have hA : ∀ a, 0 ≤ P0 * ((2*((M*J' a : ℕ):ℝ)/Λ)^2 * Hs M ((π*(2*((M*J' a : ℕ):ℝ)/Λ)/(M*6.448))^2) s) ∧
      P0 * ((2*((M*J' a : ℕ):ℝ)/Λ)^2 * Hs M ((π*(2*((M*J' a : ℕ):ℝ)/Λ)/(M*6.448))^2) s) ≤ 1 := by
    intro a
    --> a : Fin 3
    obtain ⟨hH1, hH0⟩ := Hs_le_one M hM ((π*(2*((M*J' a : ℕ):ℝ)/Λ)/(M*6.448))^2) s (by positivity) hs.le
    --> hH1 : Hs M ((π * (2 * ↑(M * J' a) / Λ) / (↑M * 6.448)) ^ 2) s ≤ 1
    --> hH0 : 0 ≤ Hs M ((π * (2 * ↑(M * J' a) / Λ) / (↑M * 6.448)) ^ 2) s
    have hf1 : (2*((M*J' a : ℕ):ℝ)/Λ)^2 ≤ 1 := by
      apply pow_le_one₀ (by positivity)
      --> ⊢ 2 * ↑(M * J' a) / Λ ≤ 1
      rw [div_le_one hL]; /-> ⊢ 2 * ↑(M * J' a) ≤ Λ -/ exact hJL a
    have hf0 : 0 ≤ (2*((M*J' a : ℕ):ℝ)/Λ)^2 := by positivity
    constructor
    --> ⊢ 0 ≤ P0 * ((2 * ↑(M * J' a) / Λ) ^ 2 * Hs M ((π * (2 * ↑(M * J' a) / Λ) / (↑M * 6.448)) ^ 2) s)
    · positivity
    --> ⊢ P0 * ((2 * ↑(M * J' a) / Λ) ^ 2 * Hs M ((π * (2 * ↑(M * J' a) / Λ) / (↑M * 6.448)) ^ 2) s) ≤ 1
    · calc _ ≤ (1/6.448) * (1 * 1) := mul_le_mul hP1 (mul_le_mul hf1 hH1 hH0 (by norm_num)) (by positivity) (by norm_num)
        _ ≤ 1 := by norm_num
  have hY := fun a => Y_lb Λ hL M (J' a) hM (hJ' a) (hJL a) δ hδ s Ss ε c hs hsS hε hc hI
  --> hY : ∀ (a : Fin 3), 0 ≤ ∑ i, ∑ i', y1 (fun t => u1 Λ δ (M * J' a) i t * u1 Λ δ (M * J' a) i' t) s ∧ (Λ - 2 * δ - 2 * c) * ((√(4 * Ss * ε + 6.448 ^ 2))⁻¹ * ((2 * ↑(M * J' a) / Λ) ^ 2 * Hs M ((π * (2 * ↑(M * J' a) / Λ) / (↑M * 6.448)) ^ 2) s) - rexp (-ε * c ^ 2) / 6.448) ≤ ∑ i, ∑ i', y1 (fun t => u1 Λ δ (M * J' a) i t * u1 Λ δ (M * J' a) i' t) s
  --> ⊢ (long)
  have := prod3_lb _ _ _ _ _ _ (Λ - 2*δ - 2*c) (η/6.448) (by linarith) (by positivity) (hA 0) (hA 1) (hA 2) (hY 0) (hY 1) (hY 2)
  refine le_trans ?_ this
  refine mul_le_mul_of_nonneg_left ?_ (by have : 0 ≤ Λ - 2*δ - 2*c := by linarith
                                          --> ⊢ 0 ≤ (Λ - 2 * δ - 2 * c) ^ 3
                                          positivity)
  have : 3 * (η/6.448) ≤ η := by
    have : η/6.448 ≤ η/3 := div_le_div_of_nonneg_left hη0.le (by norm_num) (by norm_num)
    linarith
  nlinarith
end

section
open MeasureTheory Real Set

/-- assignment of spatial orbitals to the two spin classes -/
lemma exists_assign (N up : ℕ) (ι : Type*) [Fintype ι] (h1 : Fintype.card ι = up) (h2 : N = 2 * up) :
    ∃ o : Fin N → ι, (∀ j l : Fin N, (j.val < up ↔ l.val < up) → (o j = o l ↔ j = l)) ∧
      (∀ G : ι → ℝ, ∑ j, G (o j) = 2 * ∑ κ, G κ) ∧
      (∀ G : ι → ι → ℝ, ∑ j, ∑ l, sS up j l * G (o j) (o l) = 2 * ∑ κ, ∑ κ', G κ κ') := by
  classical
  have hle : up ≤ N := by omega
  have c1 : Fintype.card {j : Fin N // j.val < up} = Fintype.card ι := by
    rw [h1]; /-> ⊢ Fintype.card { j // ↑j < up } = up -/ exact Fintype.card_fin_lt_of_le hle
  have c2 : Fintype.card {j : Fin N // ¬ j.val < up} = Fintype.card ι := by
    rw [Fintype.card_subtype_compl, Fintype.card_fin, Fintype.card_fin_lt_of_le hle, h1]; /-> ⊢ N - up = up -/ omega
  let e1 := Fintype.equivOfCardEq c1
  let e2 := Fintype.equivOfCardEq c2
  let o : Fin N → ι := fun j => if h : j.val < up then e1 ⟨j, h⟩ else e2 ⟨j, h⟩
  have o1 : ∀ j : {j : Fin N // j.val < up}, o j.1 = e1 j := fun j => by simp [o, j.2]
  have o2 : ∀ j : {j : Fin N // ¬ j.val < up}, o j.1 = e2 j := fun j => by simp [o, j.2]
  have split : ∀ F : Fin N → ℝ, ∑ j, F j = (∑ j : {j : Fin N // j.val < up}, F j.1) + ∑ j : {j : Fin N // ¬ j.val < up}, F j.1 :=
    fun F => (Fintype.sum_subtype_add_sum_subtype (fun j : Fin N => j.val < up) F).symm
  refine ⟨o, ?_, ?_, ?_⟩
  --> ⊢ ∀ (j l : Fin N), (↑j < up ↔ ↑l < up) → (o j = o l ↔ j = l)
  · intro j l hjl
    --> j l : Fin N;  hjl : ↑j < up ↔ ↑l < up  ⊢ o j = o l ↔ j = l
    constructor
    --> ⊢ o j = o l → j = l
    · intro h
      --> h : o j = o l
      by_cases hj : j.val < up
      --> hj : ↑j < up
      · have hl := hjl.mp hj
        --> hl : ↑l < up
        have := o1 ⟨j, hj⟩; have h' := o1 ⟨l, hl⟩
        --> this : o ↑⟨j, hj⟩ = e1 ⟨j, hj⟩;  h' : o ↑⟨l, hl⟩ = e1 ⟨l, hl⟩
        simp only at this h'
        --> this : o j = e1 ⟨j, hj⟩;  h' : o l = e1 ⟨l, hl⟩
        rw [this, h'] at h
        --> h : e1 ⟨j, hj⟩ = e1 ⟨l, hl⟩
        have := e1.injective h
        --> this : ⟨j, hj⟩ = ⟨l, hl⟩
        simpa using this
      --> hj : ¬↑j < up
      · have hl : ¬ l.val < up := fun h => hj (hjl.mpr h)
        have := o2 ⟨j, hj⟩; have h' := o2 ⟨l, hl⟩
        --> this : o ↑⟨j, hj⟩ = e2 ⟨j, hj⟩;  h' : o ↑⟨l, hl⟩ = e2 ⟨l, hl⟩
        simp only at this h'
        --> this : o j = e2 ⟨j, hj⟩;  h' : o l = e2 ⟨l, hl⟩
        rw [this, h'] at h
        --> h : e2 ⟨j, hj⟩ = e2 ⟨l, hl⟩
        have := e2.injective h
        --> this : ⟨j, hj⟩ = ⟨l, hl⟩
        simpa using this
    --> ⊢ j = l → o j = o l
    · intro h; /-> h : j = l -/ rw [h]
  --> ⊢ ∀ (G : ι → ℝ), ∑ j, G (o j) = 2 * ∑ κ, G κ
  · intro G
    --> G : ι → ℝ
    rw [split]
    --> ⊢ ∑ j, G (o ↑j) + ∑ j, G (o ↑j) = 2 * ∑ κ, G κ
    simp_rw [o1, o2]
    --> ⊢ ∑ x, G (e1 x) + ∑ x, G (e2 x) = 2 * ∑ κ, G κ
    rw [Equiv.sum_comp e1 G, Equiv.sum_comp e2 G]; /-> ⊢ ∑ i, G i + ∑ i, G i = 2 * ∑ κ, G κ -/ ring
  --> ⊢ ∀ (G : ι → ι → ℝ), ∑ j, ∑ l, sS up j l * G (o j) (o l) = 2 * ∑ κ, ∑ κ', G κ κ'
  · intro G
    --> G : ι → ι → ℝ
    rw [split]
    --> ⊢ ∑ j, ∑ l, sS up (↑j) l * G (o ↑j) (o l) + ∑ j, ∑ l, sS up (↑j) l * G (o ↑j) (o l) = 2 * ∑ κ, ∑ κ', G κ κ'
    have a1 : ∀ j : {j : Fin N // j.val < up}, ∑ l, sS up j.1 l * G (o j.1) (o l) = ∑ κ', G (e1 j) κ' := by
      intro j
      --> j : { j // ↑j < up }
      rw [split]
      --> ⊢ ∑ j_1, sS up ↑j ↑j_1 * G (o ↑j) (o ↑j_1) + ∑ j_1, sS up ↑j ↑j_1 * G (o ↑j) (o ↑j_1) = ∑ κ', G (e1 j) κ'
      have z1 : ∀ l : {l : Fin N // l.val < up}, sS up j.1 l.1 = 1 := fun l => by simp [sS, j.2, l.2]
      have z2 : ∀ l : {l : Fin N // ¬ l.val < up}, sS up j.1 l.1 = 0 := fun l => by simp [sS, j.2, l.2]
      simp_rw [z1, z2, o1, one_mul, zero_mul]
      --> ⊢ ∑ x, G (e1 j) (e1 x) + ∑ x, 0 = ∑ κ', G (e1 j) κ'
      rw [Equiv.sum_comp e1 (fun κ' => G (e1 j) κ')]; /-> ⊢ ∑ i, G (e1 j) i + ∑ x, 0 = ∑ κ', G (e1 j) κ' -/ simp
    have a2 : ∀ j : {j : Fin N // ¬ j.val < up}, ∑ l, sS up j.1 l * G (o j.1) (o l) = ∑ κ', G (e2 j) κ' := by
      intro j
      --> j : { j // ¬↑j < up }
      rw [split]
      --> ⊢ ∑ j_1, sS up ↑j ↑j_1 * G (o ↑j) (o ↑j_1) + ∑ j_1, sS up ↑j ↑j_1 * G (o ↑j) (o ↑j_1) = ∑ κ', G (e2 j) κ'
      have z1 : ∀ l : {l : Fin N // l.val < up}, sS up j.1 l.1 = 0 := fun l => by simp [sS, j.2, l.2]
      have z2 : ∀ l : {l : Fin N // ¬ l.val < up}, sS up j.1 l.1 = 1 := fun l => by simp [sS, j.2, l.2]
      simp_rw [z1, z2, o2, one_mul, zero_mul]
      --> ⊢ ∑ x, 0 + ∑ x, G (e2 j) (e2 x) = ∑ κ', G (e2 j) κ'
      rw [Equiv.sum_comp e2 (fun κ' => G (e2 j) κ')]; /-> ⊢ ∑ x, 0 + ∑ i, G (e2 j) i = ∑ κ', G (e2 j) κ' -/ simp
    simp_rw [a1, a2]
    --> ⊢ ∑ x, ∑ κ', G (e1 x) κ' + ∑ x, ∑ κ', G (e2 x) κ' = 2 * ∑ κ, ∑ κ', G κ κ'
    rw [Equiv.sum_comp e1 (fun κ => ∑ κ', G κ κ'), Equiv.sum_comp e2 (fun κ => ∑ κ', G κ κ')]; /-> ⊢ ∑ i, ∑ κ', G i κ' + ∑ i, ∑ κ', G i κ' = 2 * ∑ κ, ∑ κ', G κ κ' -/ ring
end

section
open MeasureTheory Real Set

noncomputable def Cst : ℝ := 3*Kchi/(2*6.448^2) + 4*π*(14*((6.448:ℝ)^3)⁻¹ + 784*((4*π)^(3/2:ℝ))⁻¹)

lemma tens_ind_le (a b : ℝ) (y : Space) : tens (fun _ => ind a b) y ≤ 1 :=
  Finset.prod_le_one (fun _ _ => ind_nonneg _ _ _) (fun _ _ => ind_le _ _ _)
lemma tens_ind_nonneg (a b : ℝ) (y : Space) : 0 ≤ tens (fun _ => ind a b) y :=
  Finset.prod_nonneg (fun _ _ => ind_nonneg _ _ _)

lemma Hs_cont (M : ℕ) (γ : ℝ) : Continuous (Hs M γ) := by unfold Hs; /-> ⊢ Continuous fun s => 1 / (2 * ↑M ^ 2) * ∑ x ∈ TT M, rexp (-γ * cc x * s) -/ fun_prop

set_option maxHeartbeats 1000000 in
lemma upper_s (r0 M : ℕ) (J' : Fin 3 → ℕ) (f : Fin 3 → ℝ) (hr : 2 ≤ r0) (hM : 0 < M) (hJ' : ∀ a, 0 < J' a)
    (hf : ∀ a, 2*((M*J' a : ℕ):ℝ) = f a * ((r0^2 : ℕ):ℝ)) (hf0 : ∀ a, 0 < f a) (hf1 : ∀ a, f a ≤ 1)
    (hfp : f 0 * f 1 * f 2 = 1/2) (hN : (r0^2)^3 = 2 * ∏ a, (2*(M*J' a)))
    (Ss ε c : ℝ) (hε : 0 < ε) (hc : 0 ≤ c) (hI : 1/(r0:ℝ) + c ≤ ((r0^2 : ℕ):ℝ) - 1/(r0:ℝ) - c) :
    ∃ ψ, IsState ((r0^2)^3) ((r0^2)^3/2) ψ ∧
      energy (coulomb (r0^2)) ψ ≤ ((r0^2 : ℕ):ℝ)^3 * (π^2*((f 0)^2 + (f 1)^2 + (f 2)^2)/(6*6.448^2)) + Cst * (r0:ℝ)^5
        - 2*π * ∫ s in Ioc 0 Ss, 2 * ((((r0^2 : ℕ):ℝ) - 2*(1/(r0:ℝ)) - 2*c)^3 *
          (((√(4*Ss*ε + 6.448^2))⁻¹)^3 * ∏ a, ((f a)^2 * Hs M ((π*(f a)/(M*6.448))^2) s) - exp (-ε*c^2))) := by
  set n : ℕ := r0^2 with hnd
  --> ⊢ ∃ ψ, IsState (n ^ 3) (n ^ 3 / 2) ψ ∧ energy (coulomb n) ψ ≤ ↑n ^ 3 * … + Cst * ↑r0 ^ 5 - 2 * π * ∫ (s : ℝ) in Ioc 0 Ss, 2 * ((↑n - 2 * (1 / ↑r0) - 2 * c) ^ 3 * …)
  set r : ℝ := (r0:ℝ) with hrd
  --> ⊢ ∃ ψ, IsState (n ^ 3) (n ^ 3 / 2) ψ ∧ energy (coulomb n) ψ ≤ … + Cst * r ^ 5 - 2 * π * ∫ (s : ℝ) in Ioc 0 Ss, 2 * ((↑n - 2 * (1 / r) - 2 * c) ^ 3 * …)
  have hr2 : (2:ℝ) ≤ r := by rw [hrd]; /-> ⊢ 2 ≤ ↑r0 -/ exact_mod_cast hr
  have hnr : (n:ℝ) = r^2 := by rw [hnd, hrd]; push_cast; /-> ⊢ ↑r0 ^ 2 = ↑r0 ^ 2 -/ ring
  set Λ : ℝ := (n:ℝ) with hΛd
  --> ⊢ ∃ ψ, IsState (n ^ 3) (n ^ 3 / 2) ψ ∧ energy (coulomb n) ψ ≤ Λ ^ 3 * … + Cst * r ^ 5 - 2 * π * ∫ (s : ℝ) in Ioc 0 Ss, 2 * ((Λ - 2 * (1 / r) - 2 * c) ^ 3 * …)
  have hnr' : ((n:ℕ):ℝ) = r^2 := hnr
  have hL : 0 < Λ := by rw [hnr]; /-> ⊢ 0 < r ^ 2 -/ positivity
  set δ : ℝ := 1/r with hδd
  --> ⊢ ∃ ψ, IsState (n ^ 3) (n ^ 3 / 2) ψ ∧ energy (coulomb n) ψ ≤ … - 2 * π * ∫ (s : ℝ) in Ioc 0 Ss, 2 * ((Λ - 2 * δ - 2 * c) ^ 3 * …)
  have hδ : 0 < δ := by positivity
  have hδ1 : δ ≤ 1/2 := by
    rw [hδd]; /-> ⊢ 1 / r ≤ 1 / 2 -/ exact one_div_le_one_div_of_le (by norm_num) hr2
  have hΛ : 2*δ ≤ Λ := by rw [hnr]; /-> ⊢ 2 * δ ≤ r ^ 2 -/ nlinarith
  set Jv : Fin 3 → ℕ := fun a => M*J' a with hJv
  have hfa : ∀ a, 2*((Jv a : ℕ):ℝ)/Λ = f a := by
    intro a; rw [hJv]; simp only; rw [hf a]; /-> a : Fin 3  ⊢ f a * Λ / Λ = f a -/ field_simp
  have hJL : ∀ a, 2*((M*J' a : ℕ):ℝ) ≤ Λ := by
    intro a; rw [hf a]; /-> a : Fin 3  ⊢ f a * Λ ≤ Λ -/ nlinarith [hf1 a, hf0 a]
  set up : ℕ := n^3/2 with hup
  --> ⊢ ∃ ψ, IsState (n ^ 3) up ψ ∧ …
  have hup2 : up = ∏ a, (2*(M*J' a)) := by rw [hup, hN]; /-> ⊢ (2 * ∏ a, 2 * (M * J' a)) / 2 = ∏ a, 2 * (M * J' a) -/ simp
  have hN2 : n^3 = 2*up := by rw [hup2]; /-> ⊢ n ^ 3 = 2 * ∏ a, 2 * (M * J' a) -/ exact hN
  have hcard : Fintype.card ((a : Fin 3) → Fin (Jv a) × Bool) = up := by
    rw [hup2]; /-> ⊢ Fintype.card ((a : Fin 3) → Fin (Jv a) × Bool) = ∏ a, 2 * (M * J' a) -/ simp [hJv, mul_comm]
  obtain ⟨o, ho1, ho2, ho3⟩ := exists_assign (n^3) up ((a : Fin 3) → Fin (Jv a) × Bool) hcard hN2
  --> o : Fin (n ^ 3) → (a : Fin 3) → Fin (Jv a) × Bool
  --> ho1 : ∀ (j l : Fin (n ^ 3)), (↑j < up ↔ ↑l < up) → (o j = o l ↔ j = l)
  --> ho2 : ∀ (G : ((a : Fin 3) → Fin (Jv a) × Bool) → ℝ), ∑ j, G (o j) = 2 * ∑ κ, G κ
  --> ho3 : ∀ (G : ((a : Fin 3) → Fin (Jv a) × Bool) → ((a : Fin 3) → Fin (Jv a) × Bool) → ℝ), ∑ j, ∑ l, sS up j l * G (o j) (o l) = 2 * ∑ κ, ∑ κ', G κ κ'
  set φ : Fin (n^3) → Space → ℝ := fun j => orb3 Λ δ Jv (o j) with hφ
  have hOrb : Orb up φ := ⟨fun j => orb3_smooth Λ δ Jv _, fun j => orb3_supp Λ δ hL Jv hδ _, fun j l hjl => by
    --> j l : Fin (n ^ 3);  hjl : ↑j < up ↔ ↑l < up  ⊢ ∫ (y : Space), φ j y * φ l y = if j = l then 1 else 0
    simp only [hφ]; rw [orb3_orth Λ hL Jv δ hδ hΛ]; /-> ⊢ (if o j = o l then 1 else 0) = if j = l then 1 else 0 -/ simp [ho1 j l hjl]⟩
  have hdens : ∀ y, dens φ y = ((6.448:ℝ)^3)⁻¹ * ∏ a : Fin 3, chi n δ (y a / 6.448) ^ 2 := by
    intro y
    --> y : Space
    unfold dens
    --> ⊢ ∑ j, φ j y ^ 2 = (6.448 ^ 3)⁻¹ * ∏ a, chi (↑n) δ (y.ofLp a / 6.448) ^ 2
    simp only [hφ]
    --> ⊢ ∑ x, orb3 Λ δ Jv (o x) y ^ 2 = (6.448 ^ 3)⁻¹ * ∏ x, chi (↑n) δ (y.ofLp x / 6.448) ^ 2
    rw [ho2 (fun κ => orb3 Λ δ Jv κ y ^ 2), orb3_dens Λ hL]
    --> ⊢ 2 * ((6.448 ^ 3)⁻¹ * ∏ a, 2 * ↑(Jv a) / Λ * chi Λ δ (y.ofLp a / 6.448) ^ 2) = …
    simp_rw [hfa]
    --> ⊢ 2 * ((6.448 ^ 3)⁻¹ * ∏ x, f x * chi Λ δ (y.ofLp x / 6.448) ^ 2) = …
    rw [Finset.prod_mul_distrib, Fin.prod_univ_three f, hfp]; /-> ⊢ 2 * ((6.448 ^ 3)⁻¹ * (1 / 2 * ∏ x, chi Λ δ (y.ofLp x / 6.448) ^ 2)) = … -/ ring
  have hnb : ∀ y, |dens φ y - bB n y| ≤
      ((6.448:ℝ)^3)⁻¹ * (tens (fun _ => ind (-δ) (n+δ)) y - tens (fun _ => ind δ (n-δ)) y) := by
    intro y; rw [hdens]; /-> y : Space  ⊢ |(6.448 ^ 3)⁻¹ * ∏ a, chi (↑n) δ (y.ofLp a / 6.448) ^ 2 - bB n y| ≤ … -/ exact nu_bound n δ hδ hΛ y
  --> hnb : ∀ (y : Space), |dens φ y - bB n y| ≤ (6.448 ^ 3)⁻¹ * (tens (fun x => ind (-δ) (↑n + δ)) y - tens (fun x => ind δ (↑n - δ)) y)
  have hsup : ∀ y, |dens φ y - bB n y| ≤ ((6.448:ℝ)^3)⁻¹ := by
    intro y
    --> y : Space
    refine (hnb y).trans ?_
    --> ⊢ (6.448 ^ 3)⁻¹ * (tens (fun x => ind (-δ) (↑n + δ)) y - tens (fun x => ind δ (↑n - δ)) y) ≤ (6.448 ^ 3)⁻¹
    have h1 := tens_ind_le (-δ) (n+δ) y
    --> h1 : tens (fun x => ind (-δ) (↑n + δ)) y ≤ 1
    have h2 := tens_ind_nonneg δ (n-δ) y
    --> h2 : 0 ≤ tens (fun x => ind δ (↑n - δ)) y
    have h3 : (0:ℝ) < ((6.448:ℝ)^3)⁻¹ := by positivity
    nlinarith
  have hm : ∫ y, |dens φ y - bB n y| ≤ 28 * r^3 := by
    have i1 : Integrable (tens (fun _ => ind (-δ) (n+δ))) := tens_integrable _ fun _ => ind_integrable _ _
    --> i1 : Integrable (tens fun x => ind (-δ) (↑n + δ)) volume
    have i2 : Integrable (tens (fun _ => ind δ (n-δ))) := tens_integrable _ fun _ => ind_integrable _ _
    --> i2 : Integrable (tens fun x => ind δ (↑n - δ)) volume
    have h1 : ∫ y, |dens φ y - bB n y| ≤
        ∫ y, ((6.448:ℝ)^3)⁻¹ * (tens (fun _ => ind (-δ) (n+δ)) y - tens (fun _ => ind δ (n-δ)) y) :=
      integral_mono_of_nonneg (Filter.Eventually.of_forall fun y => abs_nonneg _) ((i1.sub i2).const_mul _)
        (Filter.Eventually.of_forall hnb)
    --> h1 : ∫ (y : Space), |dens φ y - bB n y| ≤ ∫ (y : Space), (6.448 ^ 3)⁻¹ * (tens (fun x => ind (-δ) (↑n + δ)) y - tens (fun x => ind δ (↑n - δ)) y)
    rw [integral_const_mul, integral_sub i1 i2, tens_int, tens_int] at h1
    --> h1 : ∫ (y : Space), |dens φ y - bB n y| ≤ (6.448 ^ 3)⁻¹ * ((6.448 ^ 3 * ∏ a, ∫ (t : ℝ), ind (-δ) (↑n + δ) t) - 6.448 ^ 3 * ∏ a, ∫ (t : ℝ), ind δ (↑n - δ) t)
    simp only [Finset.prod_const, Finset.card_univ, Fintype.card_fin] at h1
    --> h1 : ∫ (y : Space), |dens φ y - bB n y| ≤ (6.448 ^ 3)⁻¹ * (6.448 ^ 3 * (∫ (t : ℝ), ind (-δ) (↑n + δ) t) ^ 3 - 6.448 ^ 3 * (∫ (t : ℝ), ind δ (↑n - δ) t) ^ 3)
    rw [ind_int _ _ (by linarith), ind_int _ _ (by linarith), hnr'] at h1
    --> h1 : ∫ (y : Space), |dens φ y - bB n y| ≤ (6.448 ^ 3)⁻¹ * (6.448 ^ 3 * (r ^ 2 + δ - -δ) ^ 3 - 6.448 ^ 3 * (r ^ 2 - δ - δ) ^ 3)
    refine h1.trans ?_
    --> ⊢ (6.448 ^ 3)⁻¹ * (6.448 ^ 3 * (r ^ 2 + δ - -δ) ^ 3 - 6.448 ^ 3 * (r ^ 2 - δ - δ) ^ 3) ≤ 28 * r ^ 3
    have e1 : ((6.448:ℝ)^3)⁻¹ * ((6.448:ℝ)^3 * (r^2 + δ - -δ)^3 - (6.448:ℝ)^3 * (r^2 - δ - δ)^3) =
        12 * r^4 * δ + 16 * δ^3 := by field_simp; /-> ⊢ (r ^ 2 + δ - -δ) ^ 3 - (r ^ 2 - δ - δ) ^ 3 = δ * (r ^ 4 * 12 + δ ^ 2 * 16) -/ ring
    rw [e1]
    --> ⊢ 12 * r ^ 4 * δ + 16 * δ ^ 3 ≤ 28 * r ^ 3
    have e2 : r^4 * δ = r^3 := by rw [hδd]; /-> ⊢ r ^ 4 * (1 / r) = r ^ 3 -/ field_simp
    have e3 : δ^3 ≤ 1 := pow_le_one₀ hδ.le (by linarith)
    have e4 : (1:ℝ) ≤ r^3 := one_le_pow₀ (by linarith)
    nlinarith
  set xlb : ℝ → ℝ := fun s => 2 * ((Λ - 2*δ - 2*c)^3 *
          (((√(4*Ss*ε + 6.448^2))⁻¹)^3 * ∏ a, ((f a)^2 * Hs M ((π*(f a)/(M*6.448))^2) s) - exp (-ε*c^2))) with hxlb
  --> ⊢ ∃ ψ, IsState (n ^ 3) up ψ ∧ energy (coulomb n) ψ ≤ … - 2 * π * integral (volume.restrict (Ioc 0 Ss)) xlb
  have hxc : Continuous xlb := by
    have := fun γ => Hs_cont M γ
    --> this : ∀ (γ : ℝ), Continuous (Hs M γ)
    simp only [hxlb]; /-> ⊢ Continuous fun s => 2 * ((Λ - 2 * δ - 2 * c) ^ 3 * ((√(4 * Ss * ε + 6.448 ^ 2))⁻¹ ^ 3 * ∏ a, f a ^ 2 * Hs M ((π * f a / (↑M * 6.448)) ^ 2) s - rexp (-ε * c ^ 2))) -/ fun_prop
  have hxi : IntegrableOn xlb (Ioc 0 Ss) := hxc.integrableOn_Icc.mono_set Ioc_subset_Icc_self
  have hx : ∀ s ∈ Ioc 0 Ss, xlb s ≤ Xs up φ s := by
    intro s hs
    --> s : ℝ;  hs : s ∈ Ioc 0 Ss
    have h1 := X_lb Λ hL M J' hM hJ' hJL δ hδ s Ss ε c hs.1 hs.2 hε hc hI
    --> h1 : (Λ - 2 * δ - 2 * c) ^ 3 * ((√(4 * Ss * ε + 6.448 ^ 2))⁻¹ ^ 3 * ∏ a, (2 * ↑(M * J' a) / Λ) ^ 2 * Hs M ((π * (2 * ↑(M * J' a) / Λ) / (↑M * 6.448)) ^ 2) s - rexp (-ε * c ^ 2)) ≤ ∑ κ, ∑ κ', ∫ (u : Space) (v : Space), orb3 Λ δ (fun a => M * J' a) κ u * orb3 Λ δ (fun a => M * J' a) κ' u * (orb3 Λ δ (fun a => M * J' a) κ v * orb3 Λ δ (fun a => M * J' a) κ' v) * hk s (‖u - v‖ ^ 2)
    have hfa' : ∀ a, 2*((M*J' a : ℕ):ℝ)/Λ = f a := hfa
    simp_rw [hfa'] at h1
    --> h1 : (Λ - 2 * δ - 2 * c) ^ 3 * ((√(4 * Ss * ε + 6.448 ^ 2))⁻¹ ^ 3 * ∏ x, f x ^ 2 * Hs M ((π * f x / (↑M * 6.448)) ^ 2) s - rexp (-ε * c ^ 2)) ≤ …
    unfold Xs
    --> ⊢ xlb s ≤ ∑ j, ∑ l, sS up j l * ∫ (u : Space) (v : Space), φ j u * φ l u * (φ j v * φ l v) * hk s (‖u - v‖ ^ 2)
    simp only [hφ]
    --> ⊢ xlb s ≤ ∑ x, ∑ x_1, sS up x x_1 * ∫ (u : Space) (v : Space), orb3 Λ δ Jv (o x) u * orb3 Λ δ Jv (o x_1) u * (orb3 Λ δ Jv (o x) v * orb3 Λ δ Jv (o x_1) v) * hk s (‖u - v‖ ^ 2)
    rw [ho3 (fun κ κ' => ∫ u, ∫ v, (orb3 Λ δ Jv κ u * orb3 Λ δ Jv κ' u) * (orb3 Λ δ Jv κ v * orb3 Λ δ Jv κ' v) * hk s (‖u - v‖^2))]
    --> ⊢ xlb s ≤ 2 * ∑ κ, ∑ κ', ∫ (u : Space) (v : Space), orb3 Λ δ Jv κ u * orb3 Λ δ Jv κ' u * (orb3 Λ δ Jv κ v * orb3 Λ δ Jv κ' v) * hk s (‖u - v‖ ^ 2)
    simp only [hxlb]
    --> ⊢ 2 * ((Λ - 2 * δ - 2 * c) ^ 3 * ((√(4 * Ss * ε + 6.448 ^ 2))⁻¹ ^ 3 * ∏ a, f a ^ 2 * Hs M ((π * f a / (↑M * 6.448)) ^ 2) s - rexp (-ε * c ^ 2))) ≤ …
    linarith
  have hpot := pot_bound' hOrb n (28*r^3) hsup hm (r^2) (by positivity) xlb Ss hx hxi
  --> hpot : ∫ (s : ℝ) in Ioi 0, P1 up φ s - W2 φ n s + W3 n s / 2 ≤ (6.448 ^ 3)⁻¹ * (28 * r ^ 3) / 2 * r ^ 2 + 2 * (((4 * π) ^ (3 / 2))⁻¹ * (28 * r ^ 3 * (28 * r ^ 3)) / 2) * (r ^ 2) ^ (-1 / 2) - (∫ (s : ℝ) in Ioc 0 Ss, xlb s) / 2
  have hS : (r^2)^(-1/2:ℝ) = r⁻¹ := by
    rw [← rpow_natCast, ← rpow_mul (by positivity), ← rpow_neg_one]; /-> ⊢ r ^ (↑2 * (-1 / 2)) = r ^ (-1) -/ norm_num
  rw [hS] at hpot
  --> hpot : … ≤ … + … * r⁻¹ - (∫ (s : ℝ) in Ioc 0 Ss, xlb s) / 2
  have hkin : ∑ j, ∑ k, ∫ y, fderiv ℝ (φ j) y (EuclideanSpace.single k 1) ^ 2 ≤
      (1/6.448^2) * (Λ^2 * (3 * (Kchi/δ) + π^2*Λ*((f 0)^2 + (f 1)^2 + (f 2)^2)/3)) := by
    simp only [hφ]
    --> ⊢ ∑ x, ∑ x_1, ∫ (y : Space), (fderiv ℝ (orb3 Λ δ Jv (o x)) y) (EuclideanSpace.single x_1 1) ^ 2 ≤ …
    rw [ho2 (fun κ => ∑ k, ∫ y, fderiv ℝ (orb3 Λ δ Jv κ) y (EuclideanSpace.single k 1) ^ 2)]
    --> ⊢ 2 * ∑ κ, ∑ k, ∫ (y : Space), (fderiv ℝ (orb3 Λ δ Jv κ) y) (EuclideanSpace.single k 1) ^ 2 ≤ …
    have h1 := orb3_kin Λ hL Jv δ hδ hΛ
    --> h1 : ∑ κ, ∑ k, ∫ (y : Space), (fderiv ℝ (orb3 Λ δ Jv κ) y) (EuclideanSpace.single k 1) ^ 2 ≤ 1 / 6.448 ^ 2 * ∑ k, ∏ a, if a = k then 2 * ↑(Jv a) / Λ * (Kchi / δ) + π ^ 2 * (2 * ↑(Jv a) / Λ) ^ 3 * Λ / 3 else 2 * ↑(Jv a)
    have h2J : ∀ a, 2*((Jv a : ℕ):ℝ) = f a * Λ := fun a => hf a
    simp_rw [hfa, h2J] at h1
    --> h1 : … ≤ 1 / 6.448 ^ 2 * ∑ x, ∏ x_1, if x_1 = x then f x_1 * (Kchi / δ) + π ^ 2 * f x_1 ^ 3 * Λ / 3 else f x_1 * Λ
    simp only [Fin.sum_univ_three, Fin.prod_univ_three, Fin.reduceEq, if_true, if_false, ↓reduceIte] at h1
    have e : 2 * ((1/6.448^2) * (((f 0 * (Kchi/δ) + π^2*(f 0)^3*Λ/3) * (f 1 * Λ) * (f 2 * Λ)) +
        ((f 0 * Λ) * (f 1 * (Kchi/δ) + π^2*(f 1)^3*Λ/3) * (f 2 * Λ)) +
        ((f 0 * Λ) * (f 1 * Λ) * (f 2 * (Kchi/δ) + π^2*(f 2)^3*Λ/3)))) =
        (1/6.448^2) * (Λ^2 * (3 * (Kchi/δ) + π^2*Λ*((f 0)^2 + (f 1)^2 + (f 2)^2)/3)) := by
      linear_combination (2 * (1/6.448^2) * Λ^2 * (3 * (Kchi/δ) + π^2*Λ*((f 0)^2 + (f 1)^2 + (f 2)^2)/3)) * hfp
    rw [← e]
    --> ⊢ … ≤ 2 * (1 / 6.448 ^ 2 * ((f 0 * (Kchi / δ) + π ^ 2 * f 0 ^ 3 * Λ / 3) * (f 1 * Λ) * (f 2 * Λ) + f 0 * Λ * (f 1 * (Kchi / δ) + π ^ 2 * f 1 ^ 3 * Λ / 3) * (f 2 * Λ) + f 0 * Λ * (f 1 * Λ) * (f 2 * (Kchi / δ) + π ^ 2 * f 2 ^ 3 * Λ / 3)))
    simp only [Fin.sum_univ_three]
    --> ⊢ 2 * ∑ x, (((∫ (y : Space), (fderiv ℝ (orb3 Λ δ Jv x) y) (EuclideanSpace.single 0 1) ^ 2) + ∫ (y : Space), (fderiv ℝ (orb3 Λ δ Jv x) y) (EuclideanSpace.single 1 1) ^ 2) + ∫ (y : Space), (fderiv ℝ (orb3 Λ δ Jv x) y) (EuclideanSpace.single 2 1) ^ 2) ≤ …
    linarith
  refine ⟨psiOf up φ, state_of_orb hOrb, ?_⟩
  --> ⊢ energy (coulomb n) (psiOf up φ) ≤ …
  rw [energy_of_orb hOrb n]
  --> ⊢ (1 / 2 * ∑ j, ∑ k, ∫ (y : Space), (fderiv ℝ (φ j) y) (EuclideanSpace.single k 1) ^ 2) + 4 * π * ∫ (s : ℝ) in Ioi 0, P1 up φ s - W2 φ n s + W3 n s / 2 ≤ …
  rw [hnr] at hkin ⊢
  --> hkin : … ≤ 1 / 6.448 ^ 2 * ((r ^ 2) ^ 2 * (3 * (Kchi / δ) + π ^ 2 * r ^ 2 * (f 0 ^ 2 + f 1 ^ 2 + f 2 ^ 2) / 3))
  --> ⊢ … ≤ (r ^ 2) ^ 3 * … + Cst * r ^ 5 - …
  have hKδ : Kchi/δ = Kchi * r := by rw [hδd]; /-> ⊢ Kchi / (1 / r) = Kchi * r -/ field_simp
  rw [hKδ] at hkin
  --> hkin : … ≤ 1 / 6.448 ^ 2 * ((r ^ 2) ^ 2 * (3 * (Kchi * r) + …))
  have hpi : (0:ℝ) < 4*π := by positivity
  have hp2 := mul_le_mul_of_nonneg_left hpot hpi.le
  --> hp2 : 4 * π * ∫ (s : ℝ) in Ioi 0, P1 up φ s - W2 φ n s + W3 n s / 2 ≤ 4 * π * ((6.448 ^ 3)⁻¹ * (28 * r ^ 3) / 2 * r ^ 2 + 2 * (((4 * π) ^ (3 / 2))⁻¹ * (28 * r ^ 3 * (28 * r ^ 3)) / 2) * r⁻¹ - (∫ (s : ℝ) in Ioc 0 Ss, xlb s) / 2)
  have hrne : r ≠ 0 := by positivity
  have e5 : 4*π*((((6.448:ℝ)^3)⁻¹ * (28*r^3) / 2) * r^2 + 2 * (((4*π)^(3/2:ℝ))⁻¹ * ((28*r^3) * (28*r^3)) / 2) * r⁻¹
      - (∫ s in Ioc 0 Ss, xlb s)/2) =
      4*π*(14*((6.448:ℝ)^3)⁻¹ + 784*((4*π)^(3/2:ℝ))⁻¹) * r^5 - 2*π*(∫ s in Ioc 0 Ss, xlb s) := by
    field_simp; /-> ⊢ 4 * (28 * r ^ 5 * ((4 * π) ^ (3 / 2) + 6.448 ^ 3 * 28 * 2) - 6.448 ^ 3 * (4 * π) ^ (3 / 2) * ∫ (s : ℝ) in Ioc 0 Ss, xlb s) = 2 * (4 * r ^ 5 * ((4 * π) ^ (3 / 2) * 14 + 6.448 ^ 3 * 784) - 6.448 ^ 3 * 2 * (4 * π) ^ (3 / 2) * ∫ (s : ℝ) in Ioc 0 Ss, xlb s) -/ ring
  rw [e5] at hp2
  --> hp2 : … ≤ 4 * π * (14 * (6.448 ^ 3)⁻¹ + 784 * ((4 * π) ^ (3 / 2))⁻¹) * r ^ 5 - 2 * π * ∫ (s : ℝ) in Ioc 0 Ss, xlb s
  unfold Cst
  --> ⊢ … ≤ … + (3 * Kchi / (2 * 6.448 ^ 2) + 4 * π * (14 * (6.448 ^ 3)⁻¹ + 784 * ((4 * π) ^ (3 / 2))⁻¹)) * r ^ 5 - …
  have e6 : 1/2 * ((1/6.448^2) * ((r^2)^2 * (3 * (Kchi * r) + π^2*(r^2)*((f 0)^2 + (f 1)^2 + (f 2)^2)/3))) =
      (r^2)^3 * (π^2*((f 0)^2 + (f 1)^2 + (f 2)^2)/(6*6.448^2)) + 3*Kchi/(2*6.448^2) * r^5 := by field_simp; /-> ⊢ (3 ^ 2 * Kchi + r * π ^ 2 * (f 0 ^ 2 + f 1 ^ 2 + f 2 ^ 2)) * 6 = 3 * (2 * r * π ^ 2 * (f 0 ^ 2 + f 1 ^ 2 + f 2 ^ 2) + 3 * Kchi * 6) -/ ring
  linarith
end

section
open MeasureTheory Real Set

noncomputable def raw (M : ℕ) : ℝ := ∑ x ∈ TT M, ∑ y ∈ TT M, ∑ z ∈ TT M, 1/((16/25) * cc x + (16/25) * cc y + (625/1024) * cc z)

lemma raw_nonneg (M : ℕ) : 0 ≤ raw M :=
  Finset.sum_nonneg fun x _ => Finset.sum_nonneg fun y _ => Finset.sum_nonneg fun z _ => by
    --> ⊢ 0 ≤ 1 / (16 / 25 * cc x + 16 / 25 * cc y + 625 / 1024 * cc z)
    have := cc_ge x; have := cc_ge y; have := cc_ge z; /-> this✝¹ : 1 / 6 ≤ cc x;  this✝ : 1 / 6 ≤ cc y;  this : 1 / 6 ≤ cc z -/ positivity

noncomputable def AA (M : ℕ) : ℝ := (1/2) * ((1/(2*(M:ℝ)^2))^3 * raw M) / ((π/(M*6.448))^2)
noncomputable def BB (M : ℕ) : ℝ := 2 / ((π*(25/32)/(M*6.448))^2)^2
noncomputable def KK (M : ℕ) : ℝ := Cst + 2*π*(((6.448:ℝ)^3)⁻¹ * (4*AA M + BB M) + 1)

lemma Cst_nonneg : 0 ≤ Cst := by
  unfold Cst; have := Kchi_nonneg; /-> this : 0 ≤ Kchi  ⊢ 0 ≤ 3 * Kchi / (2 * 6.448 ^ 2) + 4 * π * (14 * (6.448 ^ 3)⁻¹ + 784 * ((4 * π) ^ (3 / 2))⁻¹) -/ positivity

lemma L_P0 (u : ℝ) (hu0 : 0 < u) (hu4 : u ≤ 1/4) :
    ((6.448:ℝ)^3)⁻¹ * (1 - u) ≤ ((√(4*u + 6.448^2))⁻¹)^3 := by
  have ht : 0 < 1 - u/3 := by linarith
  have h1 : √(4*u + 6.448^2) ≤ 6.448/(1-u/3) := by
    rw [show (6.448:ℝ)/(1-u/3) = √((6.448/(1-u/3))^2) from (sqrt_sq (by positivity)).symm]
    --> ⊢ √(4 * u + 6.448 ^ 2) ≤ √((6.448 / (1 - u / 3)) ^ 2)
    apply sqrt_le_sqrt
    --> ⊢ 4 * u + 6.448 ^ 2 ≤ (6.448 / (1 - u / 3)) ^ 2
    rw [div_pow, le_div_iff₀ (by positivity)]
    --> ⊢ (4 * u + 6.448 ^ 2) * (1 - u / 3) ^ 2 ≤ 6.448 ^ 2
    have h5 : (1-u/3)^2 ≤ 1 - 5*u/9 := by nlinarith
    have h6 : (4*u + 6.448^2) * (1-u/3)^2 ≤ (4*u + 6.448^2) * (1 - 5*u/9) :=
      mul_le_mul_of_nonneg_left h5 (by positivity)
    nlinarith
  have h2 : (1-u/3)/6.448 ≤ (√(4*u + 6.448^2))⁻¹ := by
    calc (1-u/3)/6.448 = (6.448/(1-u/3))⁻¹ := by rw [inv_div]
      _ ≤ _ := inv_anti₀ (by positivity) h1
  have h3 : ((1-u/3)/6.448)^3 ≤ ((√(4*u + 6.448^2))⁻¹)^3 := cube_mono h2
  have h4 : 1 - u ≤ (1-u/3)^3 := by nlinarith [sq_nonneg u]
  calc ((6.448:ℝ)^3)⁻¹ * (1 - u) ≤ ((6.448:ℝ)^3)⁻¹ * (1-u/3)^3 := mul_le_mul_of_nonneg_left h4 (by positivity)
    _ = ((1-u/3)/6.448)^3 := by field_simp
    _ ≤ _ := h3

lemma L_chain (nn u I P3 V A B ηp L3 C r5 : ℝ) (hnn0 : 0 < nn) (hu0 : 0 < u) (hu4 : u ≤ 1/4)
    (hIlo : nn * (1 - u) ≤ I) (hIhi : I ≤ nn) (hP : L3 * (1 - u) ≤ P3) (hL30 : 0 < L3)
    (hηp : ηp ≤ u) (hη0 : 0 ≤ ηp) (hV0 : 0 ≤ V) (hVlo : A - B * u ≤ V) (hA0 : 0 ≤ A) (hB0 : 0 ≤ B)
    (c7 : C * r5 ≤ C * (nn^3 * u)) (a0 : ℝ) :
    nn^3 * a0 + C * r5 - 2*π*(I^3 * (P3 * V - ηp)) ≤
      nn^3 * (a0 - 2*π*L3*A + (C + 2*π*(L3*(4*A+B)+1)) * u) := by
  have h1u : 0 ≤ 1 - u := by linarith
  have hI0 : 0 ≤ I := le_trans (by positivity) hIlo
  have hI3lo : nn^3 * (1 - 3*u) ≤ I^3 := by
    have h1 : (nn*(1-u))^3 ≤ I^3 := cube_mono hIlo
    have h2 : 1 - 3*u ≤ (1-u)^3 := by nlinarith [sq_nonneg u]
    have h3 : nn^3 * (1-3*u) ≤ nn^3 * (1-u)^3 := mul_le_mul_of_nonneg_left h2 (by positivity)
    calc _ ≤ nn^3 * (1-u)^3 := h3
      _ = (nn*(1-u))^3 := by ring
      _ ≤ _ := h1
  have hI3hi : I^3 ≤ nn^3 := cube_mono hIhi
  have hP00 : 0 ≤ P3 := le_trans (by positivity) hP
  have c1 : nn^3 * (1-3*u) * (L3 * (1-u)) * V ≤ I^3 * P3 * V := by
    refine mul_le_mul_of_nonneg_right ?_ hV0
    --> ⊢ nn ^ 3 * (1 - 3 * u) * (L3 * (1 - u)) ≤ I ^ 3 * P3
    exact mul_le_mul hI3lo hP (by positivity) (by positivity)
  have c2 : (1 - 4*u) * V ≤ (1-3*u)*(1-u) * V := mul_le_mul_of_nonneg_right (by nlinarith [sq_nonneg u]) hV0
  have c3 : (1 - 4*u) * (A - B * u) ≤ (1 - 4*u) * V := mul_le_mul_of_nonneg_left hVlo (by linarith)
  have c4 : A - (4*A + B)*u ≤ (1 - 4*u) * (A - B * u) := by nlinarith [mul_nonneg hB0 (sq_nonneg u)]
  have c5 : I^3 * ηp ≤ nn^3 * u := mul_le_mul hI3hi hηp hη0 (by positivity)
  have hn3 : 0 < nn^3 := by positivity
  have c6 : nn^3 * L3 * (A - (4*A + B)*u) ≤ I^3 * P3 * V := by
    have : nn^3 * L3 * (A - (4*A + B)*u) ≤ nn^3 * L3 * ((1-3*u)*(1-u) * V) :=
      mul_le_mul_of_nonneg_left (c4.trans (c3.trans c2)) (by positivity)
    calc _ ≤ nn^3 * L3 * ((1-3*u)*(1-u) * V) := this
      _ = nn^3 * (1-3*u) * (L3 * (1-u)) * V := by ring
      _ ≤ _ := c1
  have hpi : 0 < 2*π := by positivity
  have c8 : 2*π*(nn^3 * L3 * (A - (4*A + B)*u) - nn^3 * u) ≤ 2*π*(I^3 * (P3 * V - ηp)) := by
    refine mul_le_mul_of_nonneg_left ?_ hpi.le
    --> ⊢ nn ^ 3 * L3 * (A - (4 * A + B) * u) - nn ^ 3 * u ≤ I ^ 3 * (P3 * V - ηp)
    have : I^3 * (P3 * V - ηp) = I^3 * P3 * V - I^3 * ηp := by ring
    rw [this]; /-> ⊢ nn ^ 3 * L3 * (A - (4 * A + B) * u) - nn ^ 3 * u ≤ I ^ 3 * P3 * V - I ^ 3 * ηp -/ linarith
  have e : nn^3 * (a0 - 2*π*L3*A + (C + 2*π*(L3*(4*A+B)+1)) * u) =
      nn^3 * a0 + C * (nn^3 * u) - 2*π*(nn^3 * L3 * (A - (4*A + B)*u) - nn^3 * u) := by ring
  rw [e]; /-> ⊢ … ≤ nn ^ 3 * a0 + C * (nn ^ 3 * u) - 2 * π * (nn ^ 3 * L3 * (A - (4 * A + B) * u) - nn ^ 3 * u) -/ linarith

noncomputable def ff : Fin 3 → ℝ := ![4/5, 4/5, 25/32]

set_option maxHeartbeats 2000000 in
lemma upper_p (M p : ℕ) (hM : 0 < M) (hp : 4 ≤ p) :
    ∃ ψ, IsState (((40*M*p^2)^2)^3) (((40*M*p^2)^2)^3/2) ψ ∧
      energy (coulomb ((40*M*p^2)^2)) ψ ≤ (((40*M*p^2)^2 : ℕ):ℝ)^3 *
        (π^2*((4/5)^2 + (4/5)^2 + (25/32)^2)/(6*6.448^2) - 2*π*((6.448:ℝ)^3)⁻¹ * AA M + KK M / p) := by
  have hM' : (1:ℝ) ≤ M := by exact_mod_cast hM
  have hp' : (4:ℝ) ≤ p := by exact_mod_cast hp
  have hp0 : (0:ℝ) < p := by linarith
  set r0 : ℕ := 40*M*p^2 with hr0
  --> ⊢ ∃ ψ, IsState ((r0 ^ 2) ^ 3) ((r0 ^ 2) ^ 3 / 2) ψ ∧ energy (coulomb (r0 ^ 2)) ψ ≤ ↑(r0 ^ 2) ^ 3 * …
  have hr0r : (r0:ℝ) = 40*M*(p:ℝ)^2 := by rw [hr0]; push_cast; /-> ⊢ 40 * ↑M * ↑p ^ 2 = 40 * ↑M * ↑p ^ 2 -/ ring
  have hr640 : (640:ℝ) ≤ r0 := by rw [hr0r]; /-> ⊢ 640 ≤ 40 * ↑M * ↑p ^ 2 -/ nlinarith
  have hr2 : 2 ≤ r0 := by
    have : (2:ℝ) ≤ r0 := by linarith
    exact_mod_cast this
  set u : ℝ := 1/(p:ℝ) with hu
  have hu0 : 0 < u := by positivity
  have hu4 : u ≤ 1/4 := by rw [hu]; /-> ⊢ 1 / ↑p ≤ 1 / 4 -/ exact one_div_le_one_div_of_le (by norm_num) hp'
  have hpu : (p:ℝ) * u = 1 := by rw [hu]; /-> ⊢ ↑p * (1 / ↑p) = 1 -/ field_simp
  have hncast : ((r0^2 : ℕ):ℝ) = (r0:ℝ)^2 := by push_cast; ring
  set nn : ℝ := (r0:ℝ)^2 with hnn
  have hnn0 : 0 < nn := by positivity
  have hδle : 1/(r0:ℝ) ≤ 1/2 := by
    apply one_div_le_one_div_of_le (by norm_num); linarith
  have hδ0 : 0 < 1/(r0:ℝ) := by positivity
  have hnu : 1 + 2*(p:ℝ)^2 ≤ nn * u := by
    have : nn * u = 1600*(M:ℝ)^2*(p:ℝ)^3 * ((p:ℝ)*u) := by rw [hnn, hr0r]; /-> ⊢ (40 * ↑M * ↑p ^ 2) ^ 2 * u = 1600 * ↑M ^ 2 * ↑p ^ 3 * (↑p * u) -/ ring
    rw [this, hpu, mul_one]
    --> ⊢ 1 + 2 * ↑p ^ 2 ≤ 1600 * ↑M ^ 2 * ↑p ^ 3
    have h1 : (1:ℝ) ≤ (M:ℝ)^2 := one_le_pow₀ hM'
    have h2 : (p:ℝ)^2 * 4 ≤ (p:ℝ)^3 := by nlinarith [sq_nonneg (p:ℝ)]
    have h3 : (0:ℝ) ≤ (p:ℝ)^3 := by positivity
    nlinarith
  have hp1 : 0 < p := by omega
  have hj1 : 0 < 640*M*p^4 := by positivity
  have hj2 : 0 < 625*M*p^4 := by positivity
  obtain ⟨ψ, hψ, hE⟩ := upper_s r0 M ![640*M*p^4, 640*M*p^4, 625*M*p^4] ff hr2 hM
    (fun a => match a with | 0 => hj1 | 1 => hj1 | 2 => hj2)
    (by intro a; rw [hncast, hnn, hr0r]; /-> a : Fin 3  ⊢ 2 * ↑(M * ![640 * M * p ^ 4, 640 * M * p ^ 4, 625 * M * p ^ 4] a) = ff a * (40 * ↑M * ↑p ^ 2) ^ 2 -/ fin_cases a <;> simp [ff] <;> ring)
    (by intro a; /-> a : Fin 3  ⊢ 0 < ff a -/ fin_cases a <;> simp [ff])
    (by intro a; /-> a : Fin 3  ⊢ ff a ≤ 1 -/ fin_cases a <;> simp [ff] <;> norm_num)
    (by simp [ff]; /-> ⊢ 4 / 5 * (4 / 5) * (25 / 32) = 2⁻¹ -/ norm_num)
    (by rw [hr0, Fin.prod_univ_three]; simp; /-> ⊢ ((40 * M * p ^ 2) ^ 2) ^ 3 = 2 * (2 * (M * (640 * M * p ^ 4)) * (2 * (M * (640 * M * p ^ 4))) * (2 * (M * (625 * M * p ^ 4)))) -/ ring)
    (p:ℝ) (1/(p:ℝ)^2) ((p:ℝ)^2) (by positivity) (by positivity) (by
      --> ⊢ 1 / ↑r0 + ↑p ^ 2 ≤ ↑(r0 ^ 2) - 1 / ↑r0 - ↑p ^ 2
      rw [hncast]
      --> ⊢ 1 / ↑r0 + ↑p ^ 2 ≤ nn - 1 / ↑r0 - ↑p ^ 2
      have : nn * u ≤ nn / 4 := by rw [div_eq_mul_one_div]; /-> ⊢ nn * u ≤ nn * (1 / 4) -/ exact mul_le_mul_of_nonneg_left hu4 hnn0.le
      linarith)
  --> ψ : (Fin ((r0 ^ 2) ^ 3) → Space) → ℝ;  hψ : IsState ((r0 ^ 2) ^ 3) ((r0 ^ 2) ^ 3 / 2) ψ
  --> hE : energy (coulomb (r0 ^ 2)) ψ ≤ ↑(r0 ^ 2) ^ 3 * (π ^ 2 * (ff 0 ^ 2 + ff 1 ^ 2 + ff 2 ^ 2) / (6 * 6.448 ^ 2)) + Cst * ↑r0 ^ 5 - 2 * π * ∫ (s : ℝ) in Ioc 0 ↑p, 2 * ((↑(r0 ^ 2) - 2 * (1 / ↑r0) - 2 * ↑p ^ 2) ^ 3 * ((√(4 * ↑p * (1 / ↑p ^ 2) + 6.448 ^ 2))⁻¹ ^ 3 * ∏ a, ff a ^ 2 * Hs M ((π * ff a / (↑M * 6.448)) ^ 2) s - rexp (-(1 / ↑p ^ 2) * (↑p ^ 2) ^ 2)))
  refine ⟨ψ, hψ, hE.trans ?_⟩
  --> ⊢ ↑(r0 ^ 2) ^ 3 * (π ^ 2 * (ff 0 ^ 2 + ff 1 ^ 2 + ff 2 ^ 2) / (6 * 6.448 ^ 2)) + Cst * ↑r0 ^ 5 - 2 * π * ∫ (s : ℝ) in Ioc 0 ↑p, 2 * ((↑(r0 ^ 2) - 2 * (1 / ↑r0) - 2 * ↑p ^ 2) ^ 3 * ((√(4 * ↑p * (1 / ↑p ^ 2) + 6.448 ^ 2))⁻¹ ^ 3 * ∏ a, ff a ^ 2 * Hs M ((π * ff a / (↑M * 6.448)) ^ 2) s - rexp (-(1 / ↑p ^ 2) * (↑p ^ 2) ^ 2))) ≤ …
  rw [hncast]
  --> ⊢ nn ^ 3 * … + Cst * ↑r0 ^ 5 - 2 * π * ∫ (s : ℝ) in Ioc 0 ↑p, 2 * ((nn - 2 * (1 / ↑r0) - 2 * ↑p ^ 2) ^ 3 * …) ≤ nn ^ 3 * …
  set I : ℝ := nn - 2*(1/(r0:ℝ)) - 2*(p:ℝ)^2 with hI
  --> ⊢ … - 2 * π * ∫ (s : ℝ) in Ioc 0 ↑p, 2 * (I ^ 3 * …) ≤ …
  set P0 : ℝ := (√(4*(p:ℝ)*(1/(p:ℝ)^2) + 6.448^2))⁻¹ with hP0
  --> ⊢ … - 2 * π * ∫ (s : ℝ) in Ioc 0 ↑p, 2 * (I ^ 3 * (P0 ^ 3 * … - rexp (-(1 / ↑p ^ 2) * (↑p ^ 2) ^ 2))) ≤ …
  set γ0 : ℝ := (π/(M*6.448))^2 with hγ0
  have hγ00 : 0 < γ0 := by positivity
  set γ1 : ℝ := (π*(4/5)/(M*6.448))^2 with hγ1
  set γ3 : ℝ := (π*(25/32)/(M*6.448))^2 with hγ3
  have hγ30 : 0 < γ3 := by positivity
  have hγ13 : γ3 ≤ γ1 := by
    rw [hγ1, hγ3]
    --> ⊢ (π * (25 / 32) / (↑M * 6.448)) ^ 2 ≤ (π * (4 / 5) / (↑M * 6.448)) ^ 2
    apply pow_le_pow_left₀ (by positivity)
    --> ⊢ π * (25 / 32) / (↑M * 6.448) ≤ π * (4 / 5) / (↑M * 6.448)
    apply div_le_div_of_nonneg_right _ (by positivity)
    --> ⊢ π * (25 / 32) ≤ π * (4 / 5)
    nlinarith [pi_pos]
  set η : ℝ := exp (-(1/(p:ℝ)^2)*((p:ℝ)^2)^2) with hη
  --> ⊢ … - 2 * π * ∫ (s : ℝ) in Ioc 0 ↑p, 2 * (I ^ 3 * (… - η)) ≤ …
  set V : ℝ := ∫ s in Ioc 0 (p:ℝ), Hs M γ1 s * Hs M γ1 s * Hs M γ3 s with hV
  have hHi : IntegrableOn (fun s => Hs M γ1 s * Hs M γ1 s * Hs M γ3 s) (Ioc 0 (p:ℝ)) :=
    (((Hs_cont M γ1).mul (Hs_cont M γ1)).mul (Hs_cont M γ3)).integrableOn_Icc.mono_set Ioc_subset_Icc_self
  have hint : ∫ s in Ioc 0 (p:ℝ), 2 * (I^3 * (P0^3 * ∏ a, ((ff a)^2 * Hs M ((π*(ff a)/(M*6.448))^2) s) - η)) =
      I^3 * (P0^3 * (V/2) - 2 * η * p) := by
    have e : ∀ s, 2 * (I^3 * (P0^3 * ∏ a, ((ff a)^2 * Hs M ((π*(ff a)/(M*6.448))^2) s) - η)) =
        (I^3 * P0^3 / 2) * (Hs M γ1 s * Hs M γ1 s * Hs M γ3 s) - 2 * I^3 * η := by
      intro s
      --> s : ℝ
      rw [Fin.prod_univ_three]
      --> ⊢ 2 * (I ^ 3 * (P0 ^ 3 * (ff 0 ^ 2 * Hs M ((π * ff 0 / (↑M * 6.448)) ^ 2) s * (ff 1 ^ 2 * Hs M ((π * ff 1 / (↑M * 6.448)) ^ 2) s) * (ff 2 ^ 2 * Hs M ((π * ff 2 / (↑M * 6.448)) ^ 2) s)) - η)) = …
      simp only [ff, Matrix.cons_val_zero, Matrix.cons_val_one, Matrix.cons_val]
      --> ⊢ 2 * (I ^ 3 * (P0 ^ 3 * ((4 / 5) ^ 2 * Hs M ((π * (4 / 5) / (↑M * 6.448)) ^ 2) s * ((4 / 5) ^ 2 * Hs M ((π * (4 / 5) / (↑M * 6.448)) ^ 2) s) * ((25 / 32) ^ 2 * Hs M ((π * (25 / 32) / (↑M * 6.448)) ^ 2) s)) - η)) = …
      ring
    simp_rw [e]
    --> ⊢ ∫ (s : ℝ) in Ioc 0 ↑p, I ^ 3 * P0 ^ 3 / 2 * (Hs M γ1 s * Hs M γ1 s * Hs M γ3 s) - 2 * I ^ 3 * η = …
    rw [integral_sub (hHi.const_mul _) (integrable_const _), integral_const_mul]
    --> ⊢ (I ^ 3 * P0 ^ 3 / 2 * ∫ (a : ℝ) in Ioc 0 ↑p, Hs M γ1 a * Hs M γ1 a * Hs M γ3 a) - ∫ (a : ℝ) in Ioc 0 ↑p, 2 * I ^ 3 * η = …
    simp [hp0.le]; /-> ⊢ … - ↑p * (2 * I ^ 3 * η) = … -/ ring
  rw [hint]
  --> ⊢ … - 2 * π * (I ^ 3 * (P0 ^ 3 * (V / 2) - 2 * η * ↑p)) ≤ …
  have hIlo : nn * (1 - u) ≤ I := by rw [hI]; /-> ⊢ nn * (1 - u) ≤ nn - 2 * (1 / ↑r0) - 2 * ↑p ^ 2 -/ linarith
  have hIhi : I ≤ nn := by rw [hI]; /-> ⊢ nn - 2 * (1 / ↑r0) - 2 * ↑p ^ 2 ≤ nn -/ nlinarith [sq_nonneg (p:ℝ)]
  have hP : ((6.448:ℝ)^3)⁻¹ * (1 - u) ≤ P0^3 := by
    have e1 : 4*(p:ℝ)*(1/(p:ℝ)^2) = 4*u := by rw [hu]; /-> ⊢ 4 * ↑p * (1 / ↑p ^ 2) = 4 * (1 / ↑p) -/ field_simp
    rw [hP0, e1]; /-> ⊢ (6.448 ^ 3)⁻¹ * (1 - u) ≤ (√(4 * u + 6.448 ^ 2))⁻¹ ^ 3 -/ exact L_P0 u hu0 hu4
  have hηp : 2 * η * p ≤ u := by
    have e1 : -(1/(p:ℝ)^2)*((p:ℝ)^2)^2 = -((p:ℝ)^2) := by field_simp
    rw [hη, e1, exp_neg]
    --> ⊢ 2 * (rexp (↑p ^ 2))⁻¹ * ↑p ≤ u
    have h0 : exp ((p:ℝ)^2) = exp ((p:ℝ)^2/2) * exp ((p:ℝ)^2/2) := by rw [← exp_add]; congr 1; /-> ⊢ ↑p ^ 2 = ↑p ^ 2 / 2 + ↑p ^ 2 / 2 -/ ring
    have h1 : 2*(p:ℝ)^2 ≤ exp ((p:ℝ)^2) := by
      have := add_one_le_exp ((p:ℝ)^2/2)
      --> this : ↑p ^ 2 / 2 + 1 ≤ rexp (↑p ^ 2 / 2)
      have hpos : 0 ≤ (p:ℝ)^2/2 + 1 := by positivity
      rw [h0]
      --> ⊢ 2 * ↑p ^ 2 ≤ rexp (↑p ^ 2 / 2) * rexp (↑p ^ 2 / 2)
      nlinarith [sq_nonneg ((p:ℝ)^2/2 - 1), mul_le_mul this this hpos (exp_pos _).le]
    have h2 : (exp ((p:ℝ)^2))⁻¹ ≤ (2*(p:ℝ)^2)⁻¹ := inv_anti₀ (by positivity) h1
    calc 2 * (exp ((p:ℝ)^2))⁻¹ * p ≤ 2 * (2*(p:ℝ)^2)⁻¹ * p := by
          apply mul_le_mul_of_nonneg_right _ hp0.le; /-> ⊢ 2 * (rexp (↑p ^ 2))⁻¹ ≤ 2 * (2 * ↑p ^ 2)⁻¹ -/ linarith
      _ = u := by rw [hu]; /-> ⊢ 2 * (2 * ↑p ^ 2)⁻¹ * ↑p = 1 / ↑p -/ field_simp
  have hη0 : 0 ≤ 2 * η * p := by rw [hη]; /-> ⊢ 0 ≤ 2 * rexp (-(1 / ↑p ^ 2) * (↑p ^ 2) ^ 2) * ↑p -/ positivity
  have hV0 : 0 ≤ V/2 := by
    have : 0 ≤ V := setIntegral_nonneg measurableSet_Ioc fun s hs =>
      mul_nonneg (mul_nonneg (Hs_le_one M hM γ1 s (by positivity) hs.1.le).2 (Hs_le_one M hM γ1 s (by positivity) hs.1.le).2)
        (Hs_le_one M hM γ3 s hγ30.le hs.1.le).2
    linarith
  have hcard : (1/(2*(M:ℝ)^2)) * ((TT M).card : ℝ) = 1 := by
    have : ((TT M).card : ℝ) = 2*(M:ℝ)^2 := by simp [TT]; ring
    rw [this]; /-> ⊢ 1 / (2 * ↑M ^ 2) * (2 * ↑M ^ 2) = 1 -/ field_simp
  have hVlo : AA M - BB M * u ≤ V/2 := by
    have := H3_int3 (TT M) cc (fun x _ => cc_ge x) (1/(2*(M:ℝ)^2)) γ1 γ1 γ3 γ3 p (by positivity) hcard hγ30 hγ13 hγ13 le_rfl hp0
    --> this : (1 / (2 * ↑M ^ 2)) ^ 3 * ∑ x ∈ TT M, ∑ y ∈ TT M, ∑ z ∈ TT M, 1 / (γ1 * cc x + γ1 * cc y + γ3 * cc z) - 4 / (γ3 ^ 2 * ↑p) ≤ ∫ (s : ℝ) in Ioc 0 ↑p, (1 / (2 * ↑M ^ 2) * ∑ x ∈ TT M, rexp (-γ1 * cc x * s)) * (1 / (2 * ↑M ^ 2) * ∑ x ∈ TT M, rexp (-γ1 * cc x * s)) * (1 / (2 * ↑M ^ 2) * ∑ x ∈ TT M, rexp (-γ3 * cc x * s))
    have e2 : ∑ x ∈ TT M, ∑ y ∈ TT M, ∑ z ∈ TT M, 1/(γ1 * cc x + γ1 * cc y + γ3 * cc z) = raw M / γ0 := by
      unfold raw
      --> ⊢ … = (∑ x ∈ TT M, ∑ y ∈ TT M, ∑ z ∈ TT M, 1 / (16 / 25 * cc x + 16 / 25 * cc y + 625 / 1024 * cc z)) / γ0
      simp_rw [Finset.sum_div]
      --> ⊢ … = ∑ x ∈ TT M, ∑ x_1 ∈ TT M, ∑ i ∈ TT M, 1 / (16 / 25 * cc x + 16 / 25 * cc x_1 + 625 / 1024 * cc i) / γ0
      refine Finset.sum_congr rfl fun x _ => Finset.sum_congr rfl fun y _ => Finset.sum_congr rfl fun z _ => ?_
      --> x : ℕ × ℕ × ℕ;  x✝² : x ∈ TT M;  y : ℕ × ℕ × ℕ;  x✝¹ : y ∈ TT M;  z : ℕ × ℕ × ℕ;  x✝ : z ∈ TT M
      --> ⊢ 1 / (γ1 * cc x + γ1 * cc y + γ3 * cc z) = 1 / (16 / 25 * cc x + 16 / 25 * cc y + 625 / 1024 * cc z) / γ0
      have hx := cc_ge x; have hy := cc_ge y; have hz := cc_ge z
      --> hx : 1 / 6 ≤ cc x;  hy : 1 / 6 ≤ cc y;  hz : 1 / 6 ≤ cc z
      have e3 : γ1 * cc x + γ1 * cc y + γ3 * cc z = γ0 * ((16/25) * cc x + (16/25) * cc y + (625/1024) * cc z) := by
        rw [hγ1, hγ3, hγ0]; field_simp; /-> ⊢ 25 * (4 ^ 2 * (cc x + cc y) * 32 ^ 2 + 5 ^ 2 * 25 ^ 2 * cc z) * 1024 = 5 ^ 2 * 32 ^ 2 * ((cc x + cc y) * 16 * 1024 + 25 * cc z * 625) -/ ring
      rw [e3]
      --> ⊢ 1 / (γ0 * …) = 1 / (16 / 25 * cc x + 16 / 25 * cc y + 625 / 1024 * cc z) / γ0
      have : 0 < (16/25) * cc x + (16/25) * cc y + (625/1024) * cc z := by positivity
      field_simp
    rw [e2] at this
    --> this : (1 / (2 * ↑M ^ 2)) ^ 3 * (raw M / γ0) - 4 / (γ3 ^ 2 * ↑p) ≤ …
    have e4 : AA M - BB M * u = ((1/(2*(M:ℝ)^2))^3 * (raw M / γ0) - 4/(γ3^2*p)) / 2 := by
      unfold AA BB
      --> ⊢ 1 / 2 * ((1 / (2 * ↑M ^ 2)) ^ 3 * raw M) / (π / (↑M * 6.448)) ^ 2 - 2 / ((π * (25 / 32) / (↑M * 6.448)) ^ 2) ^ 2 * u = …
      rw [hu, ← hγ0, ← hγ3]; field_simp; /-> ⊢ raw M * γ3 ^ 2 * ↑p - 2 ^ 5 * ↑M ^ 6 * γ0 = raw M * γ3 ^ 2 * ↑p - 2 ^ 3 * ↑M ^ 6 * γ0 * 4 -/ ring
    rw [e4]
    --> ⊢ ((1 / (2 * ↑M ^ 2)) ^ 3 * (raw M / γ0) - 4 / (γ3 ^ 2 * ↑p)) / 2 ≤ V / 2
    have : (1/(2*(M:ℝ)^2))^3 * (raw M / γ0) - 4/(γ3^2*p) ≤ V := this
    linarith
  have hA0 : 0 ≤ AA M := by unfold AA; have := raw_nonneg M; /-> this : 0 ≤ raw M  ⊢ 0 ≤ 1 / 2 * ((1 / (2 * ↑M ^ 2)) ^ 3 * raw M) / (π / (↑M * 6.448)) ^ 2 -/ positivity
  have hB0 : 0 ≤ BB M := by unfold BB; /-> ⊢ 0 ≤ 2 / ((π * (25 / 32) / (↑M * 6.448)) ^ 2) ^ 2 -/ positivity
  have c7 : Cst * (r0:ℝ)^5 ≤ Cst * (nn^3 * u) := by
    refine mul_le_mul_of_nonneg_left ?_ Cst_nonneg
    --> ⊢ ↑r0 ^ 5 ≤ nn ^ 3 * u
    have e1 : nn^3 = (r0:ℝ)^5 * (r0:ℝ) := by rw [hnn]; /-> ⊢ (↑r0 ^ 2) ^ 3 = ↑r0 ^ 5 * ↑r0 -/ ring
    rw [e1, mul_assoc]
    --> ⊢ ↑r0 ^ 5 ≤ ↑r0 ^ 5 * (↑r0 * u)
    have h1 : 1 ≤ (r0:ℝ)*u := by
      have : (r0:ℝ)*u = 40*(M:ℝ)*(p:ℝ)*((p:ℝ)*u) := by rw [hr0r]; /-> ⊢ 40 * ↑M * ↑p ^ 2 * u = 40 * ↑M * ↑p * (↑p * u) -/ ring
      rw [this, hpu]; /-> ⊢ 1 ≤ 40 * ↑M * ↑p * 1 -/ nlinarith
    have h2 : (0:ℝ) ≤ (r0:ℝ)^5 := by positivity
    nlinarith
  have e9 : KK M / p = KK M * u := by rw [hu]; /-> ⊢ KK M / ↑p = KK M * (1 / ↑p) -/ ring
  rw [e9]
  --> ⊢ … ≤ nn ^ 3 * (… + KK M * u)
  unfold KK
  --> ⊢ … ≤ nn ^ 3 * (… + (Cst + 2 * π * ((6.448 ^ 3)⁻¹ * (4 * AA M + BB M) + 1)) * u)
  have e10 : (ff 0)^2 + (ff 1)^2 + (ff 2)^2 = (4/5)^2 + (4/5)^2 + (25/32:ℝ)^2 := by simp [ff]
  rw [e10]
  --> ⊢ nn ^ 3 * (… / (6 * 6.448 ^ 2)) + Cst * ↑r0 ^ 5 - 2 * π * (I ^ 3 * (P0 ^ 3 * (V / 2) - 2 * η * ↑p)) ≤ nn ^ 3 * (π ^ 2 * ((4 / 5) ^ 2 + (4 / 5) ^ 2 + (25 / 32) ^ 2) / (6 * 6.448 ^ 2) - 2 * π * (6.448 ^ 3)⁻¹ * AA M + …)
  exact L_chain nn u I (P0^3) (V/2) (AA M) (BB M) (2 * η * p) (((6.448:ℝ)^3)⁻¹) Cst ((r0:ℝ)^5) hnn0 hu0 hu4 hIlo hIhi hP
    (by positivity) hηp hη0 hV0 hVlo hA0 hB0 c7 _
end

section
open MeasureTheory Real Set

theorem upper_gen (M : ℕ) (hM : 0 < M) (τ U : ℝ) (hτ : τ ≤ raw M / (8*(M:ℝ)^4))
    (hU : π^2*((4/5)^2 + (4/5)^2 + (25/32)^2)/(6*6.448^2) - τ/(π*6.448) < U) : ¬ Claim U := by
  intro hC
  --> hC : Claim U  ⊢ False
  unfold Claim at hC
  --> hC : ∀ᶠ (n : ℕ) in Filter.atTop, ∀ (ψ : (Fin (n ^ 3) → Space) → ℝ), IsState (n ^ 3) (n ^ 3 / 2) ψ → ↑n ^ 3 * U ≤ energy (coulomb n) ψ
  rw [Filter.eventually_atTop] at hC
  --> hC : ∃ a, ∀ (b : ℕ), a ≤ b → ∀ (ψ : (Fin (b ^ 3) → Space) → ℝ), IsState (b ^ 3) (b ^ 3 / 2) ψ → ↑b ^ 3 * U ≤ energy (coulomb b) ψ
  obtain ⟨n0, h0⟩ := hC
  --> n0 : ℕ
  --> h0 : ∀ (b : ℕ), n0 ≤ b → ∀ (ψ : (Fin (b ^ 3) → Space) → ℝ), IsState (b ^ 3) (b ^ 3 / 2) ψ → ↑b ^ 3 * U ≤ energy (coulomb b) ψ
  have hM' : (0:ℝ) < M := by exact_mod_cast hM
  have hX : 2*π*((6.448:ℝ)^3)⁻¹ * AA M = raw M / (8*(M:ℝ)^4) / (π*6.448) := by
    unfold AA; field_simp; /-> ⊢ raw M * 8 = 2 ^ 3 * raw M -/ ring
  have hX2 : τ/(π*6.448) ≤ 2*π*((6.448:ℝ)^3)⁻¹ * AA M := by
    rw [hX]; /-> ⊢ τ / (π * 6.448) ≤ raw M / (8 * ↑M ^ 4) / (π * 6.448) -/ exact div_le_div_of_nonneg_right hτ (by positivity)
  set g : ℝ := U - (π^2*((4/5)^2 + (4/5)^2 + (25/32)^2)/(6*6.448^2) - 2*π*((6.448:ℝ)^3)⁻¹ * AA M) with hg
  have hg0 : 0 < g := by rw [hg]; /-> ⊢ 0 < U - (π ^ 2 * ((4 / 5) ^ 2 + (4 / 5) ^ 2 + (25 / 32) ^ 2) / (6 * 6.448 ^ 2) - 2 * π * (6.448 ^ 3)⁻¹ * AA M) -/ linarith
  obtain ⟨p0, hp0⟩ := exists_nat_gt (KK M / g)
  --> p0 : ℕ;  hp0 : KK M / g < ↑p0
  set p : ℕ := max (max n0 p0) 4 with hp
  have hp4 : 4 ≤ p := le_max_right _ _
  have hpn : n0 ≤ p := (le_max_left _ _).trans (le_max_left _ _)
  have hpp : p0 ≤ p := (le_max_right _ _).trans (le_max_left _ _)
  have hn : n0 ≤ (40*M*p^2)^2 := by
    have h1 : p ≤ 40*M*p^2 := by nlinarith
    have h2 : 40*M*p^2 ≤ (40*M*p^2)^2 := by nlinarith
    omega
  obtain ⟨ψ, hψ, hE⟩ := upper_p M p hM hp4
  --> ψ : (Fin (((40 * M * p ^ 2) ^ 2) ^ 3) → Space) → ℝ
  --> hψ : IsState (((40 * M * p ^ 2) ^ 2) ^ 3) (((40 * M * p ^ 2) ^ 2) ^ 3 / 2) ψ
  --> hE : energy (coulomb ((40 * M * p ^ 2) ^ 2)) ψ ≤ ↑((40 * M * p ^ 2) ^ 2) ^ 3 * (π ^ 2 * ((4 / 5) ^ 2 + (4 / 5) ^ 2 + (25 / 32) ^ 2) / (6 * 6.448 ^ 2) - 2 * π * (6.448 ^ 3)⁻¹ * AA M + KK M / ↑p)
  have h1 := h0 _ hn ψ hψ
  --> h1 : ↑((40 * M * p ^ 2) ^ 2) ^ 3 * U ≤ energy (coulomb ((40 * M * p ^ 2) ^ 2)) ψ
  have hpr : (0:ℝ) < p := by
    have : 0 < p := by omega
    exact_mod_cast this
  have hK : KK M / p < g := by
    rw [div_lt_iff₀ hpr]
    --> ⊢ KK M < g * ↑p
    have h2 : KK M / g < p := lt_of_lt_of_le hp0 (by exact_mod_cast hpp)
    rw [div_lt_iff₀ hg0] at h2
    --> h2 : KK M < ↑p * g
    linarith
  have hn3 : (0:ℝ) < (((40*M*p^2)^2 : ℕ):ℝ)^3 := by
    have : 0 < (40*M*p^2)^2 := by positivity
    have h3 : (0:ℝ) < (((40*M*p^2)^2 : ℕ):ℝ) := by exact_mod_cast this
    positivity
  have h4 : (((40*M*p^2)^2 : ℕ):ℝ)^3 * (π^2*((4/5)^2 + (4/5)^2 + (25/32)^2)/(6*6.448^2) - 2*π*((6.448:ℝ)^3)⁻¹ * AA M + KK M / p) <
      (((40*M*p^2)^2 : ℕ):ℝ)^3 * U := by
    apply mul_lt_mul_of_pos_left _ hn3
    --> ⊢ … + KK M / ↑p < U
    rw [hg] at hK; /-> hK : KK M / ↑p < U - (π ^ 2 * ((4 / 5) ^ 2 + (4 / 5) ^ 2 + (25 / 32) ^ 2) / (6 * 6.448 ^ 2) - 2 * π * (6.448 ^ 3)⁻¹ * AA M) -/ linarith
  linarith

end

section
open MeasureTheory Real Set Finset

lemma sum_sq_succ (M : ℕ) (h : ℕ → ℕ → ℝ) :
    ∑ a ∈ range (M+1), ∑ b ∈ range (M+1), h a b =
      (∑ a ∈ range M, ∑ b ∈ range M, h a b) + (∑ a ∈ range M, h a M) + (∑ b ∈ range M, h M b) + h M M := by
  rw [sum_range_succ]
  --> ⊢ ∑ x ∈ Finset.range M, ∑ b ∈ Finset.range (M + 1), h x b + ∑ b ∈ Finset.range (M + 1), h M b = …
  simp_rw [sum_range_succ]
  --> ⊢ ∑ x ∈ Finset.range M, (∑ b ∈ Finset.range M, h x b + h x M) + (∑ b ∈ Finset.range M, h M b + h M M) = …
  rw [sum_add_distrib]; /-> ⊢ ∑ x ∈ Finset.range M, ∑ b ∈ Finset.range M, h x b + ∑ x ∈ Finset.range M, h x M + … = … -/ ring

lemma regroup_aux (M : ℕ) (φ : ℕ → ℝ) (ψd : ℕ → ℕ → ℝ) (h1 : ∀ a b, b ≤ a → ψd a b = φ (a - b))
    (h2 : ∀ a b, ψd a b = ψd b a) :
    ∑ a ∈ range M, ∑ b ∈ range M, (ψd a b + φ (a + b + 1)) =
      (∑ m ∈ range (2*M), ((2*M:ℝ) - m) * φ m) - M * φ 0 := by
  induction M with
  --> ⊢ ∑ a ∈ Finset.range 0, ∑ b ∈ Finset.range 0, (ψd a b + φ (a + b + 1)) = ∑ m ∈ Finset.range (2 * 0), (2 * ↑0 - ↑m) * φ m - ↑0 * φ 0
  | zero => simp
  | succ M ih =>
    --> ih : ∑ a ∈ Finset.range M, ∑ b ∈ Finset.range M, (ψd a b + φ (a + b + 1)) = ∑ m ∈ Finset.range (2 * M), (2 * ↑M - ↑m) * φ m - ↑M * φ 0
    --> ⊢ ∑ a ∈ Finset.range (M + 1), ∑ b ∈ Finset.range (M + 1), (ψd a b + φ (a + b + 1)) = ∑ m ∈ Finset.range (2 * (M + 1)), (2 * ↑(M + 1) - ↑m) * φ m - ↑(M + 1) * φ 0
    rw [sum_sq_succ, ih]
    --> ⊢ ∑ m ∈ Finset.range (2 * M), (2 * ↑M - ↑m) * φ m - ↑M * φ 0 + ∑ a ∈ Finset.range M, (ψd a M + φ (a + M + 1)) + ∑ b ∈ Finset.range M, (ψd M b + φ (M + b + 1)) + (ψd M M + φ (M + M + 1)) = …
    have e1 : ∑ a ∈ range M, (ψd a M + φ (a + M + 1)) = (∑ j ∈ range M, φ (j+1)) + ∑ a ∈ range M, φ (M + a + 1) := by
      rw [sum_add_distrib]
      --> ⊢ ∑ x ∈ Finset.range M, ψd x M + ∑ x ∈ Finset.range M, φ (x + M + 1) = …
      congr 1
      --> ⊢ ∑ x ∈ Finset.range M, ψd x M = ∑ j ∈ Finset.range M, φ (j + 1)
      · rw [← sum_range_reflect (fun j => φ (j+1))]
        --> ⊢ ∑ x ∈ Finset.range M, ψd x M = ∑ j ∈ Finset.range M, φ (M - 1 - j + 1)
        refine sum_congr rfl fun a ha => ?_
        --> a : ℕ;  ha : a ∈ Finset.range M  ⊢ ψd a M = φ (M - 1 - a + 1)
        have ha' : a < M := mem_range.mp ha
        rw [h2, h1 M a ha'.le]; congr 1; /-> ⊢ M - a = M - 1 - a + 1 -/ omega
      --> ⊢ ∑ x ∈ Finset.range M, φ (x + M + 1) = ∑ a ∈ Finset.range M, φ (M + a + 1)
      · exact sum_congr rfl fun a _ => by congr 1; /-> a : ℕ;  x✝ : a ∈ Finset.range M  ⊢ a + M + 1 = M + a + 1 -/ omega
    have e2 : ∑ b ∈ range M, (ψd M b + φ (M + b + 1)) = (∑ j ∈ range M, φ (j+1)) + ∑ a ∈ range M, φ (M + a + 1) := by
      rw [sum_add_distrib]
      --> ⊢ ∑ x ∈ Finset.range M, ψd M x + ∑ x ∈ Finset.range M, φ (M + x + 1) = …
      congr 1
      --> ⊢ ∑ x ∈ Finset.range M, ψd M x = ∑ j ∈ Finset.range M, φ (j + 1)
      rw [← sum_range_reflect (fun j => φ (j+1))]
      --> ⊢ ∑ x ∈ Finset.range M, ψd M x = ∑ j ∈ Finset.range M, φ (M - 1 - j + 1)
      refine sum_congr rfl fun a ha => ?_
      --> a : ℕ;  ha : a ∈ Finset.range M  ⊢ ψd M a = φ (M - 1 - a + 1)
      have ha' : a < M := mem_range.mp ha
      rw [h1 M a ha'.le]; congr 1; omega
    have e3 : ψd M M = φ 0 := by rw [h1 M M le_rfl]; /-> ⊢ φ (M - M) = φ 0 -/ simp
    have e4 : ∑ m ∈ range (2*(M+1)), ((2*((M+1 : ℕ):ℝ)) - m) * φ m =
        (∑ m ∈ range (2*M), ((2*M:ℝ) - m) * φ m) + 2 * (∑ m ∈ range (2*M), φ m) + 2 * φ (2*M) + φ (2*M+1) := by
      rw [show 2*(M+1) = 2*M+1+1 by ring, sum_range_succ, sum_range_succ]
      --> ⊢ ∑ x ∈ Finset.range (2 * M), (2 * ↑(M + 1) - ↑x) * φ x + (2 * ↑(M + 1) - ↑(2 * M)) * φ (2 * M) + (2 * ↑(M + 1) - ↑(2 * M + 1)) * φ (2 * M + 1) = …
      have : ∀ m : ℕ, ((2*((M+1 : ℕ):ℝ)) - m) * φ m = ((2*M:ℝ) - m) * φ m + 2 * φ m := by
        intro m; push_cast; /-> m : ℕ  ⊢ (2 * (↑M + 1) - ↑m) * φ m = (2 * ↑M - ↑m) * φ m + 2 * φ m -/ ring
      simp_rw [this]
      --> ⊢ ∑ x ∈ Finset.range (2 * M), ((2 * ↑M - ↑x) * φ x + 2 * φ x) + ((2 * ↑M - ↑(2 * M)) * φ (2 * M) + 2 * φ (2 * M)) + ((2 * ↑M - ↑(2 * M + 1)) * φ (2 * M + 1) + 2 * φ (2 * M + 1)) = …
      rw [sum_add_distrib, ← mul_sum]
      --> ⊢ ∑ x ∈ Finset.range (2 * M), (2 * ↑M - ↑x) * φ x + 2 * ∑ i ∈ Finset.range (2 * M), φ i + … + … = …
      push_cast; /-> ⊢ … + ((2 * ↑M - 2 * ↑M) * φ (2 * M) + 2 * φ (2 * M)) + ((2 * ↑M - (2 * ↑M + 1)) * φ (2 * M + 1) + 2 * φ (2 * M + 1)) = ∑ x ∈ Finset.range (2 * M), (2 * ↑M - ↑x) * φ x + 2 * ∑ i ∈ Finset.range (2 * M), φ i + 2 * φ (2 * M) + φ (2 * M + 1) -/ ring
    have e5 : ∑ m ∈ range (2*M), φ m + φ (2*M) = φ 0 + ((∑ j ∈ range M, φ (j+1)) + ∑ a ∈ range M, φ (M + a + 1)) := by
      rw [← sum_range_succ, sum_range_succ', add_comm, two_mul, sum_range_add]
    rw [e1, e2, e3, e4]
    --> ⊢ … + (∑ j ∈ Finset.range M, φ (j + 1) + ∑ a ∈ Finset.range M, φ (M + a + 1)) + (∑ j ∈ Finset.range M, φ (j + 1) + ∑ a ∈ Finset.range M, φ (M + a + 1)) + (φ 0 + φ (M + M + 1)) = ∑ m ∈ Finset.range (2 * M), (2 * ↑M - ↑m) * φ m + 2 * ∑ m ∈ Finset.range (2 * M), φ m + 2 * φ (2 * M) + φ (2 * M + 1) - ↑(M + 1) * φ 0
    have e6 : φ (M + M + 1) = φ (2*M+1) := by congr 1; /-> ⊢ M + M + 1 = 2 * M + 1 -/ omega
    rw [e6]
    --> ⊢ … + (φ 0 + φ (2 * M + 1)) = …
    push_cast
    --> ⊢ … = … - (↑M + 1) * φ 0
    linear_combination (-2) * e5

noncomputable def wt (M m : ℕ) : ℝ := (2*(M:ℝ) - m) - (if m = 0 then (M:ℝ) else 0)

lemma regroup (M : ℕ) (F : ℝ → ℝ) :
    ∑ x ∈ TT M, F (cc x) = ∑ m ∈ range (2*M), wt M m * F ((m:ℝ)^2 + 1/6) := by
  rw [TT_sum]
  --> ⊢ ∑ a ∈ Finset.range M, ∑ b ∈ Finset.range M, (F (cc (a, b, 0)) + F (cc (a, b, 1))) = …
  have h := regroup_aux M (fun m => F ((m:ℝ)^2 + 1/6)) (fun a b => F (((a:ℝ) - b)^2 + 1/6))
    (fun a b hab => by rw [Nat.cast_sub hab]) (fun a b => by congr 2; /-> a b : ℕ  ⊢ (↑a - ↑b) ^ 2 = (↑b - ↑a) ^ 2 -/ ring)
  --> h : ∑ a ∈ Finset.range M, ∑ b ∈ Finset.range M, (F ((↑a - ↑b) ^ 2 + 1 / 6) + F (↑(a + b + 1) ^ 2 + 1 / 6)) = ∑ m ∈ Finset.range (2 * M), (2 * ↑M - ↑m) * F (↑m ^ 2 + 1 / 6) - ↑M * F (↑0 ^ 2 + 1 / 6)
  have e : ∀ a b : ℕ, F (cc (a, b, 0)) + F (cc (a, b, 1)) = F (((a:ℝ) - b)^2 + 1/6) + F (((a + b + 1 : ℕ):ℝ)^2 + 1/6) := by
    intro a b; /-> a b : ℕ -/ simp [cc]
  simp_rw [e]
  --> ⊢ ∑ x ∈ Finset.range M, ∑ x_1 ∈ Finset.range M, (F ((↑x - ↑x_1) ^ 2 + 1 / 6) + F (↑(x + x_1 + 1) ^ 2 + 1 / 6)) = …
  rw [h]
  --> ⊢ ∑ m ∈ Finset.range (2 * M), (2 * ↑M - ↑m) * F (↑m ^ 2 + 1 / 6) - ↑M * F (↑0 ^ 2 + 1 / 6) = …
  have hw : ∀ m : ℕ, wt M m * F ((m:ℝ)^2 + 1/6) = (2*(M:ℝ) - m) * F ((m:ℝ)^2 + 1/6) -
      (if m = 0 then (M:ℝ) else 0) * F ((m:ℝ)^2 + 1/6) := by
    intro m; unfold wt; /-> m : ℕ  ⊢ (2 * ↑M - ↑m - if m = 0 then ↑M else 0) * F (↑m ^ 2 + 1 / 6) = … -/ ring
  simp_rw [hw]
  --> ⊢ … = ∑ x ∈ Finset.range (2 * M), ((2 * ↑M - ↑x) * F (↑x ^ 2 + 1 / 6) - (if x = 0 then ↑M else 0) * F (↑x ^ 2 + 1 / 6))
  rw [sum_sub_distrib]
  --> ⊢ … = ∑ x ∈ Finset.range (2 * M), (2 * ↑M - ↑x) * F (↑x ^ 2 + 1 / 6) - ∑ x ∈ Finset.range (2 * M), …
  congr 1
  --> ⊢ ↑M * F (↑0 ^ 2 + 1 / 6) = ∑ x ∈ Finset.range (2 * M), (if x = 0 then ↑M else 0) * F (↑x ^ 2 + 1 / 6)
  rcases Nat.eq_zero_or_pos M with h0 | h0
  --> h0 : M = 0
  · subst h0; /-> h : ∑ a ∈ Finset.range 0, ∑ b ∈ Finset.range 0, … = ∑ m ∈ Finset.range (2 * 0), (2 * ↑0 - ↑m) * F (↑m ^ 2 + 1 / 6) - ↑0 * F (↑0 ^ 2 + 1 / 6);  hw : ∀ (m : ℕ), wt 0 m * F (↑m ^ 2 + 1 / 6) = (2 * ↑0 - ↑m) * F (↑m ^ 2 + 1 / 6) - (if m = 0 then ↑0 else 0) * F (↑m ^ 2 + 1 / 6)  ⊢ ↑0 * F (↑0 ^ 2 + 1 / 6) = ∑ x ∈ Finset.range (2 * 0), (if x = 0 then ↑0 else 0) * F (↑x ^ 2 + 1 / 6) -/ simp
  --> h0 : M > 0
  · rw [sum_eq_single 0 (fun m _ hm => by rw [if_neg hm, zero_mul]) (fun h => absurd (mem_range.mpr (by omega)) h)]
    --> ⊢ ↑M * F (↑0 ^ 2 + 1 / 6) = (if 0 = 0 then ↑M else 0) * F (↑0 ^ 2 + 1 / 6)
    simp

lemma raw_regroup (M : ℕ) : raw M = ∑ m1 ∈ range (2*M), wt M m1 * ∑ m2 ∈ range (2*M), wt M m2 *
    ∑ m3 ∈ range (2*M), wt M m3 * (1 / ((16/25) * ((m1:ℝ)^2 + 1/6) + (16/25) * ((m2:ℝ)^2 + 1/6) + (625/1024) * ((m3:ℝ)^2 + 1/6))) := by
  unfold raw
  --> ⊢ ∑ x ∈ TT M, ∑ y ∈ TT M, ∑ z ∈ TT M, 1 / (16 / 25 * cc x + 16 / 25 * cc y + 625 / 1024 * cc z) = …
  have s3 : ∀ x y, ∑ z ∈ TT M, 1/((16/25) * cc x + (16/25) * cc y + (625/1024) * cc z) =
      ∑ m3 ∈ range (2*M), wt M m3 * (1/((16/25) * cc x + (16/25) * cc y + (625/1024) * ((m3:ℝ)^2+1/6))) :=
    fun x y => regroup M (fun c => 1/((16/25) * cc x + (16/25) * cc y + (625/1024) * c))
  simp_rw [s3]
  --> ⊢ ∑ x ∈ TT M, ∑ x_1 ∈ TT M, ∑ m3 ∈ Finset.range (2 * M), wt M m3 * (1 / (16 / 25 * cc x + 16 / 25 * cc x_1 + 625 / 1024 * (↑m3 ^ 2 + 1 / 6))) = …
  have s2 : ∀ x, ∑ y ∈ TT M, ∑ m3 ∈ range (2*M), wt M m3 * (1/((16/25) * cc x + (16/25) * cc y + (625/1024) * ((m3:ℝ)^2+1/6))) =
      ∑ m2 ∈ range (2*M), wt M m2 * ∑ m3 ∈ range (2*M), wt M m3 * (1/((16/25) * cc x + (16/25) * ((m2:ℝ)^2+1/6) + (625/1024) * ((m3:ℝ)^2+1/6))) :=
    fun x => regroup M (fun c => ∑ m3 ∈ range (2*M), wt M m3 * (1/((16/25) * cc x + (16/25) * c + (625/1024) * ((m3:ℝ)^2+1/6))))
  simp_rw [s2]
  --> ⊢ ∑ x ∈ TT M, ∑ m2 ∈ Finset.range (2 * M), wt M m2 * ∑ m3 ∈ Finset.range (2 * M), wt M m3 * (1 / (16 / 25 * cc x + 16 / 25 * (↑m2 ^ 2 + 1 / 6) + 625 / 1024 * (↑m3 ^ 2 + 1 / 6))) = …
  exact regroup M (fun c => ∑ m2 ∈ range (2*M), wt M m2 * ∑ m3 ∈ range (2*M), wt M m3 * (1/((16/25) * c + (16/25) * ((m2:ℝ)^2+1/6) + (625/1024) * ((m3:ℝ)^2+1/6))))
end

section
open MeasureTheory Real Set

noncomputable def g1R (R x : ℝ) : ℝ := (1/R) * max 0 (1 - |x|/R)

lemma g1R_cont (R : ℝ) : Continuous (g1R R) := by unfold g1R; /-> ⊢ Continuous fun x => 1 / R * max 0 (1 - |x| / R) -/ fun_prop
lemma g1R_nonneg (R x : ℝ) (hR : 0 < R) : 0 ≤ g1R R x := by unfold g1R; /-> ⊢ 0 ≤ 1 / R * max 0 (1 - |x| / R) -/ positivity
lemma g1R_le (R x : ℝ) (hR : 0 < R) : g1R R x ≤ 1/R := by
  unfold g1R
  --> ⊢ 1 / R * max 0 (1 - |x| / R) ≤ 1 / R
  have h0 : 0 ≤ |x|/R := by positivity
  have : max 0 (1 - |x|/R) ≤ 1 := max_le (by norm_num) (by linarith)
  have h2 : 0 < 1/R := by positivity
  nlinarith
lemma g1R_zero (R x : ℝ) (hR : 0 < R) (hx : R ≤ |x|) : g1R R x = 0 := by
  unfold g1R
  --> ⊢ 1 / R * max 0 (1 - |x| / R) = 0
  have : 1 - |x|/R ≤ 0 := by
    have : 1 ≤ |x|/R := by rw [le_div_iff₀ hR]; /-> ⊢ 1 * R ≤ |x| -/ linarith
    linarith
  rw [max_eq_left this, mul_zero]

lemma g1R_int_gen (R : ℝ) (hR : 0 < R) (F : ℝ → ℝ → ℝ) (hF : ∀ x, F 0 x = 0)
    (hc : Continuous (fun x => F (g1R R x) x)) :
    ∫ x, F (g1R R x) x = (∫ x in (-R)..0, F ((1/R) * (1 + x/R)) x) + ∫ x in (0:ℝ)..R, F ((1/R) * (1 - x/R)) x := by
  have hs : Function.support (fun x => F (g1R R x) x) ⊆ Ioc (-R) R := by
    intro x hx
    --> x : ℝ;  hx : x ∈ Function.support fun x => F (g1R R x) x  ⊢ x ∈ Ioc (-R) R
    by_contra hn
    --> hn : x ∉ Ioc (-R) R  ⊢ False
    apply hx
    --> ⊢ (fun x => F (g1R R x) x) x = 0
    have : R ≤ |x| := by
      simp only [mem_Ioc, not_and_or, not_lt, not_le] at hn
      --> hn : x ≤ -R ∨ R < x
      rcases hn with h | h
      --> h : x ≤ -R
      · rw [abs_of_nonpos (by linarith)]; /-> ⊢ R ≤ -x -/ linarith
      --> h : R < x
      · exact h.le.trans (le_abs_self x)
    simp only [g1R_zero R x hR this, hF]
  rw [← intervalIntegral.integral_eq_integral_of_support_subset hs,
    ← intervalIntegral.integral_add_adjacent_intervals (hc.intervalIntegrable (-R) 0) (hc.intervalIntegrable 0 R)]
  --> ⊢ (∫ (x : ℝ) in -R..0, F (g1R R x) x) + ∫ (x : ℝ) in 0..R, F (g1R R x) x = …
  congr 1
  --> ⊢ ∫ (x : ℝ) in -R..0, F (g1R R x) x = ∫ (x : ℝ) in -R..0, F (1 / R * (1 + x / R)) x
  · refine intervalIntegral.integral_congr fun x hx => ?_
    --> x : ℝ;  hx : x ∈ uIcc (-R) 0  ⊢ F (g1R R x) x = F (1 / R * (1 + x / R)) x
    rw [uIcc_of_le (by linarith)] at hx
    --> hx : x ∈ Icc (-R) 0
    congr 1
    --> ⊢ g1R R x = 1 / R * (1 + x / R)
    unfold g1R
    --> ⊢ 1 / R * max 0 (1 - |x| / R) = 1 / R * (1 + x / R)
    congr 1
    --> ⊢ max 0 (1 - |x| / R) = 1 + x / R
    rw [abs_of_nonpos hx.2]
    --> ⊢ max 0 (1 - -x / R) = 1 + x / R
    rw [max_eq_right]
    --> ⊢ 1 - -x / R = 1 + x / R
    · ring
    --> ⊢ 0 ≤ 1 - -x / R
    · have : -x/R ≤ 1 := by rw [div_le_iff₀ hR]; /-> ⊢ -x ≤ 1 * R -/ linarith [hx.1]
      linarith
  --> ⊢ ∫ (x : ℝ) in 0..R, F (g1R R x) x = ∫ (x : ℝ) in 0..R, F (1 / R * (1 - x / R)) x
  · refine intervalIntegral.integral_congr fun x hx => ?_
    --> x : ℝ;  hx : x ∈ uIcc 0 R  ⊢ F (g1R R x) x = F (1 / R * (1 - x / R)) x
    rw [uIcc_of_le hR.le] at hx
    --> hx : x ∈ Icc 0 R
    congr 1
    --> ⊢ g1R R x = 1 / R * (1 - x / R)
    unfold g1R
    --> ⊢ 1 / R * max 0 (1 - |x| / R) = 1 / R * (1 - x / R)
    congr 1
    --> ⊢ max 0 (1 - |x| / R) = 1 - x / R
    rw [abs_of_nonneg hx.1]
    --> ⊢ max 0 (1 - x / R) = 1 - x / R
    apply max_eq_right
    --> ⊢ 0 ≤ 1 - x / R
    have : x/R ≤ 1 := by rw [div_le_iff₀ hR]; /-> ⊢ x ≤ 1 * R -/ linarith [hx.2]
    linarith

lemma poly_int (a b c0 c1 c2 c3 : ℝ) :
    ∫ x in a..b, (c0 + c1*x + c2*x^2 + c3*x^3) = c0*(b-a) + c1*(b^2-a^2)/2 + c2*(b^3-a^3)/3 + c3*(b^4-a^4)/4 := by
  have i0 : IntervalIntegrable (fun _ : ℝ => c0) volume a b := by apply Continuous.intervalIntegrable; /-> ⊢ Continuous fun x => c0 -/ fun_prop
  --> i0 : IntervalIntegrable (fun x => c0) volume a b
  have i1 : IntervalIntegrable (fun x : ℝ => c1*x) volume a b := by apply Continuous.intervalIntegrable; /-> ⊢ Continuous fun x => c1 * x -/ fun_prop
  have i2 : IntervalIntegrable (fun x : ℝ => c2*x^2) volume a b := by apply Continuous.intervalIntegrable; /-> ⊢ Continuous fun x => c2 * x ^ 2 -/ fun_prop
  have i3 : IntervalIntegrable (fun x : ℝ => c3*x^3) volume a b := by apply Continuous.intervalIntegrable; /-> ⊢ Continuous fun x => c3 * x ^ 3 -/ fun_prop
  rw [intervalIntegral.integral_add ((i0.add i1).add i2) i3, intervalIntegral.integral_add (i0.add i1) i2,
    intervalIntegral.integral_add i0 i1]
  --> ⊢ (((∫ (x : ℝ) in a..b, c0) + ∫ (x : ℝ) in a..b, c1 * x) + ∫ (x : ℝ) in a..b, c2 * x ^ 2) + ∫ (x : ℝ) in a..b, c3 * x ^ 3 = …
  have h1 : ∫ x in a..b, c1*x = c1*(b^2-a^2)/2 := by rw [intervalIntegral.integral_const_mul, integral_id]; /-> ⊢ c1 * ((b ^ 2 - a ^ 2) / 2) = c1 * (b ^ 2 - a ^ 2) / 2 -/ ring
  rw [h1]
  --> ⊢ ((∫ (x : ℝ) in a..b, c0) + c1 * (b ^ 2 - a ^ 2) / 2 + ∫ (x : ℝ) in a..b, c2 * x ^ 2) + ∫ (x : ℝ) in a..b, c3 * x ^ 3 = …
  simp only [intervalIntegral.integral_const_mul, integral_pow, intervalIntegral.integral_const, smul_eq_mul]
  --> ⊢ (b - a) * c0 + c1 * (b ^ 2 - a ^ 2) / 2 + c2 * ((b ^ (2 + 1) - a ^ (2 + 1)) / (↑2 + 1)) + c3 * ((b ^ (3 + 1) - a ^ (3 + 1)) / (↑3 + 1)) = …
  norm_num
  --> ⊢ … + c2 * ((b ^ 3 - a ^ 3) / 3) + c3 * ((b ^ 4 - a ^ 4) / 4) = …
  ring

lemma g1R_m0 (R : ℝ) (hR : 0 < R) : ∫ x, g1R R x = 1 := by
  rw [g1R_int_gen R hR (fun g _ => g) (fun _ => rfl) (g1R_cont R)]
  --> ⊢ (∫ (x : ℝ) in -R..0, 1 / R * (1 + x / R)) + ∫ (x : ℝ) in 0..R, 1 / R * (1 - x / R) = 1
  have h1 := poly_int (-R) 0 (1/R) (1/R^2) 0 0
  --> h1 : ∫ (x : ℝ) in -R..0, 1 / R + 1 / R ^ 2 * x + 0 * x ^ 2 + 0 * x ^ 3 = 1 / R * (0 - -R) + 1 / R ^ 2 * (0 ^ 2 - (-R) ^ 2) / 2 + 0 * (0 ^ 3 - (-R) ^ 3) / 3 + 0 * (0 ^ 4 - (-R) ^ 4) / 4
  have h2 := poly_int 0 R (1/R) (-(1/R^2)) 0 0
  --> h2 : ∫ (x : ℝ) in 0..R, 1 / R + -(1 / R ^ 2) * x + 0 * x ^ 2 + 0 * x ^ 3 = 1 / R * (R - 0) + -(1 / R ^ 2) * (R ^ 2 - 0 ^ 2) / 2 + 0 * (R ^ 3 - 0 ^ 3) / 3 + 0 * (R ^ 4 - 0 ^ 4) / 4
  have e1 : ∫ x in (-R)..0, (1/R) * (1 + x/R) = ∫ x in (-R)..0, (1/R + (1/R^2)*x + 0*x^2 + 0*x^3) := by
    congr 1; ext x; field_simp; /-> x : ℝ  ⊢ R + x = R + x + R ^ 2 * x ^ 2 * 0 + R ^ 2 * x ^ 3 * 0 -/ ring
  have e2 : ∫ x in (0:ℝ)..R, (1/R) * (1 - x/R) = ∫ x in (0:ℝ)..R, (1/R + (-(1/R^2))*x + 0*x^2 + 0*x^3) := by
    congr 1; ext x; field_simp; /-> x : ℝ  ⊢ R - x = R + -x + R ^ 2 * x ^ 2 * 0 + R ^ 2 * x ^ 3 * 0 -/ ring
  rw [e1, e2, h1, h2]; field_simp; /-> ⊢ ((R * (0 - -R) * 2 + (0 ^ 2 - R ^ 2)) * 3 + R ^ 2 * 0 * 2 * (0 ^ 3 - -R ^ 3)) * 4 + R ^ 2 * 0 * 2 * 3 * (0 ^ 4 - R ^ 4) + (4 * (3 * (R * 2 * (R - 0) + -(R ^ 2 - 0 ^ 2)) + R ^ 2 * 0 * 2 * (R ^ 3 - 0 ^ 3)) + R ^ 2 * 0 * 2 * 3 * (R ^ 4 - 0 ^ 4)) = R ^ 2 * 2 * 3 * 4 -/ ring
lemma g1R_m1 (R : ℝ) (hR : 0 < R) : ∫ x, g1R R x * x = 0 := by
  rw [g1R_int_gen R hR (fun g x => g * x) (fun _ => by simp) ((g1R_cont R).mul continuous_id)]
  --> ⊢ (∫ (x : ℝ) in -R..0, 1 / R * (1 + x / R) * x) + ∫ (x : ℝ) in 0..R, 1 / R * (1 - x / R) * x = 0
  have h1 := poly_int (-R) 0 0 (1/R) (1/R^2) 0
  --> h1 : ∫ (x : ℝ) in -R..0, 0 + 1 / R * x + 1 / R ^ 2 * x ^ 2 + 0 * x ^ 3 = 0 * (0 - -R) + 1 / R * (0 ^ 2 - (-R) ^ 2) / 2 + 1 / R ^ 2 * (0 ^ 3 - (-R) ^ 3) / 3 + 0 * (0 ^ 4 - (-R) ^ 4) / 4
  have h2 := poly_int 0 R 0 (1/R) (-(1/R^2)) 0
  --> h2 : ∫ (x : ℝ) in 0..R, 0 + 1 / R * x + -(1 / R ^ 2) * x ^ 2 + 0 * x ^ 3 = 0 * (R - 0) + 1 / R * (R ^ 2 - 0 ^ 2) / 2 + -(1 / R ^ 2) * (R ^ 3 - 0 ^ 3) / 3 + 0 * (R ^ 4 - 0 ^ 4) / 4
  have e1 : ∫ x in (-R)..0, (1/R) * (1 + x/R) * x = ∫ x in (-R)..0, (0 + (1/R)*x + (1/R^2)*x^2 + 0*x^3) := by
    congr 1; ext x; field_simp; /-> x : ℝ  ⊢ x * (R + x) = R * (R * 0 + x) + x ^ 2 + R ^ 2 * x ^ 3 * 0 -/ ring
  have e2 : ∫ x in (0:ℝ)..R, (1/R) * (1 - x/R) * x = ∫ x in (0:ℝ)..R, (0 + (1/R)*x + (-(1/R^2))*x^2 + 0*x^3) := by
    congr 1; ext x; field_simp; /-> x : ℝ  ⊢ x * (R - x) = R * (R * 0 + x) + -x ^ 2 + R ^ 2 * x ^ 3 * 0 -/ ring
  rw [e1, e2, h1, h2]; field_simp; /-> ⊢ (R * (0 * R * (0 - -R) * 2 + (0 ^ 2 - R ^ 2)) * 3 + 2 * (0 ^ 3 - -R ^ 3)) * 4 + 0 * R ^ 2 * 2 * 3 * (0 ^ 4 - R ^ 4) + (4 * (R * 3 * (0 * R * 2 * (R - 0) + (R ^ 2 - 0 ^ 2)) + -(2 * (R ^ 3 - 0 ^ 3))) + 0 * R ^ 2 * 2 * 3 * (R ^ 4 - 0 ^ 4)) = 0 * R ^ 2 * 2 * 3 * 4 -/ ring
lemma g1R_m2 (R : ℝ) (hR : 0 < R) : ∫ x, g1R R x * x^2 = R^2/6 := by
  rw [g1R_int_gen R hR (fun g x => g * x^2) (fun _ => by simp) ((g1R_cont R).mul (continuous_pow 2))]
  --> ⊢ (∫ (x : ℝ) in -R..0, 1 / R * (1 + x / R) * x ^ 2) + ∫ (x : ℝ) in 0..R, 1 / R * (1 - x / R) * x ^ 2 = R ^ 2 / 6
  have h1 := poly_int (-R) 0 0 0 (1/R) (1/R^2)
  --> h1 : ∫ (x : ℝ) in -R..0, 0 + 0 * x + 1 / R * x ^ 2 + 1 / R ^ 2 * x ^ 3 = 0 * (0 - -R) + 0 * (0 ^ 2 - (-R) ^ 2) / 2 + 1 / R * (0 ^ 3 - (-R) ^ 3) / 3 + 1 / R ^ 2 * (0 ^ 4 - (-R) ^ 4) / 4
  have h2 := poly_int 0 R 0 0 (1/R) (-(1/R^2))
  --> h2 : ∫ (x : ℝ) in 0..R, 0 + 0 * x + 1 / R * x ^ 2 + -(1 / R ^ 2) * x ^ 3 = 0 * (R - 0) + 0 * (R ^ 2 - 0 ^ 2) / 2 + 1 / R * (R ^ 3 - 0 ^ 3) / 3 + -(1 / R ^ 2) * (R ^ 4 - 0 ^ 4) / 4
  have e1 : ∫ x in (-R)..0, (1/R) * (1 + x/R) * x^2 = ∫ x in (-R)..0, (0 + 0*x + (1/R)*x^2 + (1/R^2)*x^3) := by
    congr 1; ext x; field_simp; /-> x : ℝ  ⊢ x ^ 2 * (R + x) = R * (R * 0 * (1 + x) + x ^ 2) + x ^ 3 -/ ring
  have e2 : ∫ x in (0:ℝ)..R, (1/R) * (1 - x/R) * x^2 = ∫ x in (0:ℝ)..R, (0 + 0*x + (1/R)*x^2 + (-(1/R^2))*x^3) := by
    congr 1; ext x; field_simp; /-> x : ℝ  ⊢ x ^ 2 * (R - x) = R * (R * 0 * (1 + x) + x ^ 2) + -x ^ 3 -/ ring
  rw [e1, e2, h1, h2]; field_simp; /-> ⊢ (R * (0 * R * ((0 - -R) * 2 + (0 ^ 2 - R ^ 2)) * 3 + 2 * (0 ^ 3 - -R ^ 3)) * 4 + 2 * 3 * (0 ^ 4 - R ^ 4) + (R * 4 * (0 * R * 3 * (2 * (R - 0) + (R ^ 2 - 0 ^ 2)) + 2 * (R ^ 3 - 0 ^ 3)) + -(2 * 3 * (R ^ 4 - 0 ^ 4)))) * 6 = R ^ 4 * 2 * 3 * 4 -/ ring
lemma g1R_sq (R : ℝ) (hR : 0 < R) : ∫ x, g1R R x * g1R R x = 2/(3*R) := by
  rw [g1R_int_gen R hR (fun g _ => g * g) (fun _ => by simp) ((g1R_cont R).mul (g1R_cont R))]
  --> ⊢ (∫ (x : ℝ) in -R..0, 1 / R * (1 + x / R) * (1 / R * (1 + x / R))) + ∫ (x : ℝ) in 0..R, 1 / R * (1 - x / R) * (1 / R * (1 - x / R)) = 2 / (3 * R)
  have h1 := poly_int (-R) 0 (1/R^2) (2/R^3) (1/R^4) 0
  --> h1 : ∫ (x : ℝ) in -R..0, 1 / R ^ 2 + 2 / R ^ 3 * x + 1 / R ^ 4 * x ^ 2 + 0 * x ^ 3 = 1 / R ^ 2 * (0 - -R) + 2 / R ^ 3 * (0 ^ 2 - (-R) ^ 2) / 2 + 1 / R ^ 4 * (0 ^ 3 - (-R) ^ 3) / 3 + 0 * (0 ^ 4 - (-R) ^ 4) / 4
  have h2 := poly_int 0 R (1/R^2) (-(2/R^3)) (1/R^4) 0
  --> h2 : ∫ (x : ℝ) in 0..R, 1 / R ^ 2 + -(2 / R ^ 3) * x + 1 / R ^ 4 * x ^ 2 + 0 * x ^ 3 = 1 / R ^ 2 * (R - 0) + -(2 / R ^ 3) * (R ^ 2 - 0 ^ 2) / 2 + 1 / R ^ 4 * (R ^ 3 - 0 ^ 3) / 3 + 0 * (R ^ 4 - 0 ^ 4) / 4
  have e1 : ∫ x in (-R)..0, (1/R) * (1 + x/R) * ((1/R) * (1 + x/R)) = ∫ x in (-R)..0, (1/R^2 + (2/R^3)*x + (1/R^4)*x^2 + 0*x^3) := by
    congr 1; ext x; field_simp; /-> x : ℝ  ⊢ (R + x) ^ 2 = R * (R + x * 2) + x ^ 2 + R ^ 4 * x ^ 3 * 0 -/ ring
  have e2 : ∫ x in (0:ℝ)..R, (1/R) * (1 - x/R) * ((1/R) * (1 - x/R)) = ∫ x in (0:ℝ)..R, (1/R^2 + (-(2/R^3))*x + (1/R^4)*x^2 + 0*x^3) := by
    congr 1; ext x; field_simp; /-> x : ℝ  ⊢ (R - x) ^ 2 = R * (R + -(x * 2)) + x ^ 2 + R ^ 4 * x ^ 3 * 0 -/ ring
  rw [e1, e2, h1, h2]; field_simp; /-> ⊢ (R * (R * (0 - -R) + (0 ^ 2 - R ^ 2)) * 3 + (0 ^ 3 - -R ^ 3)) * 4 + R ^ 4 * 0 * 3 * (0 ^ 4 - R ^ 4) + (4 * (R * 3 * (R * (R - 0) + -(R ^ 2 - 0 ^ 2)) + (R ^ 3 - 0 ^ 3)) + R ^ 4 * 0 * 3 * (R ^ 4 - 0 ^ 4)) = R ^ 3 * 2 * 4 -/ ring

lemma g1R_supp (R : ℝ) (hR : 0 < R) : HasCompactSupport (g1R R) :=
  HasCompactSupport.intro (isCompact_Icc (a := -R) (b := R)) fun x hx => by
    --> ⊢ g1R R x = 0
    apply g1R_zero R x hR
    --> ⊢ R ≤ |x|
    simp only [mem_Icc, not_and_or, not_le] at hx
    --> hx : x < -R ∨ R < x
    rcases hx with h | h
    --> h : x < -R
    · rw [abs_of_neg (by linarith)]; linarith
    --> h : R < x
    · exact h.le.trans (le_abs_self x)

lemma g1R_mul_int (R : ℝ) (hR : 0 < R) (φ : ℝ → ℝ) (hφ : Continuous φ) : Integrable (fun x => g1R R x * φ x) :=
  ((g1R_cont R).mul hφ).integrable_of_hasCompactSupport (g1R_supp R hR).mul_right
end

section
open MeasureTheory Real Set

/-- bounded, measurable, vanishing outside a ball -/
def Cls {X : Type*} [NormedAddCommGroup X] [MeasurableSpace X] (F : X → ℝ) : Prop :=
  ∃ C r : ℝ, (∀ x, |F x| ≤ C) ∧ (∀ x, r < ‖x‖ → F x = 0) ∧ StronglyMeasurable F

lemma Cls.integrable {X : Type*} [NormedAddCommGroup X] [MeasurableSpace X] [ProperSpace X] [OpensMeasurableSpace X]
    {F : X → ℝ} (h : Cls F) (μ : Measure X) [IsFiniteMeasureOnCompacts μ] : Integrable F μ := by
  obtain ⟨C, r, hC, hr, hm⟩ := h
  --> C r : ℝ;  hC : ∀ (x : X), |F x| ≤ C;  hr : ∀ (x : X), r < ‖x‖ → F x = 0;  hm : StronglyMeasurable F
  have hK : IsCompact (Metric.closedBall (0:X) r) := isCompact_closedBall 0 r
  have h1 : IntegrableOn F (Metric.closedBall (0:X) r) μ := by
    have : IsFiniteMeasure (μ.restrict (Metric.closedBall (0:X) r)) := ⟨by
      --> ⊢ (μ.restrict (Metric.closedBall 0 r)) univ < ⊤
      rw [Measure.restrict_apply_univ]; /-> ⊢ μ (Metric.closedBall 0 r) < ⊤ -/ exact hK.measure_lt_top⟩
    exact Integrable.of_bound hm.aestronglyMeasurable C (Filter.Eventually.of_forall fun x => hC x)
  refine (integrableOn_iff_integrable_of_support_subset ?_).mp h1
  --> ⊢ Function.support F ⊆ Metric.closedBall 0 r
  intro x hx
  --> x : X;  hx : x ∈ Function.support F  ⊢ x ∈ Metric.closedBall 0 r
  by_contra hn
  --> hn : x ∉ Metric.closedBall 0 r  ⊢ False
  simp only [Metric.mem_closedBall, dist_zero_right, not_le] at hn
  --> hn : r < ‖x‖
  exact hx (hr x hn)

lemma Cls.mul {X : Type*} [NormedAddCommGroup X] [MeasurableSpace X] {F G : X → ℝ} (hF : Cls F)
    (hG : StronglyMeasurable G) (C' : ℝ) (hG' : ∀ x, |G x| ≤ C') : Cls (fun x => F x * G x) := by
  obtain ⟨C, r, hC, hr, hm⟩ := hF
  --> C r : ℝ;  hC : ∀ (x : X), |F x| ≤ C;  hr : ∀ (x : X), r < ‖x‖ → F x = 0;  hm : StronglyMeasurable F
  refine ⟨C * C', r, fun x => ?_, fun x hx => by simp only [hr x hx, zero_mul], hm.mul hG⟩
  --> x : X  ⊢ |(fun x => F x * G x) x| ≤ C * C'
  rw [abs_mul]
  --> ⊢ |F x| * |G x| ≤ C * C'
  exact mul_le_mul (hC x) (hG' x) (abs_nonneg _) ((abs_nonneg _).trans (hC x))

lemma Cls.of_cont {X : Type*} [NormedAddCommGroup X] [MeasurableSpace X] [ProperSpace X] [OpensMeasurableSpace X]
    [SecondCountableTopology X]
    {F : X → ℝ} (hc : Continuous F) (hs : HasCompactSupport F) : Cls F := by
  obtain ⟨C, hC⟩ := hc.bounded_above_of_compact_support hs
  --> C : ℝ;  hC : ∀ (x : X), ‖F x‖ ≤ C
  obtain ⟨r, hr⟩ := hs.isCompact.isBounded.subset_closedBall (0:X)
  --> r : ℝ;  hr : tsupport F ⊆ Metric.closedBall 0 r
  refine ⟨C, r, hC, fun x hx => ?_, hc.stronglyMeasurable⟩
  --> x : X;  hx : r < ‖x‖  ⊢ F x = 0
  apply image_eq_zero_of_notMem_tsupport
  --> ⊢ x ∉ tsupport F
  intro hm
  --> hm : x ∈ tsupport F  ⊢ False
  have := hr hm
  --> this : x ∈ Metric.closedBall 0 r
  simp only [Metric.mem_closedBall, dist_zero_right] at this
  --> this : ‖x‖ ≤ r
  linarith

lemma prodS (f : Fin 3 → ℝ → ℝ) : ∫ y : Space, ∏ a, f a (y a) = ∏ a, ∫ t, f a t := by
  have h := (PiLp.volume_preserving_ofLp (Fin 3)).integral_comp
    (MeasurableEquiv.toLp 2 (Fin 3 → ℝ)).symm.measurableEmbedding (fun s : Fin 3 → ℝ => ∏ a, f a (s a))
  have h' : ∫ y : Space, ∏ a, f a (y a) = ∫ s : Fin 3 → ℝ, ∏ a, f a (s a) := h
  rw [h', integral_fintype_prod_volume_eq_prod (fun a t => f a t)]

noncomputable def g3 (R : ℝ) (y : Space) : ℝ := ∏ a : Fin 3, g1R R (y a)

lemma g3_cont (R : ℝ) : Continuous (g3 R) := by
  unfold g3
  --> ⊢ Continuous fun y => ∏ a, g1R R (y.ofLp a)
  have := g1R_cont R
  --> this : Continuous (g1R R)
  fun_prop
lemma g3_nonneg (R : ℝ) (hR : 0 < R) (y : Space) : 0 ≤ g3 R y := Finset.prod_nonneg fun a _ => g1R_nonneg R _ hR
lemma g3_zero (R : ℝ) (hR : 0 < R) (y : Space) (a : Fin 3) (h : R ≤ |y a|) : g3 R y = 0 :=
  Finset.prod_eq_zero (Finset.mem_univ a) (g1R_zero R _ hR h)
lemma g3_supp (R : ℝ) (hR : 0 < R) : HasCompactSupport (g3 R) := by
  refine HasCompactSupport.intro (isCompact_closedBall (0:Space) (2*R)) fun y hy => ?_
  --> y : Space;  hy : y ∉ Metric.closedBall 0 (2 * R)  ⊢ g3 R y = 0
  simp only [Metric.mem_closedBall, dist_zero_right, not_le] at hy
  --> hy : 2 * R < ‖y‖
  by_contra hne
  --> hne : ¬g3 R y = 0  ⊢ False
  have h1 : ∀ a, |y a| < R := by
    intro a; by_contra hc; push Not at hc; /-> a : Fin 3;  hc : R ≤ |y.ofLp a|  ⊢ False -/ exact hne (g3_zero R hR y a hc)
  have h2 : ‖y‖^2 ≤ 3 * R^2 := by
    rw [EuclideanSpace.real_norm_sq_eq, Fin.sum_univ_three]
    --> ⊢ y.ofLp 0 ^ 2 + y.ofLp 1 ^ 2 + y.ofLp 2 ^ 2 ≤ 3 * R ^ 2
    have : ∀ a, (y a)^2 ≤ R^2 := fun a => by rw [← sq_abs]; /-> a : Fin 3  ⊢ |y.ofLp a| ^ 2 ≤ R ^ 2 -/ exact pow_le_pow_left₀ (abs_nonneg _) (h1 a).le 2
    linarith [this 0, this 1, this 2]
  have h3 : (2*R)^2 < ‖y‖^2 := pow_lt_pow_left₀ hy (by positivity) (by norm_num)
  nlinarith [sq_nonneg R]

lemma g3_mom (R : ℝ) (φ : Fin 3 → ℝ → ℝ) :
    ∫ y : Space, g3 R y * ∏ a, φ a (y a) = ∏ a, ∫ t, g1R R t * φ a t := by
  rw [← prodS (fun a t => g1R R t * φ a t)]
  --> ⊢ ∫ (y : Space), g3 R y * ∏ a, φ a (y.ofLp a) = ∫ (y : Space), ∏ a, g1R R (y.ofLp a) * φ a (y.ofLp a)
  congr 1; ext y
  --> y : Space  ⊢ g3 R y * ∏ a, φ a (y.ofLp a) = ∏ a, g1R R (y.ofLp a) * φ a (y.ofLp a)
  unfold g3; /-> ⊢ (∏ a, g1R R (y.ofLp a)) * ∏ a, φ a (y.ofLp a) = ∏ a, g1R R (y.ofLp a) * φ a (y.ofLp a) -/ rw [Finset.prod_mul_distrib]

lemma g3_m0 (R : ℝ) (hR : 0 < R) : ∫ y, g3 R y = 1 := by
  have := g3_mom R (fun _ _ => 1)
  --> this : ∫ (y : Space), g3 R y * ∏ a, 1 = ∏ a, ∫ (t : ℝ), g1R R t * 1
  simp only [Finset.prod_const_one, mul_one, g1R_m0 R hR] at this
  --> this : ∫ (y : Space), g3 R y = 1
  exact this
lemma g3_sq (R : ℝ) (hR : 0 < R) : ∫ y, g3 R y * g3 R y = (2/(3*R))^3 := by
  have := g3_mom R (fun _ t => g1R R t)
  --> this : ∫ (y : Space), g3 R y * ∏ a, g1R R (y.ofLp a) = ∏ a, ∫ (t : ℝ), g1R R t * g1R R t
  simp only [g1R_sq R hR, Finset.prod_const, Finset.card_univ, Fintype.card_fin] at this
  --> this : ∫ (y : Space), g3 R y * ∏ x, g1R R (y.ofLp x) = (2 / (3 * R)) ^ 3
  exact this
lemma g3_m1 (R : ℝ) (hR : 0 < R) (k : Fin 3) : ∫ y : Space, g3 R y * y k = 0 := by
  have := g3_mom R (fun a t => if a = k then t else 1)
  --> this : (∫ (y : Space), g3 R y * ∏ a, if a = k then y.ofLp a else 1) = ∏ a, ∫ (t : ℝ), g1R R t * if a = k then t else 1
  have e : ∀ y : Space, ∏ a, (if a = k then y a else 1) = y k := fun y => by
    --> y : Space  ⊢ (∏ a, if a = k then y.ofLp a else 1) = y.ofLp k
    rw [Finset.prod_ite_eq' Finset.univ k (fun a => y a)]; /-> ⊢ (if k ∈ Finset.univ then y.ofLp k else 1) = y.ofLp k -/ simp
  simp_rw [e] at this
  --> this : ∫ (y : Space), g3 R y * y.ofLp k = ∏ a, ∫ (t : ℝ), g1R R t * if a = k then t else 1
  rw [this]
  --> ⊢ (∏ a, ∫ (t : ℝ), g1R R t * if a = k then t else 1) = 0
  exact Finset.prod_eq_zero (Finset.mem_univ k) (by simp [g1R_m1 R hR])
lemma g3_m2 (R : ℝ) (hR : 0 < R) (k l : Fin 3) :
    ∫ y : Space, g3 R y * (y k * y l) = if k = l then R^2/6 else 0 := by
  have := g3_mom R (fun a t => (if a = k then t else 1) * (if a = l then t else 1))
  --> this : (∫ (y : Space), g3 R y * ∏ a, (if a = k then y.ofLp a else 1) * if a = l then y.ofLp a else 1) = ∏ a, ∫ (t : ℝ), g1R R t * ((if a = k then t else 1) * if a = l then t else 1)
  have e : ∀ y : Space, ∏ a, ((if a = k then y a else 1) * (if a = l then y a else 1)) = y k * y l := fun y => by
    --> y : Space
    --> ⊢ (∏ a, (if a = k then y.ofLp a else 1) * if a = l then y.ofLp a else 1) = y.ofLp k * y.ofLp l
    rw [Finset.prod_mul_distrib, Finset.prod_ite_eq' Finset.univ k (fun a => y a),
      Finset.prod_ite_eq' Finset.univ l (fun a => y a)]; /-> ⊢ ((if k ∈ Finset.univ then y.ofLp k else 1) * if l ∈ Finset.univ then y.ofLp l else 1) = y.ofLp k * y.ofLp l -/ simp
  simp_rw [e] at this
  --> this : ∫ (y : Space), g3 R y * (y.ofLp k * y.ofLp l) = …
  rw [this]
  --> ⊢ ∏ a, ∫ (t : ℝ), g1R R t * ((if a = k then t else 1) * if a = l then t else 1) = if k = l then R ^ 2 / 6 else 0
  split_ifs with h
  --> h : k = l
  --> ⊢ ∏ a, ∫ (t : ℝ), g1R R t * ((if a = k then t else 1) * if a = l then t else 1) = R ^ 2 / 6
  · subst h
    --> e : ∀ (y : Space), (∏ a, (if a = k then y.ofLp a else 1) * if a = k then y.ofLp a else 1) = y.ofLp k * y.ofLp k
    --> this : ∫ (y : Space), g3 R y * (y.ofLp k * y.ofLp k) = ∏ a, ∫ (t : ℝ), g1R R t * ((if a = k then t else 1) * if a = k then t else 1)
    --> ⊢ ∏ a, ∫ (t : ℝ), g1R R t * ((if a = k then t else 1) * if a = k then t else 1) = R ^ 2 / 6
    rw [Finset.prod_eq_single k (fun a _ ha => by simp [ha, g1R_m0 R hR]) (by simp)]
    --> ⊢ ∫ (t : ℝ), g1R R t * ((if k = k then t else 1) * if k = k then t else 1) = R ^ 2 / 6
    simp only [if_true]
    --> ⊢ ∫ (t : ℝ), g1R R t * (t * t) = R ^ 2 / 6
    rw [← g1R_m2 R hR]; congr 1; ext t; /-> t : ℝ  ⊢ g1R R t * (t * t) = g1R R t * t ^ 2 -/ ring
  --> h : ¬k = l  ⊢ ∏ a, ∫ (t : ℝ), g1R R t * ((if a = k then t else 1) * if a = l then t else 1) = 0
  · refine Finset.prod_eq_zero (Finset.mem_univ k) ?_
    --> ⊢ ∫ (t : ℝ), g1R R t * ((if k = k then t else 1) * if k = l then t else 1) = 0
    simp only [if_true, h, if_false, mul_one]
    --> ⊢ ∫ (t : ℝ), g1R R t * t = 0
    exact g1R_m1 R hR
end

section
open MeasureTheory Real Set

lemma sq_int_le (f : ℝ → ℝ) (hf : Continuous f) : (∫ θ in (0:ℝ)..1, f θ)^2 ≤ ∫ θ in (0:ℝ)..1, f θ ^ 2 := …  -- left out, as it's proved elsewhere

lemma delta {N : ℕ} (ψ : (Fin N → Space) → ℝ) (hs : ContDiff ℝ (⊤ : ℕ∞) ψ) (hc : HasCompactSupport ψ) (v : Fin N → Space) :
    ∫ x, (ψ (x + v) - ψ x)^2 ≤ ∫ x, (fderiv ℝ ψ x v)^2 := …  -- left out, as it's proved elsewhere
end

section
open MeasureTheory Real Set

lemma g3_far (R : ℝ) (hR : 0 < R) (y : Space) (hy : 2*R < ‖y‖) : g3 R y = 0 := …  -- left out, as it's much like another proof

lemma int_ssa {Ω : Type*} [MeasurableSpace Ω] (m : Measure Ω) (f1 f2 f3 f4 : Ω → ℝ)
    (i1 : Integrable f1 m) (i2 : Integrable f2 m) (i3 : Integrable f3 m) (i4 : Integrable f4 m) :
    ∫ s, (f1 s - f2 s - f3 s + f4 s) ∂m = ∫ s, f1 s ∂m - ∫ s, f2 s ∂m - ∫ s, f3 s ∂m + ∫ s, f4 s ∂m := by
  have j12 : Integrable (fun s => f1 s - f2 s) m := i1.sub i2
  have j123 : Integrable (fun s => f1 s - f2 s - f3 s) m := j12.sub i3
  rw [integral_add j123 i4, integral_sub j12 i3, integral_sub i1 i2]

noncomputable def PP (R : ℝ) (h : Space) : ℝ := ∫ w, g3 R w * g3 R (w + h)

lemma g3_mul_int (R : ℝ) (hR : 0 < R) (φ : Space → ℝ) (hφ : Continuous φ) : Integrable (fun y => g3 R y * φ y) :=
  ((g3_cont R).mul hφ).integrable_of_hasCompactSupport (g3_supp R hR).mul_right

lemma PP_int (R : ℝ) (hR : 0 < R) (φ : Space → ℝ) (hφ : Continuous φ) :
    Integrable (fun h => PP R h * φ h) ∧
    ∫ h, PP R h * φ h = ∫ w, g3 R w * ∫ w', g3 R w' * φ (w' - w) := by
  set F : Space → Space → ℝ := fun w h => g3 R w * g3 R (w + h) * φ h with hF
  have hFc : Continuous (Function.uncurry F) := by
    simp only [hF, Function.uncurry_def]
    --> ⊢ Continuous fun p => g3 R p.1 * g3 R (p.1 + p.2) * φ p.2
    have := g3_cont R
    --> this : Continuous (g3 R)
    fun_prop
  have hFs : HasCompactSupport (Function.uncurry F) := by
    refine HasCompactSupport.intro ((isCompact_closedBall (0:Space) (2*R)).prod (isCompact_closedBall (0:Space) (4*R))) ?_
    --> ⊢ ∀ x ∉ Metric.closedBall 0 (2 * R) ×ˢ Metric.closedBall 0 (4 * R), Function.uncurry F x = 0
    intro p hp
    --> p : Space × Space;  hp : p ∉ Metric.closedBall 0 (2 * R) ×ˢ Metric.closedBall 0 (4 * R)
    --> ⊢ Function.uncurry F p = 0
    simp only [mem_prod, Metric.mem_closedBall, dist_zero_right, not_and_or, not_le] at hp
    --> hp : 2 * R < ‖p.1‖ ∨ 4 * R < ‖p.2‖
    simp only [hF, Function.uncurry_def]
    --> ⊢ g3 R p.1 * g3 R (p.1 + p.2) * φ p.2 = 0
    by_cases h1 : 2*R < ‖p.1‖
    --> h1 : 2 * R < ‖p.1‖
    · rw [g3_far R hR _ h1]; /-> ⊢ 0 * g3 R (p.1 + p.2) * φ p.2 = 0 -/ ring
    --> h1 : ¬2 * R < ‖p.1‖
    · have h2 : 4*R < ‖p.2‖ := by
        rcases hp with h | h
        --> h : 2 * R < ‖p.1‖
        · exact absurd h h1
        --> h : 4 * R < ‖p.2‖
        · exact h
      have h3 : 2*R < ‖p.1 + p.2‖ := by
        have := norm_sub_le (p.1 + p.2) p.1
        --> this : ‖p.1 + p.2 - p.1‖ ≤ ‖p.1 + p.2‖ + ‖p.1‖
        rw [add_sub_cancel_left] at this
        --> this : ‖p.2‖ ≤ ‖p.1 + p.2‖ + ‖p.1‖
        push Not at h1
        --> h1 : ‖p.1‖ ≤ 2 * R
        linarith
      rw [g3_far R hR _ h3]; /-> ⊢ g3 R p.1 * 0 * φ p.2 = 0 -/ ring
  have hI : Integrable (Function.uncurry F) (volume.prod volume) := hFc.integrable_of_hasCompactSupport hFs
  have e1 : ∀ h, ∫ w, F w h = PP R h * φ h := by
    intro h; simp only [hF, PP]; /-> h : Space  ⊢ ∫ (w : Space), g3 R w * g3 R (w + h) * φ h = (∫ (w : Space), g3 R w * g3 R (w + h)) * φ h -/ rw [integral_mul_const]
  constructor
  --> ⊢ Integrable (fun h => PP R h * φ h) volume
  · exact (hI.integral_prod_right).congr (Filter.Eventually.of_forall fun h => e1 h)
  --> ⊢ ∫ (h : Space), PP R h * φ h = ∫ (w : Space), g3 R w * ∫ (w' : Space), g3 R w' * φ (w' - w)
  · simp_rw [← e1]
    --> ⊢ ∫ (h : Space) (w : Space), F w h = ∫ (w : Space), g3 R w * ∫ (w' : Space), g3 R w' * φ (w' - w)
    rw [← integral_integral_swap hI]
    --> ⊢ ∫ (x : Space) (y : Space), F x y = ∫ (w : Space), g3 R w * ∫ (w' : Space), g3 R w' * φ (w' - w)
    congr 1; ext w
    --> w : Space  ⊢ ∫ (y : Space), F w y = g3 R w * ∫ (w' : Space), g3 R w' * φ (w' - w)
    simp only [hF]
    --> ⊢ ∫ (y : Space), g3 R w * g3 R (w + y) * φ y = g3 R w * ∫ (w' : Space), g3 R w' * φ (w' - w)
    simp_rw [mul_assoc]
    --> ⊢ ∫ (y : Space), g3 R w * (g3 R (w + y) * φ y) = g3 R w * ∫ (w' : Space), g3 R w' * φ (w' - w)
    rw [integral_const_mul]
    --> ⊢ g3 R w * ∫ (a : Space), g3 R (w + a) * φ a = g3 R w * ∫ (w' : Space), g3 R w' * φ (w' - w)
    congr 1
    --> ⊢ ∫ (a : Space), g3 R (w + a) * φ a = ∫ (w' : Space), g3 R w' * φ (w' - w)
    rw [← integral_add_left_eq_self (fun w' => g3 R w' * φ (w' - w)) w]
    --> ⊢ ∫ (a : Space), g3 R (w + a) * φ a = ∫ (x : Space), g3 R (w + x) * φ (w + x - w) ∂volume
    congr 1; ext h
    --> h : Space  ⊢ g3 R (w + h) * φ h = g3 R (w + h) * φ (w + h - w)
    rw [add_sub_cancel_left]

lemma PP_nonneg (R : ℝ) (hR : 0 < R) (h : Space) : 0 ≤ PP R h :=
  integral_nonneg fun w => mul_nonneg (g3_nonneg R hR _) (g3_nonneg R hR _)

lemma PP_m0 (R : ℝ) (hR : 0 < R) : ∫ h, PP R h = 1 := by
  have := (PP_int R hR (fun _ => 1) continuous_const).2
  --> this : ∫ (h : Space), PP R h * 1 = ∫ (w : Space), g3 R w * ∫ (w' : Space), g3 R w' * 1
  simp only [mul_one, g3_m0 R hR] at this
  --> this : ∫ (h : Space), PP R h = 1
  exact this

lemma PP_m2 (R : ℝ) (hR : 0 < R) (k l : Fin 3) :
    ∫ h : Space, PP R h * (h k * h l) = if k = l then R^2/3 else 0 := by
  rw [(PP_int R hR (fun h : Space => h k * h l) (by fun_prop)).2]
  --> ⊢ ∫ (w : Space), g3 R w * ∫ (w' : Space), g3 R w' * ((w' - w).ofLp k * (w' - w).ofLp l) = if k = l then R ^ 2 / 3 else 0
  have ck : ∀ k : Fin 3, Continuous (fun y : Space => y k) := fun k => by fun_prop
  have inner : ∀ w : Space, ∫ w' : Space, g3 R w' * ((w' - w) k * (w' - w) l) =
      (if k = l then R^2/6 else 0) + w k * w l := by
    intro w
    --> w : Space
    have e : ∀ w' : Space, g3 R w' * ((w' - w) k * (w' - w) l) =
        g3 R w' * (w' k * w' l) - w l * (g3 R w' * w' k) - w k * (g3 R w' * w' l) + (w k * w l) * g3 R w' := by
      intro w'; simp only [PiLp.sub_apply]; /-> w' : Space  ⊢ g3 R w' * ((w'.ofLp k - w.ofLp k) * (w'.ofLp l - w.ofLp l)) = … -/ ring
    simp_rw [e]
    --> ⊢ ∫ (w' : Space), g3 R w' * (w'.ofLp k * w'.ofLp l) - w.ofLp l * (g3 R w' * w'.ofLp k) - w.ofLp k * (g3 R w' * w'.ofLp l) + w.ofLp k * w.ofLp l * g3 R w' = …
    have i1 := g3_mul_int R hR (fun y : Space => y k * y l) ((ck k).mul (ck l))
    --> i1 : Integrable (fun y => g3 R y * (y.ofLp k * y.ofLp l)) volume
    have i2 := (g3_mul_int R hR (fun y : Space => y k) (ck k)).const_mul (w l)
    --> i2 : Integrable (fun x => w.ofLp l * (g3 R x * x.ofLp k)) volume
    have i3 := (g3_mul_int R hR (fun y : Space => y l) (ck l)).const_mul (w k)
    --> i3 : Integrable (fun x => w.ofLp k * (g3 R x * x.ofLp l)) volume
    have i4 : Integrable (fun w' => (w k * w l) * g3 R w') := by
      have := (g3_mul_int R hR (fun _ => 1) continuous_const).const_mul (w k * w l)
      --> this : Integrable (fun x => w.ofLp k * w.ofLp l * (g3 R x * 1)) volume
      simpa using this
    have l := int_ssa volume _ _ _ _ i1 i2 i3 i4
    --> e : ∀ (w' : Space), g3 R w' * ((w' - w).ofLp k * (w' - w).ofLp l✝) = g3 R w' * (w'.ofLp k * w'.ofLp l✝) - w.ofLp l✝ * (g3 R w' * w'.ofLp k) - w.ofLp k * (g3 R w' * w'.ofLp l✝) + w.ofLp k * w.ofLp l✝ * g3 R w'
    --> i1 : Integrable (fun y => g3 R y * (y.ofLp k * y.ofLp l✝)) volume
    --> i2 : Integrable (fun x => w.ofLp l✝ * (g3 R x * x.ofLp k)) volume
    --> i3 : Integrable (fun x => w.ofLp k * (g3 R x * x.ofLp l✝)) volume
    --> i4 : Integrable (fun w' => w.ofLp k * w.ofLp l✝ * g3 R w') volume
    --> l : ∫ (s : Space), g3 R s * (s.ofLp k * s.ofLp l✝) - w.ofLp l✝ * (g3 R s * s.ofLp k) - w.ofLp k * (g3 R s * s.ofLp l✝) + w.ofLp k * w.ofLp l✝ * g3 R s = (((∫ (s : Space), g3 R s * (s.ofLp k * s.ofLp l✝)) - ∫ (s : Space), w.ofLp l✝ * (g3 R s * s.ofLp k)) - ∫ (s : Space), w.ofLp k * (g3 R s * s.ofLp l✝)) + ∫ (s : Space), w.ofLp k * w.ofLp l✝ * g3 R s
    --> ⊢ ∫ (w' : Space), g3 R w' * (w'.ofLp k * w'.ofLp l✝) - w.ofLp l✝ * (g3 R w' * w'.ofLp k) - w.ofLp k * (g3 R w' * w'.ofLp l✝) + w.ofLp k * w.ofLp l✝ * g3 R w' = (if k = l✝ then R ^ 2 / 6 else 0) + w.ofLp k * w.ofLp l✝
    beta_reduce at l
    rw [l,
      integral_const_mul, integral_const_mul, integral_const_mul, g3_m2 R hR, g3_m1 R hR, g3_m1 R hR, g3_m0 R hR]
    --> ⊢ (if k = l✝ then R ^ 2 / 6 else 0) - w.ofLp l✝ * 0 - w.ofLp k * 0 + w.ofLp k * w.ofLp l✝ * 1 = …
    ring
  simp_rw [inner, mul_add]
  --> ⊢ ∫ (w : Space), (g3 R w * if k = l then R ^ 2 / 6 else 0) + g3 R w * (w.ofLp k * w.ofLp l) = if k = l then R ^ 2 / 3 else 0
  have j1 : Integrable (fun w => g3 R w * (if k = l then R^2/6 else 0)) := g3_mul_int R hR _ continuous_const
  rw [integral_add j1 (g3_mul_int R hR (fun y : Space => y k * y l) ((ck k).mul (ck l))), integral_mul_const,
    g3_m0 R hR, g3_m2 R hR]
  --> ⊢ ((1 * if k = l then R ^ 2 / 6 else 0) + if k = l then R ^ 2 / 6 else 0) = if k = l then R ^ 2 / 3 else 0
  split_ifs <;> ring
end

section
open MeasureTheory Real Set

structure St {N : ℕ} (ψ : (Fin N → Space) → ℝ) : Prop where
  smooth : ContDiff ℝ (⊤ : ℕ∞) ψ
  supp : HasCompactSupport ψ
  norm : ∫ x, ψ x ^ 2 = 1

noncomputable def Cor {N : ℕ} (ψ : (Fin N → Space) → ℝ) (i : Fin N) (h : Space) : ℝ :=
  ∫ x, ψ x * ψ (x + Pi.single i h)
noncomputable def dd {N : ℕ} (ψ : (Fin N → Space) → ℝ) (i : Fin N) (k : Fin 3) (x : Fin N → Space) : ℝ :=
  fderiv ℝ ψ x (Pi.single i (EuclideanSpace.single k 1))

lemma fd_expand {N : ℕ} (ψ : (Fin N → Space) → ℝ) (i : Fin N) (h : Space) (x : Fin N → Space) :
    fderiv ℝ ψ x (Pi.single i h) = ∑ k, h k * dd ψ i k x := by
  have e : (Pi.single i h : Fin N → Space) = ∑ k, (h k) • (Pi.single i (EuclideanSpace.single k 1) : Fin N → Space) := by
    have e1 : h = ∑ k, (h k) • (EuclideanSpace.single k (1:ℝ) : Space) := by
      ext a; /-> a : Fin 3  ⊢ h.ofLp a = (∑ k, h.ofLp k • EuclideanSpace.single k 1).ofLp a -/ simp [Pi.single_apply]
    have e2 : ∀ v : Space, (Pi.single i v : Fin N → Space) = LinearMap.single ℝ (fun _ => Space) i v := fun v => rfl
    --> e2 : ∀ (v : Space), Pi.single i v = (LinearMap.single ℝ (fun x => Space) i) v
    conv_lhs => rw [e1]
    --> ⊢ Pi.single i (∑ k, h.ofLp k • EuclideanSpace.single k 1) = …
    simp only [e2, map_sum, map_smul]
  rw [e, map_sum]
  --> ⊢ ∑ x_1, (fderiv ℝ ψ x) (h.ofLp x_1 • Pi.single i (EuclideanSpace.single x_1 1)) = ∑ k, h.ofLp k * dd ψ i k x
  simp [dd]

lemma St.cont {N : ℕ} {ψ : (Fin N → Space) → ℝ} (h : St ψ) : Continuous ψ := h.smooth.continuous
lemma St.int {N : ℕ} {ψ : (Fin N → Space) → ℝ} (h : St ψ) : Integrable ψ :=
  h.cont.integrable_of_hasCompactSupport h.supp
lemma St.int2 {N : ℕ} {ψ : (Fin N → Space) → ℝ} (h : St ψ) : Integrable (fun x => ψ x ^ 2) := by
  simp_rw [pow_two]; /-> ⊢ Integrable (fun x => ψ x * ψ x) volume -/ exact (h.cont.mul h.cont).integrable_of_hasCompactSupport h.supp.mul_right
lemma St.bdd {N : ℕ} {ψ : (Fin N → Space) → ℝ} (h : St ψ) : ∃ C, ∀ x, |ψ x| ≤ C :=
  h.cont.bounded_above_of_compact_support h.supp
lemma St.dd_cont {N : ℕ} {ψ : (Fin N → Space) → ℝ} (h : St ψ) (i : Fin N) (k : Fin 3) : Continuous (dd ψ i k) :=
  (h.smooth.continuous_fderiv (by simp)).clm_apply continuous_const
lemma St.dd_int {N : ℕ} {ψ : (Fin N → Space) → ℝ} (h : St ψ) (i : Fin N) (k l : Fin 3) :
    Integrable (fun x => dd ψ i k x * dd ψ i l x) :=
  ((h.dd_cont i k).mul (h.dd_cont i l)).integrable_of_hasCompactSupport (h.supp.fderiv_apply (𝕜 := ℝ) _).mul_right

lemma cor_lb {N : ℕ} {ψ : (Fin N → Space) → ℝ} (hψ : St ψ) (i : Fin N) (h : Space) :
    1 - 1/2 * ∑ k, ∑ l, (∫ x, dd ψ i k x * dd ψ i l x) * (h k * h l) ≤ Cor ψ i h := by
  set v : Fin N → Space := Pi.single i h
  have hd := delta ψ hψ.smooth hψ.supp v
  --> hd : ∫ (x : Fin N → Space), (ψ (x + v) - ψ x) ^ 2 ≤ ∫ (x : Fin N → Space), (fderiv ℝ ψ x) v ^ 2
  have e1 : ∫ x, (fderiv ℝ ψ x v)^2 = ∑ k, ∑ l, (∫ x, dd ψ i k x * dd ψ i l x) * (h k * h l) := by
    have : ∀ x, (fderiv ℝ ψ x v)^2 = ∑ k, ∑ l, (dd ψ i k x * dd ψ i l x) * (h k * h l) := by
      intro x
      --> x : Fin N → Space
      rw [fd_expand, pow_two, Finset.sum_mul_sum]
      --> ⊢ ∑ i_1, ∑ j, h.ofLp i_1 * dd ψ i i_1 x * (h.ofLp j * dd ψ i j x) = …
      exact Finset.sum_congr rfl fun k _ => Finset.sum_congr rfl fun l _ => by ring
    simp_rw [this]
    --> ⊢ ∫ (x : Fin N → Space), ∑ x_1, ∑ x_2, dd ψ i x_1 x * dd ψ i x_2 x * (h.ofLp x_1 * h.ofLp x_2) = ∑ x, ∑ x_1, (∫ (x_2 : Fin N → Space), dd ψ i x x_2 * dd ψ i x_1 x_2) * (h.ofLp x * h.ofLp x_1)
    rw [integral_finsetSum _ fun k _ => integrable_finsetSum _ fun l _ => (hψ.dd_int i k l).mul_const _]
    --> ⊢ ∑ i_1, ∫ (a : Fin N → Space), ∑ i_2, dd ψ i i_1 a * dd ψ i i_2 a * (h.ofLp i_1 * h.ofLp i_2) = …
    refine Finset.sum_congr rfl fun k _ => ?_
    --> k : Fin 3;  x✝ : k ∈ Finset.univ
    --> ⊢ ∫ (a : Fin N → Space), ∑ i_1, dd ψ i k a * dd ψ i i_1 a * (h.ofLp k * h.ofLp i_1) = ∑ x, (∫ (x_1 : Fin N → Space), dd ψ i k x_1 * dd ψ i x x_1) * (h.ofLp k * h.ofLp x)
    rw [integral_finsetSum _ fun l _ => (hψ.dd_int i k l).mul_const _]
    --> ⊢ ∑ i_1, ∫ (a : Fin N → Space), … = …
    exact Finset.sum_congr rfl fun l _ => integral_mul_const _ _
  rw [e1] at hd
  --> hd : … ≤ ∑ k, ∑ l, (∫ (x : Fin N → Space), dd ψ i k x * dd ψ i l x) * (h.ofLp k * h.ofLp l)
  have i2 := hψ.int2
  --> i2 : Integrable (fun x => ψ x ^ 2) volume
  have i2' : Integrable (fun x => ψ (x + v) ^ 2) := i2.comp_add_right v
  have ic : Integrable (fun x => ψ x * ψ (x + v)) :=
    (hψ.cont.mul (hψ.cont.comp (continuous_add_const v))).integrable_of_hasCompactSupport hψ.supp.mul_right
  have e2 : ∫ x, (ψ (x + v) - ψ x)^2 = 2 - 2 * Cor ψ i h := by
    have : ∀ x, (ψ (x + v) - ψ x)^2 = ψ (x+v)^2 - 2 * (ψ x * ψ (x + v)) + ψ x ^ 2 := fun x => by ring
    simp_rw [this]
    --> ⊢ ∫ (x : Fin N → Space), ψ (x + v) ^ 2 - 2 * (ψ x * ψ (x + v)) + ψ x ^ 2 = 2 - 2 * Cor ψ i h
    have l := int_lin3 volume _ _ _ i2' (ic.const_mul 2) i2
    --> l : ∫ (s : Fin N → Space), ψ (s + v) ^ 2 - 2 * (ψ s * ψ (s + v)) + ψ s ^ 2 = ((∫ (s : Fin N → Space), ψ (s + v) ^ 2) - ∫ (s : Fin N → Space), 2 * (ψ s * ψ (s + v))) + ∫ (s : Fin N → Space), ψ s ^ 2
    beta_reduce at l
    rw [l, integral_const_mul, integral_add_right_eq_self (fun x => ψ x ^ 2) v, hψ.norm]
    --> ⊢ (1 - 2 * ∫ (a : Fin N → Space), ψ a * ψ (a + v)) + 1 = 2 - 2 * Cor ψ i h
    unfold Cor; /-> ⊢ … = 2 - 2 * ∫ (x : Fin N → Space), ψ x * ψ (x + Pi.single i h) -/ ring
  rw [e2] at hd
  --> hd : 2 - 2 * Cor ψ i h ≤ ∑ k, ∑ l, (∫ (x : Fin N → Space), dd ψ i k x * dd ψ i l x) * (h.ofLp k * h.ofLp l)
  linarith

lemma PPCor_int {N : ℕ} {ψ : (Fin N → Space) → ℝ} (hψ : St ψ) (i : Fin N) (R : ℝ) (hR : 0 < R) :
    Integrable (fun p : Space × (Fin N → Space) => PP R p.1 * ψ p.2 * ψ (p.2 + Pi.single i p.1)) (volume.prod volume) := by
  obtain ⟨C, hC⟩ := hψ.bdd
  --> C : ℝ;  hC : ∀ (x : Fin N → Space), |ψ x| ≤ C
  have hP : Integrable (PP R) := by simpa using (PP_int R hR (fun _ => 1) continuous_const).1
  refine (hP.mul_prod hψ.int).mul_bdd (c := C) ?_ (Filter.Eventually.of_forall fun p => hC _)
  --> ⊢ AEStronglyMeasurable (fun p => ψ (p.2 + Pi.single i p.1)) (volume.prod volume)
  have : Continuous (fun p : Space × (Fin N → Space) => ψ (p.2 + Pi.single i p.1)) := by
    refine hψ.cont.comp (continuous_snd.add ?_)
    --> ⊢ Continuous fun p => Pi.single i p.1
    exact (ContinuousLinearMap.single ℝ (fun _ : Fin N => Space) i).continuous.comp continuous_fst
  exact this.aestronglyMeasurable

lemma K1 {N : ℕ} {ψ : (Fin N → Space) → ℝ} (hψ : St ψ) (i : Fin N) (R : ℝ) (hR : 0 < R) :
    1 - R^2/6 * ∑ k, ∫ x, dd ψ i k x ^ 2 ≤ ∫ h, PP R h * Cor ψ i h := by
  set K : Fin 3 → Fin 3 → ℝ := fun k l => ∫ x, dd ψ i k x * dd ψ i l x with hK
  have hI1 : Integrable (fun h => PP R h * Cor ψ i h) := by
    refine ((PPCor_int hψ i R hR).integral_prod_left).congr (Filter.Eventually.of_forall fun h => ?_)
    --> h : Space
    --> ⊢ (fun x => ∫ (y : Fin N → Space), PP R (x, y).1 * ψ (x, y).2 * ψ ((x, y).2 + Pi.single i (x, y).1)) h = (fun h => PP R h * Cor ψ i h) h
    simp only [Cor]
    --> ⊢ ∫ (y : Fin N → Space), PP R h * ψ y * ψ (y + Pi.single i h) = PP R h * ∫ (x : Fin N → Space), ψ x * ψ (x + Pi.single i h)
    rw [← integral_const_mul]; congr 1; ext x; /-> x : Fin N → Space  ⊢ PP R h * ψ x * ψ (x + Pi.single i h) = PP R h * (ψ x * ψ (x + Pi.single i h)) -/ ring
  have ckl : ∀ k l : Fin 3, Continuous (fun h : Space => h k * h l) := fun k l => by fun_prop
  have hφc : Continuous (fun h : Space => 1 - 1/2 * ∑ k, ∑ l, K k l * (h k * h l)) := by fun_prop
  have hI2 := (PP_int R hR _ hφc).1
  --> hI2 : Integrable (fun h => PP R h * (1 - 1 / 2 * ∑ k, ∑ l, K k l * (h.ofLp k * h.ofLp l))) volume
  have h1 : ∫ h, PP R h * (1 - 1/2 * ∑ k, ∑ l, K k l * (h k * h l)) ≤ ∫ h, PP R h * Cor ψ i h :=
    integral_mono hI2 hI1 fun h => mul_le_mul_of_nonneg_left (cor_lb hψ i h) (PP_nonneg R hR h)
  refine le_trans (le_of_eq ?_) h1
  --> ⊢ … = ∫ (h : Space), PP R h * (1 - 1 / 2 * ∑ k, ∑ l, K k l * (h.ofLp k * h.ofLp l))
  have e : ∀ h : Space, PP R h * (1 - 1/2 * ∑ k, ∑ l, K k l * (h k * h l)) =
      PP R h - 1/2 * ∑ k, ∑ l, K k l * (PP R h * (h k * h l)) := by
    intro h
    --> h : Space
    rw [mul_sub, mul_one, mul_left_comm, Finset.mul_sum]
    --> ⊢ PP R h - 1 / 2 * ∑ i, PP R h * ∑ l, K i l * (h.ofLp i * h.ofLp l) = …
    congr 2
    --> ⊢ ∑ i, PP R h * ∑ l, K i l * (h.ofLp i * h.ofLp l) = ∑ k, ∑ l, K k l * (PP R h * (h.ofLp k * h.ofLp l))
    refine Finset.sum_congr rfl fun k _ => ?_
    --> k : Fin 3;  x✝ : k ∈ Finset.univ
    --> ⊢ PP R h * ∑ l, K k l * (h.ofLp k * h.ofLp l) = ∑ l, K k l * (PP R h * (h.ofLp k * h.ofLp l))
    rw [Finset.mul_sum]
    --> ⊢ ∑ i, PP R h * (K k i * (h.ofLp k * h.ofLp i)) = ∑ l, K k l * (PP R h * (h.ofLp k * h.ofLp l))
    exact Finset.sum_congr rfl fun l _ => by ring
  simp_rw [e]
  --> ⊢ … = ∫ (h : Space), PP R h - 1 / 2 * ∑ x, ∑ x_1, K x x_1 * (PP R h * (h.ofLp x * h.ofLp x_1))
  have hP : Integrable (PP R) := by simpa using (PP_int R hR (fun _ => 1) continuous_const).1
  have hkl : ∀ k l, Integrable (fun h : Space => K k l * (PP R h * (h k * h l))) := fun k l =>
    ((PP_int R hR _ (ckl k l)).1).const_mul _
  rw [integral_sub hP ((integrable_finsetSum _ fun k _ => integrable_finsetSum _ fun l _ => hkl k l).const_mul _),
    integral_const_mul, integral_finsetSum _ fun k _ => integrable_finsetSum _ fun l _ => hkl k l, PP_m0 R hR]
  --> ⊢ … = 1 - 1 / 2 * ∑ i, ∫ (a : Space), ∑ i_1, K i i_1 * (PP R a * (a.ofLp i * a.ofLp i_1)) ∂volume
  have : ∀ k : Fin 3, ∫ h : Space, ∑ l, K k l * (PP R h * (h k * h l)) = K k k * (R^2/3) := by
    intro k
    --> k : Fin 3
    rw [integral_finsetSum _ fun l _ => hkl k l]
    --> ⊢ ∑ i, ∫ (a : Space), K k i * (PP R a * (a.ofLp k * a.ofLp i)) ∂volume = K k k * (R ^ 2 / 3)
    simp_rw [integral_const_mul, PP_m2 R hR]
    --> ⊢ (∑ x, K k x * if k = x then R ^ 2 / 3 else 0) = K k k * (R ^ 2 / 3)
    simp
  simp_rw [this]
  --> ⊢ 1 - R ^ 2 / 6 * ∑ k, ∫ (x : Fin N → Space), dd ψ i k x ^ 2 = 1 - 1 / 2 * ∑ x, K x x * (R ^ 2 / 3)
  rw [← Finset.sum_mul]
  --> ⊢ 1 - R ^ 2 / 6 * ∑ k, ∫ (x : Fin N → Space), dd ψ i k x ^ 2 = 1 - 1 / 2 * ((∑ i, K i i) * (R ^ 2 / 3))
  simp only [hK, pow_two]
  --> ⊢ 1 - R * R / 6 * ∑ x, ∫ (x_1 : Fin N → Space), dd ψ i x x_1 * dd ψ i x x_1 = 1 - 1 / 2 * ((∑ x, ∫ (x_1 : Fin N → Space), dd ψ i x x_1 * dd ψ i x x_1) * (R * R / 3))
  ring
end

section
open MeasureTheory Real Set

lemma sg_cont {N : ℕ} (i : Fin N) : Continuous (fun h : Space => (Pi.single i h : Fin N → Space)) :=
  (ContinuousLinearMap.single ℝ (fun _ : Fin N => Space) i).continuous

lemma Cls.nonneg_radius {X : Type*} [NormedAddCommGroup X] [MeasurableSpace X] {F : X → ℝ} (h : Cls F) :
    ∃ C r : ℝ, 0 ≤ r ∧ 0 ≤ C ∧ (∀ x, |F x| ≤ C) ∧ (∀ x, r < ‖x‖ → F x = 0) ∧ StronglyMeasurable F := by
  obtain ⟨C, r, hC, hr, hm⟩ := h
  --> C r : ℝ;  hC : ∀ (x : X), |F x| ≤ C;  hr : ∀ (x : X), r < ‖x‖ → F x = 0;  hm : StronglyMeasurable F
  exact ⟨C, max r 0, le_max_right _ _, (abs_nonneg _).trans (hC 0), hC,
    fun x hx => hr x ((le_max_left _ _).trans_lt hx), hm⟩

lemma adj {N : ℕ} (i : Fin N) (A B : (Fin N → Space) → ℝ) (hA : StronglyMeasurable A) (CA rA : ℝ)
    (hCA : ∀ x, |A x| ≤ CA) (hrA0 : 0 ≤ rA) (hrA : ∀ x, rA < ‖x i‖ → A x = 0) (hB : Cls B) :
    ∫ x, A x * (∫ h, B (x + Pi.single i h)) = ∫ x, (∫ h, A (x + Pi.single i h)) * B x := by
  obtain ⟨CB, rB, hrB0, hCB0, hCB, hrB, hBm⟩ := hB.nonneg_radius
  --> CB rB : ℝ;  hrB0 : 0 ≤ rB;  hCB0 : 0 ≤ CB;  hCB : ∀ (x : Fin N → Space), |B x| ≤ CB
  --> hrB : ∀ (x : Fin N → Space), rB < ‖x‖ → B x = 0;  hBm : StronglyMeasurable B
  have hnk : ∀ (x : Fin N → Space) (h : Space) (k : Fin N), k ≠ i → (x + Pi.single i h : Fin N → Space) k = x k := by
    intro x h k hk; /-> x : Fin N → Space;  h : Space;  k : Fin N;  hk : k ≠ i -/ simp [Pi.single_eq_of_ne hk]
  set F1 : Space → (Fin N → Space) → ℝ := fun h x => A x * B (x + Pi.single i h) with hF1
  set F2 : Space → (Fin N → Space) → ℝ := fun h x => A (x - Pi.single i h) * B x with hF2
  have c1 : Cls (Function.uncurry F1) := by
    refine ⟨CA * CB, rA + rB, fun p => ?_, fun p hp => ?_, ?_⟩
    --> p : Space × (Fin N → Space)  ⊢ |Function.uncurry F1 p| ≤ CA * CB
    · simp only [hF1, Function.uncurry_def, abs_mul]
      --> ⊢ |A p.2| * |B (p.2 + Pi.single i p.1)| ≤ CA * CB
      exact mul_le_mul (hCA _) (hCB _) (abs_nonneg _) ((abs_nonneg _).trans (hCA 0))
    --> p : Space × (Fin N → Space);  hp : rA + rB < ‖p‖  ⊢ Function.uncurry F1 p = 0
    · simp only [hF1, Function.uncurry_def]
      --> ⊢ A p.2 * B (p.2 + Pi.single i p.1) = 0
      by_contra hne
      --> hne : ¬A p.2 * B (p.2 + Pi.single i p.1) = 0  ⊢ False
      have h1 : ‖p.2 i‖ ≤ rA := by
        by_contra hc; push Not at hc; /-> hc : rA < ‖p.2 i‖  ⊢ False -/ exact hne (by rw [hrA _ hc, zero_mul])
      have h2 : ‖p.2 + Pi.single i p.1‖ ≤ rB := by
        by_contra hc; push Not at hc; /-> hc : rB < ‖p.2 + Pi.single i p.1‖  ⊢ False -/ exact hne (by rw [hrB _ hc, mul_zero])
      have h3 : ‖p.2‖ ≤ rA + rB := by
        rw [pi_norm_le_iff_of_nonneg (by linarith)]
        --> ⊢ ∀ (i : Fin N), ‖p.2 i‖ ≤ rA + rB
        intro k
        --> k : Fin N  ⊢ ‖p.2 k‖ ≤ rA + rB
        by_cases hk : k = i
        --> hk : k = i
        · subst hk; /-> hrA : ∀ (x : Fin N → Space), rA < ‖x k‖ → A x = 0;  hnk : ∀ (x : Fin N → Space) (h : Space) (k_1 : Fin N), k_1 ≠ k → (x + Pi.single k h) k_1 = x k_1;  hF1 : F1 = fun h x => A x * B (x + Pi.single k h);  hF2 : F2 = fun h x => A (x - Pi.single k h) * B x;  hne : ¬A p.2 * B (p.2 + Pi.single k p.1) = 0;  h1 : ‖p.2 k‖ ≤ rA;  h2 : ‖p.2 + Pi.single k p.1‖ ≤ rB -/ linarith
        --> hk : ¬k = i
        · rw [← hnk p.2 p.1 k hk]; /-> ⊢ ‖(p.2 + Pi.single i p.1) k‖ ≤ rA + rB -/ exact (norm_le_pi_norm _ k).trans (by linarith)
      have h4 : ‖p.1‖ ≤ rA + rB := by
        have e : p.1 = (p.2 + Pi.single i p.1 : Fin N → Space) i - p.2 i := by simp
        rw [e]
        --> ⊢ ‖(p.2 + Pi.single i p.1) i - p.2 i‖ ≤ rA + rB
        exact (norm_sub_le _ _).trans (by linarith [norm_le_pi_norm (p.2 + Pi.single i p.1) i])
      have : ‖p‖ ≤ rA + rB := by rw [Prod.norm_def]; /-> ⊢ max ‖p.1‖ ‖p.2‖ ≤ rA + rB -/ exact max_le h4 h3
      linarith
    --> ⊢ StronglyMeasurable (Function.uncurry F1)
    · exact (hA.comp_measurable measurable_snd).mul
        (hBm.comp_measurable (measurable_snd.add ((sg_cont i).measurable.comp measurable_fst)))
  have c2 : Cls (Function.uncurry F2) := by
    refine ⟨CA * CB, rA + rB, fun p => ?_, fun p hp => ?_, ?_⟩
    --> p : Space × (Fin N → Space)  ⊢ |Function.uncurry F2 p| ≤ CA * CB
    · simp only [hF2, Function.uncurry_def, abs_mul]
      --> ⊢ |A (p.2 - Pi.single i p.1)| * |B p.2| ≤ CA * CB
      exact mul_le_mul (hCA _) (hCB _) (abs_nonneg _) ((abs_nonneg _).trans (hCA 0))
    --> p : Space × (Fin N → Space);  hp : rA + rB < ‖p‖  ⊢ Function.uncurry F2 p = 0
    · simp only [hF2, Function.uncurry_def]
      --> ⊢ A (p.2 - Pi.single i p.1) * B p.2 = 0
      by_contra hne
      --> hne : ¬A (p.2 - Pi.single i p.1) * B p.2 = 0  ⊢ False
      have h1 : ‖(p.2 - Pi.single i p.1 : Fin N → Space) i‖ ≤ rA := by
        by_contra hc; push Not at hc; /-> hc : rA < ‖(p.2 - Pi.single i p.1) i‖  ⊢ False -/ exact hne (by rw [hrA _ hc, zero_mul])
      have h2 : ‖p.2‖ ≤ rB := by
        by_contra hc; push Not at hc; /-> hc : rB < ‖p.2‖  ⊢ False -/ exact hne (by rw [hrB _ hc, mul_zero])
      have h4 : ‖p.1‖ ≤ rA + rB := by
        have e : p.1 = p.2 i - (p.2 - Pi.single i p.1 : Fin N → Space) i := by simp
        rw [e]
        --> ⊢ ‖p.2 i - (p.2 - Pi.single i p.1) i‖ ≤ rA + rB
        exact (norm_sub_le _ _).trans (by linarith [norm_le_pi_norm p.2 i])
      have : ‖p‖ ≤ rA + rB := by rw [Prod.norm_def]; exact max_le h4 (by linarith)
      linarith
    --> ⊢ StronglyMeasurable (Function.uncurry F2)
    · exact (hA.comp_measurable (measurable_snd.sub ((sg_cont i).measurable.comp measurable_fst))).mul
        (hBm.comp_measurable measurable_snd)
  have I1 : Integrable (Function.uncurry F1) (volume.prod volume) := c1.integrable _
  have I2 : Integrable (Function.uncurry F2) (volume.prod volume) := c2.integrable _
  calc ∫ x, A x * (∫ h, B (x + Pi.single i h)) = ∫ x, ∫ h, F1 h x := by
        congr 1; ext x; /-> x : Fin N → Space  ⊢ A x * ∫ (h : Space), B (x + Pi.single i h) = ∫ (h : Space), F1 h x -/ rw [← integral_const_mul]
    _ = ∫ h, ∫ x, F1 h x := (integral_integral_swap I1).symm
    _ = ∫ h, ∫ x, F2 h x := by
        congr 1; ext h
        --> h : Space  ⊢ ∫ (x : Fin N → Space), F1 h x = ∫ (x : Fin N → Space), F2 h x
        rw [← integral_sub_right_eq_self (fun x => F1 h x) (Pi.single i h)]
        --> ⊢ ∫ (x : Fin N → Space), F1 h (x - Pi.single i h) ∂volume = ∫ (x : Fin N → Space), F2 h x
        congr 1; ext x
        --> x : Fin N → Space  ⊢ F1 h (x - Pi.single i h) = F2 h x
        simp only [hF1, hF2, sub_add_cancel]
    _ = ∫ x, ∫ h, F2 h x := integral_integral_swap I2
    _ = ∫ x, (∫ h, A (x + Pi.single i h)) * B x := by
        congr 1; ext x
        --> x : Fin N → Space  ⊢ ∫ (h : Space), F2 h x = (∫ (h : Space), A (x + Pi.single i h)) * B x
        simp only [hF2]
        --> ⊢ ∫ (h : Space), A (x - Pi.single i h) * B x = (∫ (h : Space), A (x + Pi.single i h)) * B x
        rw [integral_mul_const]
        --> ⊢ (∫ (a : Space), A (x - Pi.single i a)) * B x = (∫ (h : Space), A (x + Pi.single i h)) * B x
        congr 1
        --> ⊢ ∫ (a : Space), A (x - Pi.single i a) = ∫ (h : Space), A (x + Pi.single i h)
        have hneg := integral_neg_eq_self (fun h : Space => A (x + (Pi.single i h : Fin N → Space))) volume
        --> hneg : ∫ (x_1 : Space), A (x + Pi.single i (-x_1)) = ∫ (x_1 : Space), A (x + Pi.single i x_1)
        rw [← hneg]
        --> ⊢ ∫ (a : Space), A (x - Pi.single i a) = ∫ (x_1 : Space), A (x + Pi.single i (-x_1))
        congr 1; ext h
        --> h : Space  ⊢ A (x - Pi.single i h) = A (x + Pi.single i (-h))
        rw [Pi.single_neg, sub_eq_add_neg]
end

section
open MeasureTheory Real Set

structure Bump (f : Space → ℝ) : Prop where
  cont : Continuous f
  supp : HasCompactSupport f
  nonneg : ∀ y, 0 ≤ f y

lemma Bump.int {f : Space → ℝ} (h : Bump f) : Integrable f := h.cont.integrable_of_hasCompactSupport h.supp
lemma Bump.cls {f : Space → ℝ} (h : Bump f) : Cls f := Cls.of_cont h.cont h.supp
lemma St.cls {N : ℕ} {ψ : (Fin N → Space) → ℝ} (h : St ψ) : Cls ψ := Cls.of_cont h.cont h.supp

noncomputable def av {N : ℕ} (ψ : (Fin N → Space) → ℝ) (f : Space → ℝ) (i : Fin N) (x : Fin N → Space) : ℝ :=
  ∫ h, f (x i + h) * ψ (x + Pi.single i h)

lemma av_meas {N : ℕ} {ψ : (Fin N → Space) → ℝ} (hψ : St ψ) {f : Space → ℝ} (hf : Bump f) (i : Fin N) :
    StronglyMeasurable (av ψ f i) := by
  have hc : Continuous (fun p : (Fin N → Space) × Space => f (p.1 i + p.2) * ψ (p.1 + Pi.single i p.2)) := by
    refine (hf.cont.comp (((continuous_apply i).comp continuous_fst).add continuous_snd)).mul
      (hψ.cont.comp (continuous_fst.add ((sg_cont i).comp continuous_snd)))
  exact hc.stronglyMeasurable.integral_prod_right

lemma av_bdd {N : ℕ} {ψ : (Fin N → Space) → ℝ} {f : Space → ℝ} (hf : Bump f) (i : Fin N) (C : ℝ)
    (hC : ∀ x, |ψ x| ≤ C) (x : Fin N → Space) : |av ψ f i x| ≤ C * ∫ y, f y := by
  unfold av
  --> ⊢ |∫ (h : Space), f (x i + h) * ψ (x + Pi.single i h)| ≤ C * ∫ (y : Space), f y
  have h1 : ∀ h, ‖f (x i + h) * ψ (x + Pi.single i h)‖ ≤ C * f (x i + h) := by
    intro h
    --> h : Space
    rw [Real.norm_eq_abs, abs_mul, abs_of_nonneg (hf.nonneg _), mul_comm]
    --> ⊢ |ψ (x + Pi.single i h)| * f (x i + h) ≤ C * f (x i + h)
    exact mul_le_mul_of_nonneg_right (hC _) (hf.nonneg _)
  have h2 := norm_integral_le_of_norm_le ((hf.int.comp_add_left (x i)).const_mul C) (Filter.Eventually.of_forall h1)
  --> h2 : ‖∫ (x_1 : Space), f (x i + x_1) * ψ (x + Pi.single i x_1)‖ ≤ ∫ (x_1 : Space), C * f (x i + x_1)
  rw [integral_const_mul, integral_add_left_eq_self f (x i)] at h2
  --> h2 : ‖∫ (x_1 : Space), f (x i + x_1) * ψ (x + Pi.single i x_1)‖ ≤ C * ∫ (x : Space), f x ∂volume
  exact h2

lemma av_inv {N : ℕ} (ψ : (Fin N → Space) → ℝ) (f : Space → ℝ) (i : Fin N) (x : Fin N → Space) (h0 : Space) :
    av ψ f i (x + Pi.single i h0) = av ψ f i x := by
  unfold av
  --> ⊢ ∫ (h : Space), f ((x + Pi.single i h0) i + h) * ψ (x + Pi.single i h0 + Pi.single i h) = ∫ (h : Space), f (x i + h) * ψ (x + Pi.single i h)
  have := integral_add_left_eq_self (μ := (volume : Measure Space)) (fun h : Space => f (x i + h) * ψ (x + (Pi.single i h : Fin N → Space))) h0
  --> this : ∫ (x_1 : Space), f (x i + (h0 + x_1)) * ψ (x + Pi.single i (h0 + x_1)) = ∫ (x_1 : Space), f (x i + x_1) * ψ (x + Pi.single i x_1)
  rw [← this]
  --> ⊢ … = ∫ (x_1 : Space), f (x i + (h0 + x_1)) * ψ (x + Pi.single i (h0 + x_1))
  congr 1; ext h
  --> h : Space  ⊢ … = f (x i + (h0 + h)) * ψ (x + Pi.single i (h0 + h))
  simp only [Pi.add_apply, Pi.single_eq_same, Pi.single_add]
  --> ⊢ f (x i + h0 + h) * … = f (x i + (h0 + h)) * ψ (x + (Pi.single i h0 + Pi.single i h))
  rw [add_assoc, add_assoc]

lemma av_far {N : ℕ} (ψ : (Fin N → Space) → ℝ) (f : Space → ℝ) (i k : Fin N) (hk : k ≠ i) (r : ℝ)
    (hr : ∀ x, r < ‖x‖ → ψ x = 0) (x : Fin N → Space) (hx : r < ‖x k‖) : av ψ f i x = 0 := by
  unfold av
  --> ⊢ ∫ (h : Space), f (x i + h) * ψ (x + Pi.single i h) = 0
  have : ∀ h : Space, f (x i + h) * ψ (x + Pi.single i h) = 0 := by
    intro h
    --> h : Space
    rw [hr _ ?_, mul_zero]
    --> ⊢ r < ‖x + Pi.single i h‖
    have e : (x + Pi.single i h : Fin N → Space) k = x k := by simp [Pi.single_eq_of_ne hk]
    calc r < ‖x k‖ := hx
      _ = ‖(x + Pi.single i h : Fin N → Space) k‖ := by rw [e]
      _ ≤ _ := norm_le_pi_norm _ k
  simp_rw [this]; /-> ⊢ ∫ (h : Space), 0 = 0 -/ simp

/-- `f(x_i) * av` is in the class. -/
lemma theta_cls {N : ℕ} {ψ : (Fin N → Space) → ℝ} (hψ : St ψ) {f : Space → ℝ} (hf : Bump f) (i : Fin N) :
    Cls (fun x => f (x i) * av ψ f i x) := by
  obtain ⟨Cf, rf, hrf0, hCf0, hCf, hrf, -⟩ := hf.cls.nonneg_radius
  --> Cf rf : ℝ;  hrf0 : 0 ≤ rf;  hCf0 : 0 ≤ Cf;  hCf : ∀ (x : Space), |f x| ≤ Cf
  --> hrf : ∀ (x : Space), rf < ‖x‖ → f x = 0
  obtain ⟨Cp, rp, hrp0, hCp0, hCp, hrp, -⟩ := hψ.cls.nonneg_radius
  --> Cp rp : ℝ;  hrp0 : 0 ≤ rp;  hCp0 : 0 ≤ Cp;  hCp : ∀ (x : Fin N → Space), |ψ x| ≤ Cp
  --> hrp : ∀ (x : Fin N → Space), rp < ‖x‖ → ψ x = 0
  refine ⟨Cf * (Cp * ∫ y, f y), max rf rp, fun x => ?_, fun x hx => ?_, ?_⟩
  --> x : Fin N → Space  ⊢ |(fun x => f (x i) * av ψ f i x) x| ≤ Cf * (Cp * ∫ (y : Space), f y)
  · rw [abs_mul]
    --> ⊢ |f (x i)| * |av ψ f i x| ≤ Cf * (Cp * ∫ (y : Space), f y)
    exact mul_le_mul (hCf _) (av_bdd hf i Cp hCp x) (abs_nonneg _) hCf0
  --> x : Fin N → Space;  hx : max rf rp < ‖x‖  ⊢ (fun x => f (x i) * av ψ f i x) x = 0
  · have : ∃ k, max rf rp < ‖x k‖ := by
      by_contra hc; push Not at hc
      --> hc : ∀ (k : Fin N), ‖x k‖ ≤ max rf rp  ⊢ False
      have := (pi_norm_le_iff_of_nonneg (le_max_of_le_left hrf0)).mpr hc
      --> this : ‖x‖ ≤ max rf rp
      linarith
    obtain ⟨k, hk⟩ := this
    --> k : Fin N;  hk : max rf rp < ‖x k‖
    by_cases hki : k = i
    --> hki : k = i
    · subst hki; /-> ⊢ (fun x => f (x k) * av ψ f k x) x = 0 -/ simp only [hrf _ ((le_max_left _ _).trans_lt hk), zero_mul]
    --> hki : ¬k = i
    · simp only [av_far ψ f i k hki rp hrp x ((le_max_right _ _).trans_lt hk), mul_zero]
  --> ⊢ StronglyMeasurable fun x => f (x i) * av ψ f i x
  · exact (hf.cont.comp (continuous_apply i)).stronglyMeasurable.mul (av_meas hψ hf i)
end

section
open MeasureTheory Real Set

lemma upd_eq {N : ℕ} (x : Fin N → Space) (i j : Fin N) (hij : i ≠ j) (u u' : Space) :
    (x + Pi.single j (u' - x j) + Pi.single i (u - x i) : Fin N → Space) =
      Function.update (Function.update x i u) j u' := by
  ext1 k
  --> k : Fin N
  --> ⊢ (x + Pi.single j (u' - x j) + Pi.single i (u - x i)) k = Function.update (Function.update x i u) j u' k
  by_cases hkj : k = j
  --> hkj : k = j
  · subst hkj; /-> hij : i ≠ k  ⊢ (x + Pi.single k (u' - x k) + Pi.single i (u - x i)) k = Function.update (Function.update x i u) k u' k -/ simp [Pi.single_eq_of_ne (Ne.symm hij)]
  --> hkj : ¬k = j
  · by_cases hki : k = i
    --> hki : k = i
    · subst hki; /-> hij : k ≠ j  ⊢ (x + Pi.single j (u' - x j) + Pi.single k (u - x k)) k = Function.update (Function.update x k u) j u' k -/ simp [Function.update_of_ne hkj, Pi.single_eq_of_ne hkj]
    --> hki : ¬k = i
    · simp [Function.update_of_ne hkj, Function.update_of_ne hki, Pi.single_eq_of_ne hkj, Pi.single_eq_of_ne hki]

lemma upd_swap {N : ℕ} (x : Fin N → Space) (i j : Fin N) (hij : i ≠ j) (u u' : Space) :
    Function.update (Function.update x i u') j u = (Function.update (Function.update x i u) j u') ∘ Equiv.swap i j := by
  ext1 k
  --> k : Fin N  ⊢ Function.update (Function.update x i u') j u k = (… ∘ ⇑(Equiv.swap i j)) k
  simp only [Function.comp]
  --> ⊢ … = Function.update (Function.update x i u) j u' ((Equiv.swap i j) k)
  by_cases hkj : k = j
  --> hkj : k = j
  · subst hkj; /-> hij : i ≠ k  ⊢ Function.update (Function.update x i u') k u k = Function.update (Function.update x i u) k u' ((Equiv.swap i k) k) -/ simp [Function.update_of_ne hij]
  --> hkj : ¬k = j
  · by_cases hki : k = i
    --> hki : k = i
    · subst hki; /-> hij : k ≠ j  ⊢ Function.update (Function.update x k u') j u k = Function.update (Function.update x k u) j u' ((Equiv.swap k j) k) -/ simp [Function.update_of_ne hkj]
    --> hki : ¬k = i
    · simp [Function.update_of_ne hkj, Function.update_of_ne hki, Equiv.swap_apply_of_ne_of_ne hki hkj]

lemma b_zero {N : ℕ} {ψ : (Fin N → Space) → ℝ} (hψ : St ψ) {f : Space → ℝ} (hf : Bump f) (i j : Fin N) (hij : i ≠ j)
    (hanti : ∀ x, ψ (x ∘ Equiv.swap i j) = -ψ x) (x : Fin N → Space) :
    ∫ h', f (x j + h') * av ψ f i (x + Pi.single j h') = 0 := by
  set Bf : Space → Space → ℝ := fun u' u => f u' * (f u * ψ (Function.update (Function.update x i u) j u')) with hBf
  have e1 : ∫ h', f (x j + h') * av ψ f i (x + Pi.single j h') = ∫ u', ∫ u, Bf u' u := by
    rw [← integral_add_left_eq_self (μ := (volume : Measure Space)) (fun u' => ∫ u, Bf u' u) (x j)]
    --> ⊢ ∫ (h' : Space), f (x j + h') * av ψ f i (x + Pi.single j h') = ∫ (x_1 : Space) (u : Space), Bf (x j + x_1) u
    congr 1; ext h'
    --> h' : Space  ⊢ f (x j + h') * av ψ f i (x + Pi.single j h') = ∫ (u : Space), Bf (x j + h') u
    simp only [hBf]
    --> ⊢ … = ∫ (u : Space), f (x j + h') * (f u * ψ (Function.update (Function.update x i u) j (x j + h')))
    rw [integral_const_mul]
    --> ⊢ … = f (x j + h') * ∫ (a : Space), f a * ψ (Function.update (Function.update x i a) j (x j + h'))
    congr 1
    --> ⊢ av ψ f i (x + Pi.single j h') = ∫ (a : Space), f a * ψ (Function.update (Function.update x i a) j (x j + h'))
    unfold av
    --> ⊢ ∫ (h : Space), f ((x + Pi.single j h') i + h) * ψ (x + Pi.single j h' + Pi.single i h) = …
    rw [← integral_add_left_eq_self (μ := (volume : Measure Space))
      (fun u => f u * ψ (Function.update (Function.update x i u) j (x j + h'))) (x i)]
    --> ⊢ … = ∫ (x_1 : Space), f (x i + x_1) * ψ (Function.update (Function.update x i (x i + x_1)) j (x j + h'))
    congr 1; ext h
    --> h : Space  ⊢ … = f (x i + h) * ψ (Function.update (Function.update x i (x i + h)) j (x j + h'))
    rw [← upd_eq x i j hij]
    --> ⊢ … = f (x i + h) * ψ (x + Pi.single j (x j + h' - x j) + Pi.single i (x i + h - x i))
    simp [Pi.single_eq_of_ne hij]
  have hanti2 : ∀ u u', Bf u' u = - Bf u u' := by
    intro u u'
    --> u u' : Space
    simp only [hBf]
    --> ⊢ f u' * (f u * ψ (Function.update (Function.update x i u) j u')) = -(f u * (f u' * ψ (Function.update (Function.update x i u') j u)))
    rw [upd_swap x i j hij u' u, hanti]; /-> ⊢ f u' * (f u * -…) = -(f u * (f u' * ψ (Function.update (Function.update x i u') j u))) -/ ring
  obtain ⟨Cp, hCp⟩ := hψ.bdd
  --> Cp : ℝ;  hCp : ∀ (x : Fin N → Space), |ψ x| ≤ Cp
  have hI : Integrable (Function.uncurry Bf) (volume.prod volume) := by
    have h1 : Integrable (fun p : Space × Space => f p.1 * f p.2) (volume.prod volume) := hf.int.mul_prod hf.int
    have h2a : Continuous (fun p : Space × Space => (Function.update x i p.2 : Fin N → Space)) :=
      Continuous.update (f := fun _ : Space × Space => x) continuous_const i continuous_snd
    have h2b : Continuous (fun p : Space × Space => (Function.update (Function.update x i p.2) j p.1 : Fin N → Space)) :=
      Continuous.update h2a j continuous_fst
    have h2 : Continuous (fun p : Space × Space => ψ (Function.update (Function.update x i p.2) j p.1)) :=
      hψ.cont.comp h2b
    refine (h1.mul_bdd (c := Cp) h2.aestronglyMeasurable (Filter.Eventually.of_forall fun p => hCp _)).congr
      (Filter.Eventually.of_forall fun p => ?_)
    --> p : Space × Space
    --> ⊢ (fun x_1 => f x_1.1 * f x_1.2 * ψ (Function.update (Function.update x i x_1.2) j x_1.1)) p = Function.uncurry Bf p
    simp only [hBf, Function.uncurry_def]; /-> ⊢ f p.1 * f p.2 * ψ (Function.update (Function.update x i p.2) j p.1) = f p.1 * (f p.2 * ψ (Function.update (Function.update x i p.2) j p.1)) -/ ring
  have e2 : ∫ u', ∫ u, Bf u' u = - ∫ u', ∫ u, Bf u' u := by
    calc ∫ u', ∫ u, Bf u' u = ∫ u', ∫ u, - Bf u u' := by simp_rw [← hanti2]
      _ = - ∫ u', ∫ u, Bf u u' := by simp_rw [integral_neg]
      _ = - ∫ u', ∫ u, Bf u' u := by rw [integral_integral_swap hI]
  rw [e1]; /-> ⊢ ∫ (u' : Space) (u : Space), Bf u' u = 0 -/ linarith

noncomputable def Phi {N : ℕ} (ψ : (Fin N → Space) → ℝ) (f : Space → ℝ) (i : Fin N) : ℝ :=
  ∫ x, f (x i) * ψ x * av ψ f i x

lemma fpsi_cls {N : ℕ} {ψ : (Fin N → Space) → ℝ} (hψ : St ψ) {f : Space → ℝ} (hf : Bump f) (i : Fin N) :
    Cls (fun x => ψ x * f (x i)) := by
  obtain ⟨Cf, hCf⟩ := hf.cont.bounded_above_of_compact_support hf.supp
  --> Cf : ℝ;  hCf : ∀ (x : Space), ‖f x‖ ≤ Cf
  exact hψ.cls.mul (hf.cont.comp (continuous_apply i)).stronglyMeasurable Cf (fun x => hCf _)

lemma av_eq {N : ℕ} (ψ : (Fin N → Space) → ℝ) (f : Space → ℝ) (i : Fin N) (x : Fin N → Space) :
    ∫ h, ψ (x + Pi.single i h) * f ((x + Pi.single i h : Fin N → Space) i) = av ψ f i x := by
  unfold av; congr 1; ext h; /-> h : Space  ⊢ ψ (x + Pi.single i h) * f ((x + Pi.single i h) i) = f (x i + h) * ψ (x + Pi.single i h) -/ simp [mul_comm]

lemma diag {N : ℕ} {ψ : (Fin N → Space) → ℝ} (hψ : St ψ) {f : Space → ℝ} (hf : Bump f) (i : Fin N) :
    ∫ x, (f (x i) * av ψ f i x) * (f (x i) * av ψ f i x) = (∫ y, f y * f y) * Phi ψ f i := by
  obtain ⟨Cf, rf, hrf0, hCf0, hCf, hrf, -⟩ := hf.cls.nonneg_radius
  --> Cf rf : ℝ;  hrf0 : 0 ≤ rf;  hCf0 : 0 ≤ Cf;  hCf : ∀ (x : Space), |f x| ≤ Cf
  --> hrf : ∀ (x : Space), rf < ‖x‖ → f x = 0
  obtain ⟨Cp, hCp⟩ := hψ.bdd
  --> Cp : ℝ;  hCp : ∀ (x : Fin N → Space), |ψ x| ≤ Cp
  have h := adj i (fun x => f (x i) * f (x i) * av ψ f i x) (fun x => ψ x * f (x i))
    (((hf.cont.comp (continuous_apply i)).mul (hf.cont.comp (continuous_apply i))).stronglyMeasurable.mul (av_meas hψ hf i))
    (Cf * Cf * (Cp * ∫ y, f y)) rf (fun x => by
      --> x : Fin N → Space  ⊢ |f (x i) * f (x i) * av ψ f i x| ≤ Cf * Cf * (Cp * ∫ (y : Space), f y)
      rw [abs_mul, abs_mul]
      --> ⊢ |f (x i)| * |f (x i)| * |av ψ f i x| ≤ Cf * Cf * (Cp * ∫ (y : Space), f y)
      exact mul_le_mul (mul_le_mul (hCf _) (hCf _) (abs_nonneg _) hCf0) (av_bdd hf i Cp hCp x) (abs_nonneg _) (by positivity))
    hrf0 (fun x hx => by simp only [hrf _ hx, zero_mul]) (fpsi_cls hψ hf i)
  --> h : ∫ (x : Fin N → Space), f (x i) * f (x i) * av ψ f i x * ∫ (h : Space), ψ (x + Pi.single i h) * f ((x + Pi.single i h) i) = ∫ (x : Fin N → Space), (∫ (h : Space), f ((x + Pi.single i h) i) * f ((x + Pi.single i h) i) * av ψ f i (x + Pi.single i h)) * (ψ x * f (x i))
  simp_rw [av_eq] at h
  --> h : ∫ (x : Fin N → Space), f (x i) * f (x i) * av ψ f i x * av ψ f i x = …
  calc _ = ∫ x, f (x i) * f (x i) * av ψ f i x * av ψ f i x := by congr 1; ext x; /-> x : Fin N → Space  ⊢ f (x i) * av ψ f i x * (f (x i) * av ψ f i x) = f (x i) * f (x i) * av ψ f i x * av ψ f i x -/ ring
    _ = _ := h
    _ = _ := by
      unfold Phi
      --> ⊢ … = (∫ (y : Space), f y * f y) * ∫ (x : Fin N → Space), f (x i) * ψ x * av ψ f i x
      rw [← integral_const_mul]
      --> ⊢ … = ∫ (a : Fin N → Space), (∫ (y : Space), f y * f y) * (f (a i) * ψ a * av ψ f i a)
      congr 1; ext x
      --> x : Fin N → Space  ⊢ … = (∫ (y : Space), f y * f y) * (f (x i) * ψ x * av ψ f i x)
      have : ∫ h, f ((x + Pi.single i h : Fin N → Space) i) * f ((x + Pi.single i h : Fin N → Space) i) * av ψ f i (x + Pi.single i h)
          = (∫ y, f y * f y) * av ψ f i x := by
        simp_rw [av_inv]
        --> ⊢ ∫ (h : Space), … * av ψ f i x = …
        rw [integral_mul_const]
        --> ⊢ (∫ (a : Space), f ((x + Pi.single i a) i) * f ((x + Pi.single i a) i)) * av ψ f i x = …
        congr 1
        --> ⊢ ∫ (a : Space), f ((x + Pi.single i a) i) * f ((x + Pi.single i a) i) = ∫ (y : Space), f y * f y
        rw [← integral_add_left_eq_self (μ := (volume : Measure Space)) (fun y => f y * f y) (x i)]
        --> ⊢ … = ∫ (x_1 : Space), f (x i + x_1) * f (x i + x_1)
        congr 1; ext h; /-> h : Space  ⊢ f ((x + Pi.single i h) i) * f ((x + Pi.single i h) i) = f (x i + h) * f (x i + h) -/ simp
      rw [this]; /-> ⊢ (∫ (y : Space), f y * f y) * av ψ f i x * (ψ x * f (x i)) = … -/ ring

lemma offdiag {N : ℕ} {ψ : (Fin N → Space) → ℝ} (hψ : St ψ) {f : Space → ℝ} (hf : Bump f) (i j : Fin N) (hij : i ≠ j)
    (hanti : ∀ x, ψ (x ∘ Equiv.swap i j) = -ψ x) :
    ∫ x, (f (x i) * av ψ f i x) * (f (x j) * av ψ f j x) = 0 := by
  obtain ⟨Cf, rf, hrf0, hCf0, hCf, hrf, -⟩ := hf.cls.nonneg_radius
  --> Cf rf : ℝ;  hrf0 : 0 ≤ rf;  hCf0 : 0 ≤ Cf;  hCf : ∀ (x : Space), |f x| ≤ Cf
  --> hrf : ∀ (x : Space), rf < ‖x‖ → f x = 0
  obtain ⟨Cp, hCp⟩ := hψ.bdd
  --> Cp : ℝ;  hCp : ∀ (x : Fin N → Space), |ψ x| ≤ Cp
  have h := adj j (fun x => f (x i) * f (x j) * av ψ f i x) (fun x => ψ x * f (x j))
    (((hf.cont.comp (continuous_apply i)).mul (hf.cont.comp (continuous_apply j))).stronglyMeasurable.mul (av_meas hψ hf i))
    (Cf * Cf * (Cp * ∫ y, f y)) rf (fun x => by
      --> x : Fin N → Space  ⊢ |f (x i) * f (x j) * av ψ f i x| ≤ Cf * Cf * (Cp * ∫ (y : Space), f y)
      rw [abs_mul, abs_mul]
      --> ⊢ |f (x i)| * |f (x j)| * |av ψ f i x| ≤ Cf * Cf * (Cp * ∫ (y : Space), f y)
      exact mul_le_mul (mul_le_mul (hCf _) (hCf _) (abs_nonneg _) hCf0) (av_bdd hf i Cp hCp x) (abs_nonneg _) (by positivity))
    hrf0 (fun x hx => by simp only [hrf _ hx, mul_zero, zero_mul]) (fpsi_cls hψ hf j)
  --> h : ∫ (x : Fin N → Space), f (x i) * f (x j) * av ψ f i x * ∫ (h : Space), ψ (x + Pi.single j h) * f ((x + Pi.single j h) j) = ∫ (x : Fin N → Space), (∫ (h : Space), f ((x + Pi.single j h) i) * f ((x + Pi.single j h) j) * av ψ f i (x + Pi.single j h)) * (ψ x * f (x j))
  simp_rw [av_eq] at h
  --> h : ∫ (x : Fin N → Space), f (x i) * f (x j) * av ψ f i x * av ψ f j x = …
  calc _ = ∫ x, f (x i) * f (x j) * av ψ f i x * av ψ f j x := by congr 1; ext x; /-> x : Fin N → Space  ⊢ f (x i) * av ψ f i x * (f (x j) * av ψ f j x) = f (x i) * f (x j) * av ψ f i x * av ψ f j x -/ ring
    _ = _ := h
    _ = 0 := by
      have : ∀ x : Fin N → Space, ∫ h, f ((x + Pi.single j h : Fin N → Space) i) * f ((x + Pi.single j h : Fin N → Space) j) *
          av ψ f i (x + Pi.single j h) = 0 := by
        intro x
        --> x : Fin N → Space
        have e : ∀ h : Space, f ((x + Pi.single j h : Fin N → Space) i) * f ((x + Pi.single j h : Fin N → Space) j) *
          av ψ f i (x + Pi.single j h) = f (x i) * (f (x j + h) * av ψ f i (x + Pi.single j h)) := by
          intro h; simp [Pi.single_eq_of_ne hij]; /-> h : Space  ⊢ f (x i) * f (x j + h) * av ψ f i (x + Pi.single j h) = f (x i) * (f (x j + h) * av ψ f i (x + Pi.single j h)) -/ ring
        simp_rw [e]
        --> ⊢ ∫ (h : Space), f (x i) * (f (x j + h) * av ψ f i (x + Pi.single j h)) = 0
        rw [integral_const_mul, b_zero hψ hf i j hij hanti, mul_zero]
      simp_rw [this]; /-> ⊢ ∫ (x : Fin N → Space), 0 * (ψ x * f (x j)) = 0 -/ simp
end

section
open MeasureTheory Real Set

lemma half {N : ℕ} {ψ : (Fin N → Space) → ℝ} (hψ : St ψ) {f : Space → ℝ} (hf : Bump f) (i : Fin N) :
    ∫ x, f (x i) * av ψ f i x * av ψ f i x = (∫ y, f y) * Phi ψ f i := by
  obtain ⟨Cf, rf, hrf0, hCf0, hCf, hrf, -⟩ := hf.cls.nonneg_radius
  --> Cf rf : ℝ;  hrf0 : 0 ≤ rf;  hCf0 : 0 ≤ Cf;  hCf : ∀ (x : Space), |f x| ≤ Cf
  --> hrf : ∀ (x : Space), rf < ‖x‖ → f x = 0
  obtain ⟨Cp, hCp⟩ := hψ.bdd
  --> Cp : ℝ;  hCp : ∀ (x : Fin N → Space), |ψ x| ≤ Cp
  have h := adj i (fun x => f (x i) * av ψ f i x) (fun x => ψ x * f (x i))
    ((hf.cont.comp (continuous_apply i)).stronglyMeasurable.mul (av_meas hψ hf i))
    (Cf * (Cp * ∫ y, f y)) rf (fun x => by
      --> x : Fin N → Space  ⊢ |f (x i) * av ψ f i x| ≤ Cf * (Cp * ∫ (y : Space), f y)
      rw [abs_mul]
      --> ⊢ |f (x i)| * |av ψ f i x| ≤ Cf * (Cp * ∫ (y : Space), f y)
      exact mul_le_mul (hCf _) (av_bdd hf i Cp hCp x) (abs_nonneg _) hCf0)
    hrf0 (fun x hx => by simp only [hrf _ hx, zero_mul]) (fpsi_cls hψ hf i)
  --> h : ∫ (x : Fin N → Space), f (x i) * av ψ f i x * ∫ (h : Space), ψ (x + Pi.single i h) * f ((x + Pi.single i h) i) = ∫ (x : Fin N → Space), (∫ (h : Space), f ((x + Pi.single i h) i) * av ψ f i (x + Pi.single i h)) * (ψ x * f (x i))
  simp_rw [av_eq] at h
  --> h : ∫ (x : Fin N → Space), f (x i) * av ψ f i x * av ψ f i x = …
  rw [h]
  --> ⊢ ∫ (x : Fin N → Space), (∫ (h : Space), f ((x + Pi.single i h) i) * av ψ f i (x + Pi.single i h)) * (ψ x * f (x i)) = (∫ (y : Space), f y) * Phi ψ f i
  unfold Phi
  --> ⊢ … = (∫ (y : Space), f y) * ∫ (x : Fin N → Space), f (x i) * ψ x * av ψ f i x
  rw [← integral_const_mul]
  --> ⊢ … = ∫ (a : Fin N → Space), (∫ (y : Space), f y) * (f (a i) * ψ a * av ψ f i a)
  congr 1; ext x
  --> x : Fin N → Space  ⊢ … = (∫ (y : Space), f y) * (f (x i) * ψ x * av ψ f i x)
  have : ∫ h, f ((x + Pi.single i h : Fin N → Space) i) * av ψ f i (x + Pi.single i h)
      = (∫ y, f y) * av ψ f i x := by
    simp_rw [av_inv]
    --> ⊢ ∫ (h : Space), f ((x + Pi.single i h) i) * av ψ f i x = (∫ (y : Space), f y) * av ψ f i x
    rw [integral_mul_const]
    --> ⊢ (∫ (a : Space), f ((x + Pi.single i a) i)) * av ψ f i x = (∫ (y : Space), f y) * av ψ f i x
    congr 1
    --> ⊢ ∫ (a : Space), f ((x + Pi.single i a) i) = ∫ (y : Space), f y
    rw [← integral_add_left_eq_self (μ := (volume : Measure Space)) f (x i)]
    --> ⊢ ∫ (a : Space), f ((x + Pi.single i a) i) = ∫ (x_1 : Space), f (x i + x_1)
    congr 1; ext h; /-> h : Space  ⊢ f ((x + Pi.single i h) i) = f (x i + h) -/ simp
  rw [this]; /-> ⊢ (∫ (y : Space), f y) * av ψ f i x * (ψ x * f (x i)) = (∫ (y : Space), f y) * (f (x i) * ψ x * av ψ f i x) -/ ring

lemma P2 {N : ℕ} {ψ : (Fin N → Space) → ℝ} (hψ : St ψ) {f : Space → ℝ} (hf : Bump f) (hf1 : ∫ y, f y = 1) (i : Fin N) :
    Phi ψ f i ≤ ∫ x, ψ x ^ 2 * f (x i) := by
  obtain ⟨Cp, hCp⟩ := hψ.bdd
  --> Cp : ℝ;  hCp : ∀ (x : Fin N → Space), |ψ x| ≤ Cp
  obtain ⟨Cf, hCf⟩ := hf.cont.bounded_above_of_compact_support hf.supp
  --> Cf : ℝ;  hCf : ∀ (x : Space), ‖f x‖ ≤ Cf
  have hh := half hψ hf i
  --> hh : ∫ (x : Fin N → Space), f (x i) * av ψ f i x * av ψ f i x = (∫ (y : Space), f y) * Phi ψ f i
  rw [hf1, one_mul] at hh
  --> hh : ∫ (x : Fin N → Space), f (x i) * av ψ f i x * av ψ f i x = Phi ψ f i
  have c0 := theta_cls hψ hf i
  --> c0 : Cls fun x => f (x i) * av ψ f i x
  have i1 : Integrable (fun x => f (x i) * ψ x * av ψ f i x) := by
    refine ((c0.mul hψ.cont.stronglyMeasurable Cp hCp).integrable volume).congr (Filter.Eventually.of_forall fun x => ?_)
    --> x : Fin N → Space
    --> ⊢ (fun x => f (x i) * av ψ f i x * ψ x) x = (fun x => f (x i) * ψ x * av ψ f i x) x
    simp only; /-> ⊢ f (x i) * av ψ f i x * ψ x = f (x i) * ψ x * av ψ f i x -/ ring
  have i2 : Integrable (fun x => f (x i) * av ψ f i x * av ψ f i x) :=
    (c0.mul (av_meas hψ hf i) _ (av_bdd hf i Cp hCp)).integrable volume
  have i3 : Integrable (fun x => ψ x ^ 2 * f (x i)) := by
    refine (((fpsi_cls hψ hf i).mul hψ.cont.stronglyMeasurable Cp hCp).integrable volume).congr
      (Filter.Eventually.of_forall fun x => ?_)
    --> x : Fin N → Space  ⊢ (fun x => ψ x * f (x i) * ψ x) x = (fun x => ψ x ^ 2 * f (x i)) x
    simp only; /-> ⊢ ψ x * f (x i) * ψ x = ψ x ^ 2 * f (x i) -/ ring
  have h1 : Phi ψ f i ≤ ∫ x, (1/2 * (ψ x ^ 2 * f (x i)) + 1/2 * (f (x i) * av ψ f i x * av ψ f i x)) := by
    refine integral_mono i1 ((i3.const_mul _).add (i2.const_mul _)) fun x => ?_
    --> x : Fin N → Space
    --> ⊢ f (x i) * ψ x * av ψ f i x ≤ 1 / 2 * (ψ x ^ 2 * f (x i)) + 1 / 2 * (f (x i) * av ψ f i x * av ψ f i x)
    have := hf.nonneg (x i)
    --> this : 0 ≤ f (x i)
    nlinarith [mul_nonneg this (sq_nonneg (ψ x - av ψ f i x))]
  rw [integral_add (i3.const_mul _) (i2.const_mul _), integral_const_mul, integral_const_mul, hh] at h1
  --> h1 : Phi ψ f i ≤ (1 / 2 * ∫ (a : Fin N → Space), ψ a ^ 2 * f (a i)) + 1 / 2 * Phi ψ f i
  linarith

lemma pauli {N : ℕ} {ψ : (Fin N → Space) → ℝ} (hψ : St ψ) {f : Space → ℝ} (hf : Bump f) (hκ : 0 < ∫ y, f y * f y)
    (C : Finset (Fin N)) (hanti : ∀ i ∈ C, ∀ j ∈ C, i ≠ j → ∀ x, ψ (x ∘ Equiv.swap i j) = -ψ x) :
    ∑ i ∈ C, Phi ψ f i ≤ ∫ y, f y * f y := by
  obtain ⟨Cp, hCp⟩ := hψ.bdd
  --> Cp : ℝ;  hCp : ∀ (x : Fin N → Space), |ψ x| ≤ Cp
  set κ := ∫ y, f y * f y with hκd
  --> ⊢ ∑ i ∈ C, Phi ψ f i ≤ κ
  set θ : Fin N → (Fin N → Space) → ℝ := fun i x => f (x i) * av ψ f i x with hθ
  set ν := ∑ i ∈ C, Phi ψ f i with hν
  --> ⊢ ν ≤ κ
  have cθ : ∀ i, Cls (θ i) := fun i => theta_cls hψ hf i
  have iψθ : ∀ i, Integrable (fun x => ψ x * θ i x) := fun i => by
    --> i : Fin N  ⊢ Integrable (fun x => ψ x * θ i x) volume
    refine (((cθ i).mul hψ.cont.stronglyMeasurable Cp hCp).integrable volume).congr (Filter.Eventually.of_forall fun x => ?_)
    --> x : Fin N → Space  ⊢ (fun x => θ i x * ψ x) x = (fun x => ψ x * θ i x) x
    simp only; /-> ⊢ θ i x * ψ x = ψ x * θ i x -/ ring
  have iθθ : ∀ i j, Integrable (fun x => θ i x * θ j x) := fun i j => by
    --> i j : Fin N  ⊢ Integrable (fun x => θ i x * θ j x) volume
    obtain ⟨Cj, rj, hCj, -, hmj⟩ := cθ j
    --> Cj rj : ℝ;  hCj : ∀ (x : Fin N → Space), |θ j x| ≤ Cj;  hmj : StronglyMeasurable (θ j)
    exact ((cθ i).mul hmj Cj hCj).integrable volume
  have e1 : ∫ x, ψ x * ∑ i ∈ C, θ i x = ν := by
    simp_rw [Finset.mul_sum]
    --> ⊢ ∫ (x : Fin N → Space), ∑ i ∈ C, ψ x * θ i x = ν
    rw [integral_finsetSum _ fun i _ => iψθ i]
    --> ⊢ ∑ i ∈ C, ∫ (a : Fin N → Space), ψ a * θ i a ∂volume = ν
    refine Finset.sum_congr rfl fun i _ => ?_
    --> i : Fin N;  x✝ : i ∈ C  ⊢ ∫ (a : Fin N → Space), ψ a * θ i a ∂volume = Phi ψ f i
    unfold Phi; congr 1; ext x; simp only [hθ]; /-> x : Fin N → Space  ⊢ ψ x * (f (x i) * av ψ f i x) = f (x i) * ψ x * av ψ f i x -/ ring
  have e2 : ∫ x, (∑ i ∈ C, θ i x) * (∑ i ∈ C, θ i x) = κ * ν := by
    simp_rw [Finset.sum_mul_sum]
    --> ⊢ ∫ (x : Fin N → Space), ∑ i ∈ C, ∑ j ∈ C, θ i x * θ j x = κ * ν
    rw [integral_finsetSum _ fun i _ => integrable_finsetSum _ fun j _ => iθθ i j, hν, Finset.mul_sum]
    --> ⊢ ∑ i ∈ C, ∫ (a : Fin N → Space), ∑ i_1 ∈ C, θ i a * θ i_1 a ∂volume = ∑ i ∈ C, κ * Phi ψ f i
    refine Finset.sum_congr rfl fun i hi => ?_
    --> i : Fin N;  hi : i ∈ C  ⊢ ∫ (a : Fin N → Space), ∑ i_1 ∈ C, θ i a * θ i_1 a ∂volume = κ * Phi ψ f i
    rw [integral_finsetSum _ fun j _ => iθθ i j, Finset.sum_eq_single i]
    --> ⊢ ∫ (a : Fin N → Space), θ i a * θ i a ∂volume = κ * Phi ψ f i
    · exact diag hψ hf i
    --> ⊢ ∀ b ∈ C, b ≠ i → ∫ (a : Fin N → Space), θ i a * θ b a ∂volume = 0
    · intro j hj hji
      --> j : Fin N;  hj : j ∈ C;  hji : j ≠ i  ⊢ ∫ (a : Fin N → Space), θ i a * θ j a ∂volume = 0
      exact offdiag hψ hf i j (Ne.symm hji) (hanti i hi j hj (Ne.symm hji))
    --> ⊢ i ∉ C → ∫ (a : Fin N → Space), θ i a * θ i a ∂volume = 0
    · intro h; /-> h : i ∉ C -/ exact absurd hi h
  have iψΘ : Integrable (fun x => ψ x * ∑ i ∈ C, θ i x) := by
    simp_rw [Finset.mul_sum]; /-> ⊢ Integrable (fun x => ∑ i ∈ C, ψ x * θ i x) volume -/ exact integrable_finsetSum _ fun i _ => iψθ i
  have iΘΘ : Integrable (fun x => (∑ i ∈ C, θ i x) * (∑ i ∈ C, θ i x)) := by
    simp_rw [Finset.sum_mul_sum]; /-> ⊢ Integrable (fun x => ∑ i ∈ C, ∑ j ∈ C, θ i x * θ j x) volume -/ exact integrable_finsetSum _ fun i _ => integrable_finsetSum _ fun j _ => iθθ i j
  have h0 : 0 ≤ ∫ x, (κ^2 * ψ x ^ 2 - 2*κ * (ψ x * ∑ i ∈ C, θ i x) + (∑ i ∈ C, θ i x) * (∑ i ∈ C, θ i x)) :=
    integral_nonneg fun x => by
      --> x : Fin N → Space
      --> ⊢ 0 x ≤ κ ^ 2 * ψ x ^ 2 - 2 * κ * (ψ x * ∑ i ∈ C, θ i x) + (∑ i ∈ C, θ i x) * ∑ i ∈ C, θ i x
      simp only [Pi.zero_apply]
      --> ⊢ 0 ≤ κ ^ 2 * ψ x ^ 2 - 2 * κ * (ψ x * ∑ i ∈ C, θ i x) + (∑ i ∈ C, θ i x) * ∑ i ∈ C, θ i x
      nlinarith [sq_nonneg (κ * ψ x - ∑ i ∈ C, θ i x)]
  have l := int_lin3 volume _ _ _ (hψ.int2.const_mul (κ^2)) (iψΘ.const_mul (2*κ)) iΘΘ
  --> l : ∫ (s : Fin N → Space), κ ^ 2 * ψ s ^ 2 - 2 * κ * (ψ s * ∑ i ∈ C, θ i s) + (∑ i ∈ C, θ i s) * ∑ i ∈ C, θ i s = ((∫ (s : Fin N → Space), κ ^ 2 * ψ s ^ 2) - ∫ (s : Fin N → Space), 2 * κ * (ψ s * ∑ i ∈ C, θ i s)) + ∫ (s : Fin N → Space), (∑ i ∈ C, θ i s) * ∑ i ∈ C, θ i s
  beta_reduce at l
  rw [l, integral_const_mul, integral_const_mul, hψ.norm, e1, e2] at h0
  --> h0 : 0 ≤ κ ^ 2 * 1 - 2 * κ * ν + κ * ν
  nlinarith
end

section
open MeasureTheory Real Set

lemma Cls.section {X Y : Type*} [NormedAddCommGroup X] [MeasurableSpace X] [NormedAddCommGroup Y] [MeasurableSpace Y]
    {F : X × Y → ℝ} (h : Cls F) (x : X) : Cls (fun y => F (x, y)) := by
  obtain ⟨C, r, hC, hr, hm⟩ := h
  --> C r : ℝ;  hC : ∀ (x : X × Y), |F x| ≤ C;  hr : ∀ (x : X × Y), r < ‖x‖ → F x = 0
  --> hm : StronglyMeasurable F
  refine ⟨C, r, fun y => hC _, fun y hy => hr _ ?_, hm.comp_measurable measurable_prodMk_left⟩
  --> y : Y;  hy : r < ‖y‖  ⊢ r < ‖(x, y)‖
  rw [Prod.norm_def]; /-> ⊢ r < max ‖(x, y).1‖ ‖(x, y).2‖ -/ exact lt_max_of_lt_right hy

noncomputable def fz (R : ℝ) (z : Space) (y : Space) : ℝ := g3 R (y - z)

lemma fz_bump (R : ℝ) (hR : 0 < R) (z : Space) : Bump (fz R z) :=
  ⟨(g3_cont R).comp (continuous_id.sub continuous_const),
   by
    --> ⊢ HasCompactSupport (fz R z)
    have := (g3_supp R hR).comp_homeomorph (Homeomorph.subRight z)
    --> this : HasCompactSupport (g3 R ∘ ⇑(Homeomorph.subRight z))
    exact this,
   fun y => g3_nonneg R hR _⟩
lemma fz_m0 (R : ℝ) (hR : 0 < R) (z : Space) : ∫ y, fz R z y = 1 := by
  unfold fz; /-> ⊢ ∫ (y : Space), g3 R (y - z) = 1 -/ rw [integral_sub_right_eq_self (g3 R) z, g3_m0 R hR]
lemma fz_sq (R : ℝ) (hR : 0 < R) (z : Space) : ∫ y, fz R z y * fz R z y = (2/(3*R))^3 := by
  unfold fz; /-> ⊢ ∫ (y : Space), g3 R (y - z) * g3 R (y - z) = (2 / (3 * R)) ^ 3 -/ rw [integral_sub_right_eq_self (fun y => g3 R y * g3 R y) z, g3_sq R hR]

lemma Phi_z {N : ℕ} {ψ : (Fin N → Space) → ℝ} (hψ : St ψ) (i : Fin N) (R : ℝ) (hR : 0 < R) :
    Integrable (fun z => Phi ψ (fz R z) i) ∧ ∫ z, Phi ψ (fz R z) i = ∫ h, PP R h * Cor ψ i h := by
  obtain ⟨Cp, rp, hrp0, hCp0, hCp, hrp, -⟩ := hψ.cls.nonneg_radius
  --> Cp rp : ℝ;  hrp0 : 0 ≤ rp;  hCp0 : 0 ≤ Cp;  hCp : ∀ (x : Fin N → Space), |ψ x| ≤ Cp
  --> hrp : ∀ (x : Fin N → Space), rp < ‖x‖ → ψ x = 0
  obtain ⟨Cg, hCg⟩ := (g3_cont R).bounded_above_of_compact_support (g3_supp R hR)
  --> Cg : ℝ;  hCg : ∀ (x : Space), ‖g3 R x‖ ≤ Cg
  have hCg0 : 0 ≤ Cg := (abs_nonneg _).trans (hCg 0)
  set M : Space → (Space × (Fin N → Space)) → ℝ := fun z p =>
    g3 R (p.2 i - z) * g3 R (p.2 i + p.1 - z) * (ψ p.2 * ψ (p.2 + Pi.single i p.1)) with hM
  have hMc : Continuous (Function.uncurry M) := by
    simp only [hM, Function.uncurry_def]
    --> ⊢ Continuous fun p => g3 R (p.2.2 i - p.1) * g3 R (p.2.2 i + p.2.1 - p.1) * (ψ p.2.2 * ψ (p.2.2 + Pi.single i p.2.1))
    have c1 : Continuous (fun q : Space × (Space × (Fin N → Space)) => q.2.2 i) :=
      (continuous_apply i).comp (continuous_snd.comp continuous_snd)
    have c2 : Continuous (fun q : Space × (Space × (Fin N → Space)) => q.2.1) := continuous_fst.comp continuous_snd
    refine (((g3_cont R).comp (c1.sub continuous_fst)).mul ((g3_cont R).comp ((c1.add c2).sub continuous_fst))).mul
      ((hψ.cont.comp (continuous_snd.comp continuous_snd)).mul
        (hψ.cont.comp ((continuous_snd.comp continuous_snd).add ((sg_cont i).comp c2))))
  have cM : Cls (Function.uncurry M) := by
    refine ⟨Cg * Cg * (Cp * Cp), rp + 4*R, fun q => ?_, fun q hq => ?_, hMc.stronglyMeasurable⟩
    --> q : Space × Space × (Fin N → Space)  ⊢ |Function.uncurry M q| ≤ Cg * Cg * (Cp * Cp)
    · simp only [hM, Function.uncurry_def, abs_mul]
      --> ⊢ |g3 R (q.2.2 i - q.1)| * |g3 R (q.2.2 i + q.2.1 - q.1)| * (|ψ q.2.2| * |ψ (q.2.2 + Pi.single i q.2.1)|) ≤ Cg * Cg * (Cp * Cp)
      exact mul_le_mul (mul_le_mul (hCg _) (hCg _) (abs_nonneg _) hCg0) (mul_le_mul (hCp _) (hCp _) (abs_nonneg _) hCp0)
        (by positivity) (by positivity)
    --> q : Space × Space × (Fin N → Space);  hq : rp + 4 * R < ‖q‖  ⊢ Function.uncurry M q = 0
    · simp only [hM, Function.uncurry_def]
      --> ⊢ g3 R (q.2.2 i - q.1) * g3 R (q.2.2 i + q.2.1 - q.1) * (ψ q.2.2 * ψ (q.2.2 + Pi.single i q.2.1)) = 0
      by_contra hne
      --> hne : ¬g3 R (q.2.2 i - q.1) * g3 R (q.2.2 i + q.2.1 - q.1) * (ψ q.2.2 * ψ (q.2.2 + Pi.single i q.2.1)) = 0
      --> ⊢ False
      have h1 : ‖q.2.2‖ ≤ rp := by
        by_contra hc; push Not at hc; /-> hc : rp < ‖q.2.2‖  ⊢ False -/ exact hne (by rw [hrp _ hc]; /-> ⊢ g3 R (q.2.2 i - q.1) * g3 R (q.2.2 i + q.2.1 - q.1) * (0 * ψ (q.2.2 + Pi.single i q.2.1)) = 0 -/ ring)
      have h2 : ‖q.2.2 i - q.1‖ ≤ 2*R := by
        by_contra hc; push Not at hc; /-> hc : 2 * R < ‖q.2.2 i - q.1‖  ⊢ False -/ exact hne (by rw [g3_far R hR _ hc]; /-> ⊢ 0 * g3 R (q.2.2 i + q.2.1 - q.1) * (ψ q.2.2 * ψ (q.2.2 + Pi.single i q.2.1)) = 0 -/ ring)
      have h3 : ‖q.2.2 i + q.2.1 - q.1‖ ≤ 2*R := by
        by_contra hc; push Not at hc; /-> hc : 2 * R < ‖q.2.2 i + q.2.1 - q.1‖  ⊢ False -/ exact hne (by rw [g3_far R hR _ hc]; /-> ⊢ g3 R (q.2.2 i - q.1) * 0 * (ψ q.2.2 * ψ (q.2.2 + Pi.single i q.2.1)) = 0 -/ ring)
      have h4 : ‖q.1‖ ≤ rp + 2*R := by
        have e : q.1 = q.2.2 i - (q.2.2 i - q.1) := by abel
        rw [e]; /-> ⊢ ‖q.2.2 i - (q.2.2 i - q.1)‖ ≤ rp + 2 * R -/ exact (norm_sub_le _ _).trans (by linarith [norm_le_pi_norm q.2.2 i])
      have h5 : ‖q.2.1‖ ≤ 4*R := by
        have e : q.2.1 = (q.2.2 i + q.2.1 - q.1) - (q.2.2 i - q.1) := by abel
        rw [e]; /-> ⊢ ‖q.2.2 i + q.2.1 - q.1 - (q.2.2 i - q.1)‖ ≤ 4 * R -/ exact (norm_sub_le _ _).trans (by linarith)
      have : ‖q‖ ≤ rp + 4*R := by
        rw [Prod.norm_def, Prod.norm_def]
        --> ⊢ max ‖q.1‖ (max ‖q.2.1‖ ‖q.2.2‖) ≤ rp + 4 * R
        exact max_le (by linarith) (max_le (by linarith) (by linarith))
      linarith
  have hI : Integrable (Function.uncurry M) (volume.prod (volume.prod volume)) := cM.integrable _
  have hIz : ∀ z, Integrable (fun p => M z p) (volume.prod volume) := fun z => (cM.section z).integrable _
  have e1 : ∀ z, ∫ p, M z p ∂(volume.prod volume) = Phi ψ (fz R z) i := by
    intro z
    --> z : Space
    rw [integral_prod_symm _ (hIz z)]
    --> ⊢ ∫ (y : Fin N → Space) (x : Space), M z (x, y) = Phi ψ (fz R z) i
    unfold Phi av fz
    --> ⊢ … = ∫ (x : Fin N → Space), g3 R (x i - z) * ψ x * ∫ (h : Space), g3 R (x i + h - z) * ψ (x + Pi.single i h)
    congr 1; ext x
    --> x : Fin N → Space  ⊢ ∫ (x_1 : Space), M z (x_1, x) = …
    rw [← integral_const_mul]
    --> ⊢ ∫ (x_1 : Space), M z (x_1, x) = ∫ (a : Space), g3 R (x i - z) * ψ x * (g3 R (x i + a - z) * ψ (x + Pi.single i a))
    congr 1; ext h
    --> h : Space  ⊢ M z (h, x) = g3 R (x i - z) * ψ x * (g3 R (x i + h - z) * ψ (x + Pi.single i h))
    simp only [hM]; /-> ⊢ g3 R (x i - z) * g3 R (x i + h - z) * (ψ x * ψ (x + Pi.single i h)) = … -/ ring
  have e2 : ∀ p : Space × (Fin N → Space), ∫ z, M z p = PP R p.1 * ψ p.2 * ψ (p.2 + Pi.single i p.1) := by
    intro p
    --> p : Space × (Fin N → Space)
    simp only [hM]
    --> ⊢ ∫ (z : Space), g3 R (p.2 i - z) * g3 R (p.2 i + p.1 - z) * (ψ p.2 * ψ (p.2 + Pi.single i p.1)) = …
    rw [integral_mul_const]
    --> ⊢ (∫ (a : Space), g3 R (p.2 i - a) * g3 R (p.2 i + p.1 - a)) * (ψ p.2 * ψ (p.2 + Pi.single i p.1)) = …
    have : ∫ z, g3 R (p.2 i - z) * g3 R (p.2 i + p.1 - z) = PP R p.1 := by
      unfold PP
      --> ⊢ ∫ (z : Space), g3 R (p.2 i - z) * g3 R (p.2 i + p.1 - z) = ∫ (w : Space), g3 R w * g3 R (w + p.1)
      rw [← integral_sub_left_eq_self (fun w => g3 R w * g3 R (w + p.1)) volume (p.2 i)]
      --> ⊢ … = ∫ (x : Space), g3 R (p.2 i - x) * g3 R (p.2 i - x + p.1)
      congr 1; ext z; congr 2; /-> z : Space  ⊢ p.2 i + p.1 - z = p.2 i - z + p.1 -/ abel
    rw [this]; /-> ⊢ PP R p.1 * (ψ p.2 * ψ (p.2 + Pi.single i p.1)) = PP R p.1 * ψ p.2 * ψ (p.2 + Pi.single i p.1) -/ ring
  constructor
  --> ⊢ Integrable (fun z => Phi ψ (fz R z) i) volume
  · exact (hI.integral_prod_left).congr (Filter.Eventually.of_forall fun z => e1 z)
  --> ⊢ ∫ (z : Space), Phi ψ (fz R z) i = ∫ (h : Space), PP R h * Cor ψ i h
  · simp_rw [← e1]
    --> ⊢ ∫ (z : Space), ∫ (p : Space × (Fin N → Space)), M z p ∂volume.prod volume = ∫ (h : Space), PP R h * Cor ψ i h
    rw [integral_integral_swap hI]
    --> ⊢ ∫ (y : Space × (Fin N → Space)), ∫ (x : Space), M x y ∂volume.prod volume = ∫ (h : Space), PP R h * Cor ψ i h
    simp_rw [e2]
    --> ⊢ ∫ (y : Space × (Fin N → Space)), PP R y.1 * ψ y.2 * ψ (y.2 + Pi.single i y.1) ∂volume.prod volume = ∫ (h : Space), PP R h * Cor ψ i h
    rw [integral_prod _ (PPCor_int hψ i R hR)]
    --> ⊢ ∫ (x : Space) (y : Fin N → Space), PP R (x, y).1 * ψ (x, y).2 * ψ ((x, y).2 + Pi.single i (x, y).1) = ∫ (h : Space), PP R h * Cor ψ i h
    congr 1; ext h
    --> h : Space
    --> ⊢ ∫ (y : Fin N → Space), PP R (h, y).1 * ψ (h, y).2 * ψ ((h, y).2 + Pi.single i (h, y).1) = PP R h * Cor ψ i h
    unfold Cor
    --> ⊢ … = PP R h * ∫ (x : Fin N → Space), ψ x * ψ (x + Pi.single i h)
    rw [← integral_const_mul]; congr 1; ext x; /-> x : Fin N → Space  ⊢ PP R (h, x).1 * ψ (h, x).2 * ψ ((h, x).2 + Pi.single i (h, x).1) = PP R h * (ψ x * ψ (x + Pi.single i h)) -/ ring
end

section
open MeasureTheory Real Set

noncomputable def IndB (lo hi : ℝ) (y : Space) : ℝ := tens (fun _ => ind lo hi) y

lemma IndB_one {lo hi : ℝ} {y : Space} (h : ∀ a, y a / 6.448 ∈ Icc lo hi) : IndB lo hi y = 1 := by
  unfold IndB tens
  --> ⊢ ∏ a, (fun x => ind lo hi) a (y.ofLp a / 6.448) = 1
  exact Finset.prod_eq_one fun a _ => ind_mem (h a)
lemma IndB_zero {lo hi : ℝ} {y : Space} (a : Fin 3) (h : y a / 6.448 ∉ Icc lo hi) : IndB lo hi y = 0 := by
  unfold IndB tens
  --> ⊢ ∏ a, (fun x => ind lo hi) a (y.ofLp a / 6.448) = 0
  exact Finset.prod_eq_zero (Finset.mem_univ a) (ind_not h)
lemma IndB_cases (lo hi : ℝ) (y : Space) :
    ((∀ a, y a / 6.448 ∈ Icc lo hi) ∧ IndB lo hi y = 1) ∨ ((∃ a, y a / 6.448 ∉ Icc lo hi) ∧ IndB lo hi y = 0) := by
  by_cases h : ∀ a, y a / 6.448 ∈ Icc lo hi
  --> h : ∀ (a : Fin 3), y.ofLp a / 6.448 ∈ Icc lo hi
  · exact Or.inl ⟨h, IndB_one h⟩
  --> h : ¬∀ (a : Fin 3), y.ofLp a / 6.448 ∈ Icc lo hi
  · push Not at h
    --> h : ∃ a, y.ofLp a / 6.448 ∉ Icc lo hi
    obtain ⟨a, ha⟩ := h
    --> a : Fin 3;  ha : y.ofLp a / 6.448 ∉ Icc lo hi
    exact Or.inr ⟨⟨a, ha⟩, IndB_zero a ha⟩
lemma IndB_meas (lo hi : ℝ) : Measurable (IndB lo hi) := by
  unfold IndB tens
  --> ⊢ Measurable fun y => ∏ a, (fun x => ind lo hi) a (y.ofLp a / 6.448)
  refine Finset.measurable_prod _ fun a _ => ?_
  --> a : Fin 3;  x✝ : a ∈ Finset.univ  ⊢ Measurable fun y => (fun x => ind lo hi) a (y.ofLp a / 6.448)
  have h1 : Measurable (ind lo hi) := by
    unfold ind; /-> ⊢ Measurable fun t => (Icc lo hi).indicator (fun x => 1) t -/ exact measurable_const.indicator measurableSet_Icc
  have h2 : Continuous (fun y : Space => y a / 6.448) := by fun_prop
  exact h1.comp h2.measurable
lemma IndB_int (lo hi : ℝ) (h : lo ≤ hi) : Integrable (IndB lo hi) ∧ ∫ y, IndB lo hi y = 6.448^3 * (hi - lo)^3 := by
  refine ⟨tens_integrable _ fun _ => ind_integrable _ _, ?_⟩
  --> ⊢ ∫ (y : Space), IndB lo hi y = 6.448 ^ 3 * (hi - lo) ^ 3
  unfold IndB
  --> ⊢ ∫ (y : Space), tens (fun x => ind lo hi) y = 6.448 ^ 3 * (hi - lo) ^ 3
  rw [tens_int]; /-> ⊢ 6.448 ^ 3 * ∏ a, ∫ (t : ℝ), ind lo hi t = 6.448 ^ 3 * (hi - lo) ^ 3 -/ simp [ind_int _ _ h]

lemma K2 {N : ℕ} {ψ : (Fin N → Space) → ℝ} (up : ℕ) (hst : IsState N up ψ) (R : ℝ) (hR : 0 < R) (lo hi : ℝ) (hlh : lo ≤ hi) :
    ∑ i, ∫ z, Phi ψ (fz R z) i ≤ 2 * (2/(3*R))^3 * (6.448^3 * ((hi + R/6.448) - (lo - R/6.448))^3)
      + ∫ x, ψ x ^ 2 * ∑ i, (1 - IndB lo hi (x i)) := by
  have hψ : St ψ := ⟨hst.1, hst.2.1, hst.2.2.2⟩
  have hanti := hst.2.2.1
  --> hanti : ∀ (i j : Fin N), i ≠ j → (↑i < up ↔ ↑j < up) → ∀ (x : Fin N → Space), ψ (x ∘ ⇑(Equiv.swap i j)) = -ψ x
  set κ := (2/(3*R))^3 with hκ
  --> ⊢ … ≤ 2 * κ * … + …
  have hκ0 : 0 < κ := by positivity
  set lo' := lo - R/6.448
  --> ⊢ … ≤ 2 * κ * (6.448 ^ 3 * (hi + R / 6.448 - lo') ^ 3) + …
  set hi' := hi + R/6.448
  --> ⊢ … ≤ 2 * κ * (6.448 ^ 3 * (hi' - lo') ^ 3) + …
  have hRL : 0 < R/6.448 := by positivity
  -- weights
  set w : Fin N → (Fin N → Space) → ℝ := fun i x => ψ x ^ 2 * (1 - IndB lo hi (x i)) with hw
  have hInd01 : ∀ y, 0 ≤ 1 - IndB lo hi y ∧ 1 - IndB lo hi y ≤ 1 := by
    intro y
    --> y : Space
    rcases IndB_cases lo hi y with ⟨-, h⟩ | ⟨-, h⟩ <;> rw [h] <;> norm_num
  have hwi : ∀ i, Integrable (w i) := by
    intro i
    --> i : Fin N
    refine hψ.int2.mul_bdd (c := 1) ?_ (Filter.Eventually.of_forall fun x => ?_)
    --> ⊢ AEStronglyMeasurable (fun x => 1 - IndB lo hi (x i)) volume
    · exact (measurable_const.sub ((IndB_meas lo hi).comp (measurable_pi_apply i))).aestronglyMeasurable
    --> x : Fin N → Space  ⊢ ‖1 - IndB lo hi (x i)‖ ≤ 1
    · rw [Real.norm_eq_abs, abs_of_nonneg (hInd01 _).1]; /-> ⊢ 1 - IndB lo hi (x i) ≤ 1 -/ exact (hInd01 _).2
  have hw0 : ∀ i x, 0 ≤ w i x := fun i x => mul_nonneg (by positivity) (hInd01 _).1
  -- Fubini for the outside term
  have hFub : ∀ i, Integrable (fun z => ∫ x, w i x * fz R z (x i)) ∧ ∫ z, ∫ x, w i x * fz R z (x i) = ∫ x, w i x := by
    intro i
    --> i : Fin N
    set F : (Fin N → Space) → Space → ℝ := fun x z => w i x * fz R z (x i) with hF
    have hgm : Measurable (fun p : (Fin N → Space) × Space => fz R p.2 (p.1 i)) := by
      have : Continuous (fun p : (Fin N → Space) × Space => fz R p.2 (p.1 i)) :=
        (g3_cont R).comp (((continuous_apply i).comp continuous_fst).sub continuous_snd)
      exact this.measurable
    have hwm : Measurable (w i) :=
      (hψ.cont.measurable.pow_const 2).mul (measurable_const.sub ((IndB_meas lo hi).comp (measurable_pi_apply i)))
    have hFm : Measurable (Function.uncurry F) := (hwm.comp measurable_fst).mul hgm
    have hsec : ∀ x, Integrable (fun z => F x z) ∧ ∫ z, F x z = w i x := by
      intro x
      --> x : Fin N → Space
      have h1 : Integrable (fun z => g3 R (x i - z)) := ((g3_mul_int R hR (fun _ => 1) continuous_const).comp_sub_left (x i)).congr
        (Filter.Eventually.of_forall fun z => by simp)
      refine ⟨h1.const_mul _, ?_⟩
      --> ⊢ ∫ (z : Space), F x z = w i x
      simp only [hF, fz]
      --> ⊢ ∫ (z : Space), w i x * g3 R (x i - z) = w i x
      rw [integral_const_mul, integral_sub_left_eq_self (g3 R) volume (x i), g3_m0 R hR, mul_one]
    have hI : Integrable (Function.uncurry F) (volume.prod volume) := by
      rw [integrable_prod_iff hFm.aestronglyMeasurable]
      --> ⊢ (∀ᵐ (x : Fin N → Space), Integrable (fun y => Function.uncurry F (x, y)) volume) ∧ Integrable (fun x => ∫ (y : Space), ‖Function.uncurry F (x, y)‖ ∂volume) volume
      refine ⟨Filter.Eventually.of_forall fun x => (hsec x).1, ?_⟩
      --> ⊢ Integrable (fun x => ∫ (y : Space), ‖Function.uncurry F (x, y)‖ ∂volume) volume
      refine (hwi i).congr (Filter.Eventually.of_forall fun x => ?_)
      --> x : Fin N → Space  ⊢ w i x = (fun x => ∫ (y : Space), ‖Function.uncurry F (x, y)‖ ∂volume) x
      simp only [Function.uncurry_apply_pair]
      --> ⊢ w i x = ∫ (y : Space), ‖F x y‖ ∂volume
      rw [← (hsec x).2]
      --> ⊢ ∫ (z : Space), F x z = ∫ (y : Space), ‖F x y‖ ∂volume
      refine integral_congr_ae (Filter.Eventually.of_forall fun z => ?_)
      --> z : Space  ⊢ F x z = (fun y => ‖F x y‖) z
      have hnn : 0 ≤ F x z := mul_nonneg (hw0 i x) (g3_nonneg R hR _)
      simp only
      --> ⊢ F x z = ‖F x z‖
      rw [Real.norm_eq_abs, abs_of_nonneg hnn]
    refine ⟨hI.integral_prod_right, ?_⟩
    --> ⊢ ∫ (z : Space) (x : Fin N → Space), w i x * fz R z (x i) = ∫ (x : Fin N → Space), w i x
    rw [← integral_integral_swap hI]
    --> ⊢ ∫ (x : Fin N → Space) (y : Space), F x y = ∫ (x : Fin N → Space), w i x
    exact integral_congr_ae (Filter.Eventually.of_forall fun x => (hsec x).2)
  -- pointwise in z
  have hpt : ∀ z, ∑ i, Phi ψ (fz R z) i ≤ IndB lo' hi' z * (2*κ) + ∑ i, ∫ x, w i x * fz R z (x i) := by
    intro z
    --> z : Space
    have hb := fz_bump R hR z
    --> hb : Bump (fz R z)
    have hout0 : 0 ≤ ∑ i, ∫ x, w i x * fz R z (x i) :=
      Finset.sum_nonneg fun i _ => integral_nonneg fun x => mul_nonneg (hw0 i x) (g3_nonneg R hR _)
    rcases IndB_cases lo' hi' z with ⟨-, h1⟩ | ⟨⟨a, ha⟩, h0⟩
    --> h1 : IndB lo' hi' z = 1
    · rw [h1, one_mul]
      --> ⊢ ∑ i, Phi ψ (fz R z) i ≤ 2 * κ + ∑ i, ∫ (x : Fin N → Space), w i x * fz R z (x i)
      have hsq : ∫ y, fz R z y * fz R z y = κ := fz_sq R hR z
      have pu := pauli hψ hb (by rw [hsq]; exact hκ0) (Finset.univ.filter fun i : Fin N => i.val < up)
        (fun i hi j hj hij => hanti i j hij (by
          --> hlh : lo ≤ hi✝;  hw : w = fun i x => ψ x ^ 2 * (1 - IndB lo hi✝ (x i))
          --> hInd01 : ∀ (y : Space), 0 ≤ 1 - IndB lo hi✝ y ∧ 1 - IndB lo hi✝ y ≤ 1;  i : Fin N
          --> hi : i ∈ {i | ↑i < up};  j : Fin N;  hj : j ∈ {i | ↑i < up};  hij : i ≠ j  ⊢ ↑i < up ↔ ↑j < up
          rw [Finset.mem_filter] at hi hj; /-> hi : i ∈ Finset.univ ∧ ↑i < up;  hj : j ∈ Finset.univ ∧ ↑j < up -/ simp [hi.2, hj.2]))
      --> pu : ∑ i with ↑i < up, Phi ψ (fz R z) i ≤ ∫ (y : Space), fz R z y * fz R z y
      have pd := pauli hψ hb (by rw [hsq]; exact hκ0) (Finset.univ.filter fun i : Fin N => ¬ i.val < up)
        (fun i hi j hj hij => hanti i j hij (by
          --> hlh : lo ≤ hi✝;  hw : w = fun i x => ψ x ^ 2 * (1 - IndB lo hi✝ (x i))
          --> hInd01 : ∀ (y : Space), 0 ≤ 1 - IndB lo hi✝ y ∧ 1 - IndB lo hi✝ y ≤ 1;  i : Fin N
          --> hi : i ∈ {i | ¬↑i < up};  j : Fin N;  hj : j ∈ {i | ¬↑i < up};  hij : i ≠ j  ⊢ ↑i < up ↔ ↑j < up
          rw [Finset.mem_filter] at hi hj; /-> hi : i ∈ Finset.univ ∧ ¬↑i < up;  hj : j ∈ Finset.univ ∧ ¬↑j < up -/ simp [hi.2, hj.2]))
      --> pd : ∑ i with ¬↑i < up, Phi ψ (fz R z) i ≤ ∫ (y : Space), fz R z y * fz R z y
      rw [hsq] at pu pd
      --> pu : ∑ i with ↑i < up, Phi ψ (fz R z) i ≤ κ;  pd : ∑ i with ¬↑i < up, Phi ψ (fz R z) i ≤ κ
      have := Finset.sum_filter_add_sum_filter_not Finset.univ (fun i : Fin N => i.val < up) (fun i => Phi ψ (fz R z) i)
      --> this : ∑ x with ↑x < up, Phi ψ (fz R z) x + ∑ x with ¬↑x < up, Phi ψ (fz R z) x = ∑ x, Phi ψ (fz R z) x
      linarith
    --> h0 : IndB lo' hi' z = 0;  a : Fin 3;  ha : z.ofLp a / 6.448 ∉ Icc lo' hi'
    · rw [h0, zero_mul, zero_add]
      --> ⊢ ∑ i, Phi ψ (fz R z) i ≤ ∑ i, ∫ (x : Fin N → Space), w i x * fz R z (x i)
      refine Finset.sum_le_sum fun i _ => ?_
      --> i : Fin N;  x✝ : i ∈ Finset.univ  ⊢ Phi ψ (fz R z) i ≤ ∫ (x : Fin N → Space), w i x * fz R z (x i)
      refine (P2 hψ hb (fz_m0 R hR z) i).trans (le_of_eq ?_)
      --> ⊢ ∫ (x : Fin N → Space), ψ x ^ 2 * fz R z (x i) = ∫ (x : Fin N → Space), w i x * fz R z (x i)
      congr 1; ext x
      --> x : Fin N → Space  ⊢ ψ x ^ 2 * fz R z (x i) = w i x * fz R z (x i)
      simp only [hw]
      --> ⊢ ψ x ^ 2 * fz R z (x i) = ψ x ^ 2 * (1 - IndB lo hi (x i)) * fz R z (x i)
      rcases IndB_cases lo hi (x i) with ⟨hin, h1⟩ | ⟨-, h0'⟩
      --> hin : ∀ (a : Fin 3), (x i).ofLp a / 6.448 ∈ Icc lo hi;  h1 : IndB lo hi (x i) = 1
      · have : fz R z (x i) = 0 := by
          apply g3_zero R hR _ a
          --> ⊢ R ≤ |(x i - z).ofLp a|
          have h2 := hin a
          --> h2 : (x i).ofLp a / 6.448 ∈ Icc lo hi
          simp only [mem_Icc, not_and_or, not_le] at ha
          --> ha : z.ofLp a / 6.448 < lo' ∨ hi' < z.ofLp a / 6.448
          simp only [PiLp.sub_apply]
          --> ⊢ R ≤ |(x i).ofLp a - z.ofLp a|
          have hL : (0:ℝ) < 6.448 := by norm_num
          rcases ha with h | h
          --> h : z.ofLp a / 6.448 < lo'
          · have : z a / 6.448 < (x i) a / 6.448 - R / 6.448 := by
              have := h2.1; simp only [lo'] at h; /-> h : z.ofLp a / 6.448 < lo - R / 6.448;  this : lo ≤ (x i).ofLp a / 6.448 -/ linarith
            have h3 : z a < (x i) a - R := by
              have := mul_lt_mul_of_pos_right this hL
              --> this : z.ofLp a / 6.448 * 6.448 < ((x i).ofLp a / 6.448 - R / 6.448) * 6.448
              field_simp at this; /-> this : z.ofLp a < (x i).ofLp a - R -/ linarith
            rw [abs_of_nonneg (by linarith)]; /-> ⊢ R ≤ (x i).ofLp a - z.ofLp a -/ linarith
          --> h : hi' < z.ofLp a / 6.448
          · have : (x i) a / 6.448 + R / 6.448 < z a / 6.448 := by
              have := h2.2; simp only [hi'] at h; /-> h : hi + R / 6.448 < z.ofLp a / 6.448;  this : (x i).ofLp a / 6.448 ≤ hi -/ linarith
            have h3 : (x i) a + R < z a := by
              have := mul_lt_mul_of_pos_right this hL
              --> this : ((x i).ofLp a / 6.448 + R / 6.448) * 6.448 < z.ofLp a / 6.448 * 6.448
              field_simp at this; /-> this : (x i).ofLp a + R < z.ofLp a -/ linarith
            rw [abs_of_nonpos (by linarith)]; /-> ⊢ R ≤ -((x i).ofLp a - z.ofLp a) -/ linarith
        rw [this]; /-> ⊢ ψ x ^ 2 * 0 = ψ x ^ 2 * (1 - IndB lo hi (x i)) * 0 -/ ring
      --> h0' : IndB lo hi (x i) = 0
      · rw [h0']; /-> ⊢ ψ x ^ 2 * fz R z (x i) = ψ x ^ 2 * (1 - 0) * fz R z (x i) -/ ring
  have hlh' : lo' ≤ hi' := by simp only [lo', hi']; /-> ⊢ lo - R / 6.448 ≤ hi + R / 6.448 -/ linarith
  have iL : Integrable (fun z => ∑ i, Phi ψ (fz R z) i) := integrable_finsetSum _ fun i _ => (Phi_z hψ i R hR).1
  have iR : Integrable (fun z => IndB lo' hi' z * (2*κ) + ∑ i, ∫ x, w i x * fz R z (x i)) :=
    ((IndB_int lo' hi' hlh').1.mul_const _).add (integrable_finsetSum _ fun i _ => (hFub i).1)
  have hmain := integral_mono iL iR hpt
  --> hmain : ∫ (x : Space), ∑ i, Phi ψ (fz R x) i ≤ ∫ (x : Space), IndB lo' hi' x * (2 * κ) + ∑ i, ∫ (x_1 : Fin N → Space), w i x_1 * fz R x (x_1 i)
  rw [integral_finsetSum _ fun i _ => (Phi_z hψ i R hR).1,
    integral_add ((IndB_int lo' hi' hlh').1.mul_const _) (integrable_finsetSum _ fun i _ => (hFub i).1),
    integral_mul_const, (IndB_int lo' hi' hlh').2, integral_finsetSum _ fun i _ => (hFub i).1] at hmain
  --> hmain : ∑ i, ∫ (a : Space), Phi ψ (fz R a) i ≤ 6.448 ^ 3 * (hi' - lo') ^ 3 * (2 * κ) + ∑ i, ∫ (a : Space), ∫ (x : Fin N → Space), w i x * fz R a (x i) ∂volume
  simp_rw [(hFub _).2] at hmain
  --> hmain : … ≤ … + ∑ x, ∫ (x_1 : Fin N → Space), w x x_1
  rw [← integral_finsetSum _ fun i _ => hwi i] at hmain
  --> hmain : … ≤ … + ∫ (a : Fin N → Space), ∑ i, w i a ∂volume
  refine hmain.trans (le_of_eq ?_)
  --> ⊢ 6.448 ^ 3 * (hi' - lo') ^ 3 * (2 * κ) + ∫ (a : Fin N → Space), ∑ i, w i a ∂volume = …
  congr 1
  --> ⊢ 6.448 ^ 3 * (hi' - lo') ^ 3 * (2 * κ) = 2 * κ * (6.448 ^ 3 * (hi' - lo') ^ 3)
  · ring
  --> ⊢ ∫ (a : Fin N → Space), ∑ i, w i a ∂volume = ∫ (x : Fin N → Space), ψ x ^ 2 * ∑ i, (1 - IndB lo hi (x i))
  · congr 1; ext x; simp only [hw]; /-> x : Fin N → Space  ⊢ ∑ x_1, ψ x ^ 2 * (1 - IndB lo hi (x x_1)) = ψ x ^ 2 * ∑ i, (1 - IndB lo hi (x i)) -/ rw [Finset.mul_sum]
end

section
open MeasureTheory Real Set

lemma pointwiseB (n N : ℕ) (x : Fin N → Space) (hx : Function.Injective x) (a : ℝ) (ha : 0 < a) (β : Space → ℝ)
    (hβ : ∀ y s, 0 < s → s ≤ a → ∫ σ in Q n, hk s (‖y - pt σ‖^2) ≤ β y) :
    -(N * (4*π*(((4*π)^(3/2:ℝ))⁻¹ * (2*a)^(-1/2:ℝ)))) - 4*π*a * ∑ i, β (x i) ≤ coulomb n x := …  -- left out, as it's much like another proof


lemma hk_tail (s a q D2 : ℝ) (hs : 0 < s) (hsa : s ≤ a) (hD : 0 ≤ D2) (hq : D2 ≤ q) :
    hk s q ≤ 3 * exp (-D2/(8*a)) * hk (2*s) q := by
  unfold hk
  --> ⊢ ((4 * π * s) ^ (3 / 2))⁻¹ * rexp (-q / (4 * s)) ≤ 3 * rexp (-D2 / (8 * a)) * (((4 * π * (2 * s)) ^ (3 / 2))⁻¹ * rexp (-q / (4 * (2 * s))))
  have h1 : (4*π*(2*s))^(3/2:ℝ) = (2:ℝ)^(3/2:ℝ) * (4*π*s)^(3/2:ℝ) := by
    rw [← mul_rpow (by norm_num) (by positivity)]; congr 1; /-> ⊢ 4 * π * (2 * s) = 2 * (4 * π * s) -/ ring
  have h2 : (2:ℝ)^(3/2:ℝ) ≤ 3 := by
    have : (2:ℝ)^(3/2:ℝ) = 2 * √2 := by
      rw [show (3/2:ℝ) = 1 + 1/2 by norm_num, rpow_add (by norm_num), rpow_one, sqrt_eq_rpow]
    rw [this]
    --> ⊢ 2 * √2 ≤ 3
    have : √2 ≤ 1.5 := by rw [sqrt_le_left (by norm_num)]; /-> ⊢ 2 ≤ 1.5 ^ 2 -/ norm_num
    linarith
  have h20 : (0:ℝ) < (2:ℝ)^(3/2:ℝ) := by positivity
  have h3 : exp (-q/(4*s)) = exp (-q/(8*s)) * exp (-q/(4*(2*s))) := by
    rw [← exp_add]; congr 1; field_simp; /-> ⊢ -(q * 8 * 2) = q * (-(4 * 2) + -8) -/ ring
  have h4 : exp (-q/(8*s)) ≤ exp (-D2/(8*a)) := by
    apply exp_le_exp.mpr
    --> ⊢ -q / (8 * s) ≤ -D2 / (8 * a)
    have e1 : D2/(8*a) ≤ q/(8*s) := div_le_div₀ (by linarith) hq (by positivity) (by linarith)
    rw [neg_div, neg_div]; /-> ⊢ -(q / (8 * s)) ≤ -(D2 / (8 * a)) -/ linarith
  rw [h1, h3, mul_inv]
  --> ⊢ ((4 * π * s) ^ (3 / 2))⁻¹ * (rexp (-q / (8 * s)) * rexp (-q / (4 * (2 * s)))) ≤ 3 * rexp (-D2 / (8 * a)) * ((2 ^ (3 / 2))⁻¹ * ((4 * π * s) ^ (3 / 2))⁻¹ * rexp (-q / (4 * (2 * s))))
  have hA : 0 < ((4*π*s)^(3/2:ℝ))⁻¹ := by positivity
  have hE : 0 < exp (-q/(4*(2*s))) := exp_pos _
  have h5 : 1 ≤ 3 * ((2:ℝ)^(3/2:ℝ))⁻¹ := by
    rw [← div_eq_mul_inv, le_div_iff₀ h20]; /-> ⊢ 1 * 2 ^ (3 / 2) ≤ 3 -/ linarith
  calc ((4*π*s)^(3/2:ℝ))⁻¹ * (exp (-q/(8*s)) * exp (-q/(4*(2*s))))
      ≤ ((4*π*s)^(3/2:ℝ))⁻¹ * (exp (-D2/(8*a)) * exp (-q/(4*(2*s)))) :=
        mul_le_mul_of_nonneg_left (mul_le_mul_of_nonneg_right h4 hE.le) hA.le
    _ = 1 * (exp (-D2/(8*a)) * (((4*π*s)^(3/2:ℝ))⁻¹ * exp (-q/(4*(2*s))))) := by ring
    _ ≤ (3 * ((2:ℝ)^(3/2:ℝ))⁻¹) * (exp (-D2/(8*a)) * (((4*π*s)^(3/2:ℝ))⁻¹ * exp (-q/(4*(2*s))))) :=
        mul_le_mul_of_nonneg_right h5 (by positivity)
    _ = _ := by ring

lemma beta_ok (n : ℕ) (a d : ℝ) (ha : 0 < a) (hd : 0 ≤ d) (y : Space) (s : ℝ) (hs : 0 < s) (hsa : s ≤ a) :
    ∫ σ in Q n, hk s (‖y - pt σ‖^2) ≤ ((6.448:ℝ)^3)⁻¹ * (IndB (-d) (n+d) y + 3 * exp (-(6.448*d)^2/(8*a))) := by
  have hL3 : (0:ℝ) < ((6.448:ℝ)^3)⁻¹ := by positivity
  rcases IndB_cases (-d) (n+d) y with ⟨-, h1⟩ | ⟨⟨c, hc⟩, h0⟩
  --> h1 : IndB (-d) (↑n + d) y = 1
  · rw [h1]
    --> ⊢ ∫ (σ : Fin 3 → ℝ) in Q n, hk s (‖y - pt σ‖ ^ 2) ≤ (6.448 ^ 3)⁻¹ * (1 + 3 * rexp (-(6.448 * d) ^ 2 / (8 * a)))
    have := hkQ_le n y s hs
    --> this : ∫ (σ : Fin 3 → ℝ) in Q n, hk s (‖y - pt σ‖ ^ 2) ≤ (6.448 ^ 3)⁻¹
    have h2 : 0 < exp (-(6.448*d)^2/(8*a)) := exp_pos _
    nlinarith
  --> h0 : IndB (-d) (↑n + d) y = 0;  c : Fin 3;  hc : y.ofLp c / 6.448 ∉ Icc (-d) (↑n + d)
  · rw [h0, zero_add]
    --> ⊢ ∫ (σ : Fin 3 → ℝ) in Q n, hk s (‖y - pt σ‖ ^ 2) ≤ (6.448 ^ 3)⁻¹ * (3 * rexp (-(6.448 * d) ^ 2 / (8 * a)))
    have hd' : Measurable (fun σ => y - pt σ) := measurable_const.sub pt_meas
    have hb : ∀ σ ∈ Q n, hk s (‖y - pt σ‖^2) ≤ 3 * exp (-(6.448*d)^2/(8*a)) * hk (2*s) (‖y - pt σ‖^2) := by
      intro σ hσ
      --> σ : Fin 3 → ℝ;  hσ : σ ∈ Q n
      apply hk_tail s a _ _ hs hsa (by positivity)
      --> ⊢ (6.448 * d) ^ 2 ≤ ‖y - pt σ‖ ^ 2
      have h3 : (6.448*d)^2 ≤ ((y - pt σ) c)^2 := by
        simp only [PiLp.sub_apply, pt_apply]
        --> ⊢ (6.448 * d) ^ 2 ≤ (y.ofLp c - 6.448 * σ c) ^ 2
        simp only [mem_Icc, not_and_or, not_le] at hc
        --> hc : y.ofLp c / 6.448 < -d ∨ ↑n + d < y.ofLp c / 6.448
        have hσ0 : 0 ≤ σ c := hσ.1 c
        have hσ1 : σ c ≤ n := hσ.2 c
        rcases hc with h | h
        --> h : y.ofLp c / 6.448 < -d
        · have : y c < 6.448 * (-d) := by rw [div_lt_iff₀ (by norm_num)] at h; /-> h : y.ofLp c < -d * 6.448 -/ linarith
          nlinarith
        --> h : ↑n + d < y.ofLp c / 6.448
        · have : 6.448 * (n + d) < y c := by rw [lt_div_iff₀ (by norm_num)] at h; /-> h : (↑n + d) * 6.448 < y.ofLp c -/ linarith
          nlinarith
      refine h3.trans ?_
      --> ⊢ (y - pt σ).ofLp c ^ 2 ≤ ‖y - pt σ‖ ^ 2
      rw [EuclideanSpace.real_norm_sq_eq]
      --> ⊢ (y - pt σ).ofLp c ^ 2 ≤ ∑ i, (y - pt σ).ofLp i ^ 2
      exact Finset.single_le_sum (f := fun k => ((y - pt σ) k)^2) (fun k _ => sq_nonneg _) (Finset.mem_univ c)
    calc ∫ σ in Q n, hk s (‖y - pt σ‖^2) ≤ ∫ σ in Q n, 3 * exp (-(6.448*d)^2/(8*a)) * hk (2*s) (‖y - pt σ‖^2) :=
          setIntegral_mono_on (hk_bdd_integrable _ s hs _ hd') ((hk_bdd_integrable _ (2*s) (by positivity) _ hd').const_mul _)
            (by exact measurableSet_Icc) hb
      _ = 3 * exp (-(6.448*d)^2/(8*a)) * ∫ σ in Q n, hk (2*s) (‖y - pt σ‖^2) := integral_const_mul _ _
      _ ≤ 3 * exp (-(6.448*d)^2/(8*a)) * ((6.448:ℝ)^3)⁻¹ :=
          mul_le_mul_of_nonneg_left (hkQ_le n y (2*s) (by positivity)) (by positivity)
      _ = _ := by ring
end

section
open MeasureTheory Real Set

lemma kin_lb {N : ℕ} {ψ : (Fin N → Space) → ℝ} (up : ℕ) (hst : IsState N up ψ) (R : ℝ) (hR : 0 < R) (lo hi : ℝ) (hlh : lo ≤ hi) :
    Integrable (fun x => ψ x ^ 2 * ∑ i, IndB lo hi (x i)) ∧
    (∫ x, ψ x ^ 2 * ∑ i, IndB lo hi (x i)) - 2 * (2/(3*R))^3 * (6.448^3 * ((hi + R/6.448) - (lo - R/6.448))^3)
      ≤ (R^2/3) * kinetic ψ := by
  have hψ : St ψ := ⟨hst.1, hst.2.1, hst.2.2.2⟩
  have h01 : ∀ y, 0 ≤ IndB lo hi y ∧ IndB lo hi y ≤ 1 := by
    intro y
    --> y : Space
    rcases IndB_cases lo hi y with ⟨-, h⟩ | ⟨-, h⟩ <;> rw [h] <;> norm_num
  have iM : Integrable (fun x => ψ x ^ 2 * ∑ i, IndB lo hi (x i)) := by
    refine hψ.int2.mul_bdd (c := N) ?_ (Filter.Eventually.of_forall fun x => ?_)
    --> ⊢ AEStronglyMeasurable (fun x => ∑ i, IndB lo hi (x i)) volume
    · exact (Finset.measurable_sum _ fun i _ => (IndB_meas lo hi).comp (measurable_pi_apply i)).aestronglyMeasurable
    --> x : Fin N → Space  ⊢ ‖∑ i, IndB lo hi (x i)‖ ≤ ↑N
    · rw [Real.norm_eq_abs, abs_of_nonneg (Finset.sum_nonneg fun i _ => (h01 _).1)]
      --> ⊢ ∑ i, IndB lo hi (x i) ≤ ↑N
      calc ∑ i, IndB lo hi (x i) ≤ ∑ _i : Fin N, (1:ℝ) := Finset.sum_le_sum fun i _ => (h01 _).2
        _ = N := by simp
  refine ⟨iM, ?_⟩
  --> ⊢ (∫ (x : Fin N → Space), ψ x ^ 2 * ∑ i, IndB lo hi (x i)) - 2 * (2 / (3 * R)) ^ 3 * (6.448 ^ 3 * (hi + R / 6.448 - (lo - R / 6.448)) ^ 3) ≤ R ^ 2 / 3 * kinetic ψ
  have k2 := K2 up hst R hR lo hi hlh
  --> k2 : ∑ i, ∫ (z : Space), Phi ψ (fz R z) i ≤ 2 * (2 / (3 * R)) ^ 3 * (6.448 ^ 3 * (hi + R / 6.448 - (lo - R / 6.448)) ^ 3) + ∫ (x : Fin N → Space), ψ x ^ 2 * ∑ i, (1 - IndB lo hi (x i))
  have k1 : ∑ i : Fin N, (1 - R^2/6 * ∑ k, ∫ x, dd ψ i k x ^ 2) ≤ ∑ i, ∫ z, Phi ψ (fz R z) i :=
    Finset.sum_le_sum fun i _ => by rw [(Phi_z hψ i R hR).2]; /-> i : Fin N;  x✝ : i ∈ Finset.univ  ⊢ 1 - R ^ 2 / 6 * ∑ k, ∫ (x : Fin N → Space), dd ψ i k x ^ 2 ≤ ∫ (h : Space), PP R h * Cor ψ i h -/ exact K1 hψ i R hR
  have e1 : ∫ x, ψ x ^ 2 * ∑ i : Fin N, (1 - IndB lo hi (x i)) = N - ∫ x, ψ x ^ 2 * ∑ i, IndB lo hi (x i) := by
    have : ∀ x : Fin N → Space, ψ x ^ 2 * ∑ i : Fin N, (1 - IndB lo hi (x i)) = N * ψ x ^ 2 - ψ x ^ 2 * ∑ i, IndB lo hi (x i) := by
      intro x; rw [Finset.sum_sub_distrib]; simp; /-> x : Fin N → Space  ⊢ ψ x ^ 2 * (↑N - ∑ x_1, IndB lo hi (x x_1)) = ↑N * ψ x ^ 2 - ψ x ^ 2 * ∑ x_1, IndB lo hi (x x_1) -/ ring
    simp_rw [this]
    --> ⊢ ∫ (x : Fin N → Space), ↑N * ψ x ^ 2 - ψ x ^ 2 * ∑ i, IndB lo hi (x i) = …
    rw [integral_sub (hψ.int2.const_mul _) iM, integral_const_mul, hψ.norm, mul_one]
  have e2 : kinetic ψ = 1/2 * ∑ i, ∑ k, ∫ x, dd ψ i k x ^ 2 := by
    unfold kinetic
    --> ⊢ 1 / 2 * ∫ (x : Fin N → Space), ∑ i, ∑ k, (fderiv ℝ ψ x) (Pi.single i (EuclideanSpace.single k 1)) ^ 2 = …
    have hi2 : ∀ i k, Integrable (fun x => dd ψ i k x ^ 2) := fun i k => by
      --> i : Fin N;  k : Fin 3  ⊢ Integrable (fun x => dd ψ i k x ^ 2) volume
      simpa [pow_two] using hψ.dd_int i k k
    congr 1
    --> ⊢ ∫ (x : Fin N → Space), ∑ i, ∑ k, (fderiv ℝ ψ x) (Pi.single i (EuclideanSpace.single k 1)) ^ 2 = ∑ i, ∑ k, ∫ (x : Fin N → Space), dd ψ i k x ^ 2
    change ∫ x, ∑ i, ∑ k, dd ψ i k x ^ 2 = _
    --> ⊢ ∫ (x : Fin N → Space), ∑ i, ∑ k, dd ψ i k x ^ 2 = ∑ i, ∑ k, ∫ (x : Fin N → Space), dd ψ i k x ^ 2
    rw [integral_finsetSum _ fun i _ => integrable_finsetSum _ fun k _ => hi2 i k]
    --> ⊢ ∑ i, ∫ (a : Fin N → Space), ∑ i_1, dd ψ i i_1 a ^ 2 ∂volume = ∑ i, ∑ k, ∫ (x : Fin N → Space), dd ψ i k x ^ 2
    exact Finset.sum_congr rfl fun i _ => integral_finsetSum _ fun k _ => hi2 i k
  have e3 : ∑ i : Fin N, (1 - R^2/6 * ∑ k, ∫ x, dd ψ i k x ^ 2) = N - R^2/6 * ∑ i, ∑ k, ∫ x, dd ψ i k x ^ 2 := by
    rw [Finset.sum_sub_distrib, ← Finset.mul_sum]; /-> ⊢ ∑ x, 1 - … = ↑N - R ^ 2 / 6 * ∑ i, ∑ k, ∫ (x : Fin N → Space), dd ψ i k x ^ 2 -/ simp
  rw [e3] at k1
  --> k1 : ↑N - R ^ 2 / 6 * ∑ i, ∑ k, ∫ (x : Fin N → Space), dd ψ i k x ^ 2 ≤ ∑ i, ∫ (z : Space), Phi ψ (fz R z) i
  rw [e1] at k2
  --> k2 : … ≤ … + (↑N - ∫ (x : Fin N → Space), ψ x ^ 2 * ∑ i, IndB lo hi (x i))
  rw [e2]
  --> ⊢ … ≤ R ^ 2 / 3 * (1 / 2 * ∑ i, ∑ k, ∫ (x : Fin N → Space), dd ψ i k x ^ 2)
  linarith

lemma cself_val : 4*π*(((4*π)^(3/2:ℝ))⁻¹ * (2*((6.448:ℝ)^2/(8*π)))^(-1/2:ℝ)) = 1/6.448 := …  -- left out, as it's much like another proof

lemma pot_lb {n N : ℕ} {ψ : (Fin N → Space) → ℝ} (hψ : St ψ) (d : ℝ) (hd : 1 ≤ d)
    (iM : Integrable (fun x => ψ x ^ 2 * ∑ i, IndB (-d) (n+d) (x i)))
    (hm0 : 0 ≤ ∫ x, ψ x ^ 2 * ∑ i, IndB (-d) (n+d) (x i)) :
    -(N * (1/6.448)) - 1/(2*6.448) * ((∫ x, ψ x ^ 2 * ∑ i, IndB (-d) (n+d) (x i)) + N * (1/d^2)) ≤
      ∫ x, coulomb n x * ψ x ^ 2 := by
  set a : ℝ := (6.448:ℝ)^2/(8*π) with ha
  have ha0 : 0 < a := by positivity
  set ε : ℝ := 3 * exp (-(6.448*d)^2/(8*a)) with hε
  have hd0 : 0 < d := by linarith
  have hε1 : ε ≤ 1/d^2 := by
    have e1 : -(6.448*d)^2/(8*a) = -(π*d^2) := by rw [ha]; /-> ⊢ -(6.448 * d) ^ 2 / (8 * (6.448 ^ 2 / (8 * π))) = -(π * d ^ 2) -/ field_simp
    rw [hε, e1, exp_neg]
    --> ⊢ 3 * (rexp (π * d ^ 2))⁻¹ ≤ 1 / d ^ 2
    have h1 : π*d^2 ≤ exp (π*d^2) := by linarith [add_one_le_exp (π*d^2)]
    have h2 : (exp (π*d^2))⁻¹ ≤ (π*d^2)⁻¹ := inv_anti₀ (by positivity) h1
    have h3 : (π*d^2)⁻¹ ≤ (3*d^2)⁻¹ := inv_anti₀ (by positivity) (by nlinarith [pi_gt_three, sq_nonneg d])
    calc 3 * (exp (π*d^2))⁻¹ ≤ 3 * (3*d^2)⁻¹ := by linarith
      _ = 1/d^2 := by field_simp
  have hε0 : 0 ≤ ε := by rw [hε]; /-> ⊢ 0 ≤ 3 * rexp (-(6.448 * d) ^ 2 / (8 * a)) -/ positivity
  have hu0 : 4*π*a*((6.448:ℝ)^3)⁻¹ = 1/(2*6.448) := by rw [ha]; field_simp; /-> ⊢ 4 * 2 = 8 -/ ring
  set m := ∫ x, ψ x ^ 2 * ∑ i, IndB (-d) (n+d) (x i) with hm
  --> ⊢ -(↑N * (1 / 6.448)) - 1 / (2 * 6.448) * (m + ↑N * (1 / d ^ 2)) ≤ ∫ (x : Fin N → Space), coulomb n x * ψ x ^ 2
  have hpw : ∀ᵐ x : Fin N → Space, (-(N * (1/6.448)) - 1/(2*6.448) * N * ε) * ψ x ^ 2
      - 1/(2*6.448) * (ψ x ^ 2 * ∑ i, IndB (-d) (n+d) (x i)) ≤ coulomb n x * ψ x ^ 2 := by
    filter_upwards [ae_inj N] with x hx
    --> x : Fin N → Space;  hx : Function.Injective x
    have := pointwiseB n N x hx a ha0 (fun y => ((6.448:ℝ)^3)⁻¹ * (IndB (-d) (n+d) y + ε))
      (fun y s hs hsa => beta_ok n a d ha0 hd0.le y s hs hsa)
    --> this : -(↑N * (4 * π * (((4 * π) ^ (3 / 2))⁻¹ * (2 * a) ^ (-1 / 2)))) - 4 * π * a * ∑ i, (6.448 ^ 3)⁻¹ * (IndB (-d) (↑n + d) (x i) + ε) ≤ coulomb n x
    rw [cself_val] at this
    --> this : -(↑N * (1 / 6.448)) - 4 * π * a * ∑ i, (6.448 ^ 3)⁻¹ * (IndB (-d) (↑n + d) (x i) + ε) ≤ coulomb n x
    have e : 4*π*a * ∑ i, ((6.448:ℝ)^3)⁻¹ * (IndB (-d) (n+d) (x i) + ε) =
        1/(2*6.448) * (∑ i, IndB (-d) (n+d) (x i) + N * ε) := by
      rw [← Finset.mul_sum, ← mul_assoc, hu0, Finset.sum_add_distrib]; /-> ⊢ 1 / (2 * 6.448) * (∑ x_1, IndB (-d) (↑n + d) (x x_1) + ∑ x, ε) = … -/ simp
    rw [e] at this
    --> this : -(↑N * (1 / 6.448)) - 1 / (2 * 6.448) * (∑ i, IndB (-d) (↑n + d) (x i) + ↑N * ε) ≤ coulomb n x
    have h2 := mul_le_mul_of_nonneg_right this (sq_nonneg (ψ x))
    --> h2 : (-(↑N * (1 / 6.448)) - 1 / (2 * 6.448) * (∑ i, IndB (-d) (↑n + d) (x i) + ↑N * ε)) * ψ x ^ 2 ≤ coulomb n x * ψ x ^ 2
    linarith
  have iL : Integrable (fun x => (-(N * (1/6.448)) - 1/(2*6.448) * N * ε) * ψ x ^ 2
      - 1/(2*6.448) * (ψ x ^ 2 * ∑ i, IndB (-d) (n+d) (x i))) := (hψ.int2.const_mul _).sub (iM.const_mul _)
  have hN0 : (0:ℝ) ≤ N := by positivity
  have hval : -(N * (1/6.448)) - 1/(2*6.448) * (m + N * (1/d^2)) ≤ -(N * (1/6.448)) - 1/(2*6.448) * N * ε - 1/(2*6.448) * m := by
    have : N * ε ≤ N * (1/d^2) := mul_le_mul_of_nonneg_left hε1 hN0
    have h3 : (0:ℝ) < 1/(2*6.448) := by norm_num
    nlinarith
  by_cases hi : Integrable (fun x => coulomb n x * ψ x ^ 2)
  --> hi : Integrable (fun x => coulomb n x * ψ x ^ 2) volume
  · have := integral_mono_ae iL hi hpw
    --> this : ∫ (x : Fin N → Space), (-(↑N * (1 / 6.448)) - 1 / (2 * 6.448) * ↑N * ε) * ψ x ^ 2 - 1 / (2 * 6.448) * (ψ x ^ 2 * ∑ i, IndB (-d) (↑n + d) (x i)) ≤ ∫ (x : Fin N → Space), coulomb n x * ψ x ^ 2
    rw [integral_sub (hψ.int2.const_mul _) (iM.const_mul _), integral_const_mul, integral_const_mul, hψ.norm, mul_one] at this
    --> this : -(↑N * (1 / 6.448)) - 1 / (2 * 6.448) * ↑N * ε - 1 / (2 * 6.448) * ∫ (a : Fin N → Space), ψ a ^ 2 * ∑ i, IndB (-d) (↑n + d) (a i) ≤ …
    linarith
  --> hi : ¬Integrable (fun x => coulomb n x * ψ x ^ 2) volume
  · rw [integral_undef hi]
    --> ⊢ -(↑N * (1 / 6.448)) - 1 / (2 * 6.448) * (m + ↑N * (1 / d ^ 2)) ≤ 0
    have h4 : 0 ≤ N * (1/d^2) := by positivity
    have h5 : (0:ℝ) ≤ N * (1/6.448) := by positivity
    have h3 : (0:ℝ) < 1/(2*6.448) := by norm_num
    nlinarith
end

section
open MeasureTheory Real Set

end

section
open MeasureTheory Real Set

lemma Cor_cont {N : ℕ} {ψ : (Fin N → Space) → ℝ} (hψ : St ψ) (i : Fin N) : Continuous (Cor ψ i) := by
  have hc : Continuous (Function.uncurry (fun (h : Space) (x : Fin N → Space) => ψ x * ψ (x + Pi.single i h))) := by
    simp only [Function.uncurry_def]
    --> ⊢ Continuous fun p => ψ p.2 * ψ (p.2 + Pi.single i p.1)
    exact (hψ.cont.comp continuous_snd).mul (hψ.cont.comp (continuous_snd.add ((sg_cont i).comp continuous_fst)))
  have h1 := continuous_parametric_integral_of_continuous (μ := (volume : Measure (Fin N → Space))) hc hψ.supp.isCompact
  --> h1 : Continuous fun x => ∫ (y : Fin N → Space) in tsupport ψ, ψ y * ψ (y + Pi.single i x)
  refine h1.congr fun h => ?_
  --> h : Space  ⊢ ∫ (y : Fin N → Space) in tsupport ψ, ψ y * ψ (y + Pi.single i h) = Cor ψ i h
  unfold Cor
  --> ⊢ … = ∫ (x : Fin N → Space), ψ x * ψ (x + Pi.single i h)
  refine setIntegral_eq_integral_of_forall_compl_eq_zero fun x hx => ?_
  --> x : Fin N → Space;  hx : x ∉ tsupport ψ  ⊢ ψ x * ψ (x + Pi.single i h) = 0
  rw [image_eq_zero_of_notMem_tsupport hx, zero_mul]

noncomputable def JJ {N : ℕ} (ψ : (Fin N → Space) → ℝ) (i : Fin N) (R : ℝ) : ℝ := ∫ h, g3 R h * Cor ψ i h

lemma SS1 {N : ℕ} {ψ : (Fin N → Space) → ℝ} (hψ : St ψ) (i : Fin N) (R : ℝ) (hR : 0 < R) :
    1 - R^2/12 * ∑ k, ∫ x, dd ψ i k x ^ 2 ≤ JJ ψ i R := by
  set K : Fin 3 → Fin 3 → ℝ := fun k l => ∫ x, dd ψ i k x * dd ψ i l x with hK
  have hI1 : Integrable (fun h => g3 R h * Cor ψ i h) := g3_mul_int R hR _ (Cor_cont hψ i)
  have ckl : ∀ k l : Fin 3, Continuous (fun h : Space => h k * h l) := fun k l => by fun_prop
  have hφc : Continuous (fun h : Space => 1 - 1/2 * ∑ k, ∑ l, K k l * (h k * h l)) := by fun_prop
  have hI2 := g3_mul_int R hR _ hφc
  --> hI2 : Integrable (fun y => g3 R y * (1 - 1 / 2 * ∑ k, ∑ l, K k l * (y.ofLp k * y.ofLp l))) volume
  have h1 : ∫ h, g3 R h * (1 - 1/2 * ∑ k, ∑ l, K k l * (h k * h l)) ≤ ∫ h, g3 R h * Cor ψ i h :=
    integral_mono hI2 hI1 fun h => mul_le_mul_of_nonneg_left (cor_lb hψ i h) (g3_nonneg R hR h)
  refine le_trans (le_of_eq ?_) h1
  --> ⊢ … = ∫ (h : Space), g3 R h * (1 - 1 / 2 * ∑ k, ∑ l, K k l * (h.ofLp k * h.ofLp l))
  have e : ∀ h : Space, g3 R h * (1 - 1/2 * ∑ k, ∑ l, K k l * (h k * h l)) =
      g3 R h - 1/2 * ∑ k, ∑ l, K k l * (g3 R h * (h k * h l)) := by
    intro h
    --> h : Space
    rw [mul_sub, mul_one, mul_left_comm, Finset.mul_sum]
    --> ⊢ g3 R h - 1 / 2 * ∑ i, g3 R h * ∑ l, K i l * (h.ofLp i * h.ofLp l) = …
    congr 2
    --> ⊢ ∑ i, g3 R h * ∑ l, K i l * (h.ofLp i * h.ofLp l) = ∑ k, ∑ l, K k l * (g3 R h * (h.ofLp k * h.ofLp l))
    refine Finset.sum_congr rfl fun k _ => ?_
    --> k : Fin 3;  x✝ : k ∈ Finset.univ
    --> ⊢ g3 R h * ∑ l, K k l * (h.ofLp k * h.ofLp l) = ∑ l, K k l * (g3 R h * (h.ofLp k * h.ofLp l))
    rw [Finset.mul_sum]
    --> ⊢ ∑ i, g3 R h * (K k i * (h.ofLp k * h.ofLp i)) = ∑ l, K k l * (g3 R h * (h.ofLp k * h.ofLp l))
    exact Finset.sum_congr rfl fun l _ => by ring
  simp_rw [e]
  --> ⊢ … = ∫ (h : Space), g3 R h - 1 / 2 * ∑ x, ∑ x_1, K x x_1 * (g3 R h * (h.ofLp x * h.ofLp x_1))
  have hP : Integrable (g3 R) := by simpa using g3_mul_int R hR (fun _ => 1) continuous_const
  have hkl : ∀ k l, Integrable (fun h : Space => K k l * (g3 R h * (h k * h l))) := fun k l =>
    (g3_mul_int R hR _ (ckl k l)).const_mul _
  rw [integral_sub hP ((integrable_finsetSum _ fun k _ => integrable_finsetSum _ fun l _ => hkl k l).const_mul _),
    integral_const_mul, integral_finsetSum _ fun k _ => integrable_finsetSum _ fun l _ => hkl k l, g3_m0 R hR]
  --> ⊢ … = 1 - 1 / 2 * ∑ i, ∫ (a : Space), ∑ i_1, K i i_1 * (g3 R a * (a.ofLp i * a.ofLp i_1)) ∂volume
  have : ∀ k : Fin 3, ∫ h : Space, ∑ l, K k l * (g3 R h * (h k * h l)) = K k k * (R^2/6) := by
    intro k
    --> k : Fin 3
    rw [integral_finsetSum _ fun l _ => hkl k l]
    --> ⊢ ∑ i, ∫ (a : Space), K k i * (g3 R a * (a.ofLp k * a.ofLp i)) ∂volume = K k k * (R ^ 2 / 6)
    simp_rw [integral_const_mul, g3_m2 R hR]
    --> ⊢ (∑ x, K k x * if k = x then R ^ 2 / 6 else 0) = K k k * (R ^ 2 / 6)
    simp
  simp_rw [this]
  --> ⊢ 1 - R ^ 2 / 12 * ∑ k, ∫ (x : Fin N → Space), dd ψ i k x ^ 2 = 1 - 1 / 2 * ∑ x, K x x * (R ^ 2 / 6)
  rw [← Finset.sum_mul]
  --> ⊢ 1 - R ^ 2 / 12 * ∑ k, ∫ (x : Fin N → Space), dd ψ i k x ^ 2 = 1 - 1 / 2 * ((∑ i, K i i) * (R ^ 2 / 6))
  simp only [hK, pow_two]
  --> ⊢ 1 - R * R / 12 * ∑ x, ∫ (x_1 : Fin N → Space), dd ψ i x x_1 * dd ψ i x x_1 = 1 - 1 / 2 * ((∑ x, ∫ (x_1 : Fin N → Space), dd ψ i x x_1 * dd ψ i x x_1) * (R * R / 6))
  ring

noncomputable def Gam {N : ℕ} (ψ : (Fin N → Space) → ℝ) (i : Fin N) (R : ℝ) (x : Fin N → Space) : ℝ :=
  ∫ w, g3 R w * ψ (x + Pi.single i w)

lemma SS2 {N : ℕ} {ψ : (Fin N → Space) → ℝ} (hψ : St ψ) (i : Fin N) (R : ℝ) (hR : 0 < R) :
    JJ ψ i R ^ 2 ≤ ∫ h, PP R h * Cor ψ i h := by
  obtain ⟨Cp, rp, hrp0, hCp0, hCp, hrp, -⟩ := hψ.cls.nonneg_radius
  --> Cp rp : ℝ;  hrp0 : 0 ≤ rp;  hCp0 : 0 ≤ Cp;  hCp : ∀ (x : Fin N → Space), |ψ x| ≤ Cp
  --> hrp : ∀ (x : Fin N → Space), rp < ‖x‖ → ψ x = 0
  obtain ⟨Cg, hCg⟩ := (g3_cont R).bounded_above_of_compact_support (g3_supp R hR)
  --> Cg : ℝ;  hCg : ∀ (x : Space), ‖g3 R x‖ ≤ Cg
  have hCg0 : 0 ≤ Cg := (abs_nonneg _).trans (hCg 0)
  have hg : Integrable (g3 R) := by simpa using g3_mul_int R hR (fun _ => 1) continuous_const
  have csh : Continuous (fun p : Space × (Fin N → Space) => ψ (p.2 + Pi.single i p.1)) :=
    hψ.cont.comp (continuous_snd.add ((sg_cont i).comp continuous_fst))
  -- J = ∫ ψ Γ
  have hI1 : Integrable (fun p : Space × (Fin N → Space) => g3 R p.1 * ψ p.2 * ψ (p.2 + Pi.single i p.1)) (volume.prod volume) :=
    (hg.mul_prod hψ.int).mul_bdd (c := Cp) csh.aestronglyMeasurable (Filter.Eventually.of_forall fun p => hCp _)
  have eJ : ∫ x, ψ x * Gam ψ i R x = JJ ψ i R := by
    have a1 : ∫ x, ψ x * Gam ψ i R x = ∫ x, ∫ w, g3 R w * ψ x * ψ (x + Pi.single i w) := by
      congr 1; ext x; unfold Gam; rw [← integral_const_mul]; congr 1; ext w; /-> x : Fin N → Space;  w : Space  ⊢ ψ x * (g3 R w * ψ (x + Pi.single i w)) = g3 R w * ψ x * ψ (x + Pi.single i w) -/ ring
    rw [a1, ← integral_prod_symm _ hI1, integral_prod _ hI1]
    --> ⊢ ∫ (x : Space) (y : Fin N → Space), g3 R (x, y).1 * ψ (x, y).2 * ψ ((x, y).2 + Pi.single i (x, y).1) = JJ ψ i R
    unfold JJ Cor
    --> ⊢ … = ∫ (h : Space), g3 R h * ∫ (x : Fin N → Space), ψ x * ψ (x + Pi.single i h)
    congr 1; ext w; rw [← integral_const_mul]; congr 1; ext x; /-> w : Space;  x : Fin N → Space  ⊢ g3 R (w, x).1 * ψ (w, x).2 * ψ ((w, x).2 + Pi.single i (w, x).1) = g3 R w * (ψ x * ψ (x + Pi.single i w)) -/ ring
  have iJ : Integrable (fun x => ψ x * Gam ψ i R x) := by
    refine (hI1.integral_prod_right).congr (Filter.Eventually.of_forall fun x => ?_)
    --> x : Fin N → Space
    --> ⊢ (fun y => ∫ (x : Space), g3 R (x, y).1 * ψ (x, y).2 * ψ ((x, y).2 + Pi.single i (x, y).1)) x = (fun x => ψ x * Gam ψ i R x) x
    simp only; unfold Gam; rw [← integral_const_mul]; congr 1; ext w; /-> w : Space  ⊢ g3 R w * ψ x * ψ (x + Pi.single i w) = ψ x * (g3 R w * ψ (x + Pi.single i w)) -/ ring
  -- ∫ Γ² 
  set M2 : (Fin N → Space) → (Space × Space) → ℝ := fun x p =>
    (g3 R p.1 * ψ (x + Pi.single i p.1)) * (g3 R p.2 * ψ (x + Pi.single i p.2)) with hM2
  have hMc : Continuous (Function.uncurry M2) := by
    simp only [hM2, Function.uncurry_def]
    --> ⊢ Continuous fun p => g3 R p.2.1 * ψ (p.1 + Pi.single i p.2.1) * (g3 R p.2.2 * ψ (p.1 + Pi.single i p.2.2))
    have c1 : Continuous (fun q : (Fin N → Space) × (Space × Space) => q.2.1) := continuous_fst.comp continuous_snd
    have c2 : Continuous (fun q : (Fin N → Space) × (Space × Space) => q.2.2) := continuous_snd.comp continuous_snd
    exact (((g3_cont R).comp c1).mul (hψ.cont.comp (continuous_fst.add ((sg_cont i).comp c1)))).mul
      (((g3_cont R).comp c2).mul (hψ.cont.comp (continuous_fst.add ((sg_cont i).comp c2))))
  have cM : Cls (Function.uncurry M2) := by
    refine ⟨(Cg * Cp) * (Cg * Cp), rp + 2*R, fun q => ?_, fun q hq => ?_, hMc.stronglyMeasurable⟩
    --> q : (Fin N → Space) × Space × Space  ⊢ |Function.uncurry M2 q| ≤ Cg * Cp * (Cg * Cp)
    · simp only [hM2, Function.uncurry_def, abs_mul]
      --> ⊢ |g3 R q.2.1| * |ψ (q.1 + Pi.single i q.2.1)| * (|g3 R q.2.2| * |ψ (q.1 + Pi.single i q.2.2)|) ≤ Cg * Cp * (Cg * Cp)
      exact mul_le_mul (mul_le_mul (hCg _) (hCp _) (abs_nonneg _) hCg0) (mul_le_mul (hCg _) (hCp _) (abs_nonneg _) hCg0)
        (by positivity) (by positivity)
    --> q : (Fin N → Space) × Space × Space;  hq : rp + 2 * R < ‖q‖  ⊢ Function.uncurry M2 q = 0
    · simp only [hM2, Function.uncurry_def]
      --> ⊢ g3 R q.2.1 * ψ (q.1 + Pi.single i q.2.1) * (g3 R q.2.2 * ψ (q.1 + Pi.single i q.2.2)) = 0
      by_contra hne
      --> hne : ¬g3 R q.2.1 * ψ (q.1 + Pi.single i q.2.1) * (g3 R q.2.2 * ψ (q.1 + Pi.single i q.2.2)) = 0
      --> ⊢ False
      have h1 : ‖q.2.1‖ ≤ 2*R := by
        by_contra hc; push Not at hc; /-> hc : 2 * R < ‖q.2.1‖  ⊢ False -/ exact hne (by rw [g3_far R hR _ hc]; /-> ⊢ 0 * ψ (q.1 + Pi.single i q.2.1) * (g3 R q.2.2 * ψ (q.1 + Pi.single i q.2.2)) = 0 -/ ring)
      have h2 : ‖q.2.2‖ ≤ 2*R := by
        by_contra hc; push Not at hc; /-> hc : 2 * R < ‖q.2.2‖  ⊢ False -/ exact hne (by rw [g3_far R hR _ hc]; /-> ⊢ g3 R q.2.1 * ψ (q.1 + Pi.single i q.2.1) * (0 * ψ (q.1 + Pi.single i q.2.2)) = 0 -/ ring)
      have h3 : ‖q.1 + Pi.single i q.2.1‖ ≤ rp := by
        by_contra hc; push Not at hc; /-> hc : rp < ‖q.1 + Pi.single i q.2.1‖  ⊢ False -/ exact hne (by rw [hrp _ hc]; /-> ⊢ g3 R q.2.1 * 0 * (g3 R q.2.2 * ψ (q.1 + Pi.single i q.2.2)) = 0 -/ ring)
      have h4 : ‖q.1‖ ≤ rp + 2*R := by
        have e : q.1 = (q.1 + Pi.single i q.2.1) - Pi.single i q.2.1 := by abel
        rw [e]
        --> ⊢ ‖q.1 + Pi.single i q.2.1 - Pi.single i q.2.1‖ ≤ rp + 2 * R
        refine (norm_sub_le _ _).trans ?_
        --> ⊢ ‖q.1 + Pi.single i q.2.1‖ + ‖Pi.single i q.2.1‖ ≤ rp + 2 * R
        have : ‖(Pi.single i q.2.1 : Fin N → Space)‖ = ‖q.2.1‖ := Pi.norm_single (G := fun _ : Fin N => Space) (i := i) q.2.1
        linarith
      have : ‖q‖ ≤ rp + 2*R := by
        rw [Prod.norm_def, Prod.norm_def]
        --> ⊢ max ‖q.1‖ (max ‖q.2.1‖ ‖q.2.2‖) ≤ rp + 2 * R
        exact max_le h4 (max_le (by linarith) (by linarith))
      linarith
  have hI2 : Integrable (Function.uncurry M2) (volume.prod (volume.prod volume)) := cM.integrable _
  have eG : ∀ x, ∫ p, M2 x p ∂(volume.prod volume) = Gam ψ i R x * Gam ψ i R x := fun x =>
    integral_prod_mul (fun w => g3 R w * ψ (x + Pi.single i w)) (fun w => g3 R w * ψ (x + Pi.single i w))
  have iG : Integrable (fun x => Gam ψ i R x * Gam ψ i R x) :=
    (hI2.integral_prod_left).congr (Filter.Eventually.of_forall fun x => eG x)
  have eF : ∫ x, Gam ψ i R x * Gam ψ i R x = ∫ h, PP R h * Cor ψ i h := by
    simp_rw [← eG]
    --> ⊢ ∫ (x : Fin N → Space), ∫ (p : Space × Space), M2 x p ∂volume.prod volume = ∫ (h : Space), PP R h * Cor ψ i h
    rw [integral_integral_swap hI2, (PP_int R hR _ (Cor_cont hψ i)).2]
    --> ⊢ ∫ (y : Space × Space), ∫ (x : Fin N → Space), M2 x y ∂volume.prod volume = ∫ (w : Space), g3 R w * ∫ (w' : Space), g3 R w' * Cor ψ i (w' - w)
    have e3 : ∀ p : Space × Space, ∫ x, M2 x p = g3 R p.1 * (g3 R p.2 * Cor ψ i (p.2 - p.1)) := by
      intro p
      --> p : Space × Space
      simp only [hM2]
      --> ⊢ ∫ (x : Fin N → Space), g3 R p.1 * ψ (x + Pi.single i p.1) * (g3 R p.2 * ψ (x + Pi.single i p.2)) = …
      have : ∀ x : Fin N → Space, (g3 R p.1 * ψ (x + Pi.single i p.1)) * (g3 R p.2 * ψ (x + Pi.single i p.2)) =
          (g3 R p.1 * g3 R p.2) * (ψ (x + Pi.single i p.1) * ψ (x + Pi.single i p.2)) := fun x => by ring
      simp_rw [this]
      --> ⊢ ∫ (x : Fin N → Space), g3 R p.1 * g3 R p.2 * (ψ (x + Pi.single i p.1) * ψ (x + Pi.single i p.2)) = …
      rw [integral_const_mul]
      --> ⊢ g3 R p.1 * g3 R p.2 * ∫ (a : Fin N → Space), ψ (a + Pi.single i p.1) * ψ (a + Pi.single i p.2) = …
      have e4 : ∫ x : Fin N → Space, ψ (x + Pi.single i p.1) * ψ (x + Pi.single i p.2) = Cor ψ i (p.2 - p.1) := by
        unfold Cor
        --> ⊢ … = ∫ (x : Fin N → Space), ψ x * ψ (x + Pi.single i (p.2 - p.1))
        have hh := integral_add_right_eq_self (μ := (volume : Measure (Fin N → Space)))
          (fun x => ψ x * ψ (x + (Pi.single i (p.2 - p.1) : Fin N → Space))) (Pi.single i p.1 : Fin N → Space)
        --> hh : ∫ (x : Fin N → Space), ψ (x + Pi.single i p.1) * ψ (x + Pi.single i p.1 + Pi.single i (p.2 - p.1)) = ∫ (x : Fin N → Space), ψ x * ψ (x + Pi.single i (p.2 - p.1))
        rw [← hh]
        --> ⊢ … = ∫ (x : Fin N → Space), ψ (x + Pi.single i p.1) * ψ (x + Pi.single i p.1 + Pi.single i (p.2 - p.1))
        congr 1; ext x
        --> x : Fin N → Space
        --> ⊢ ψ (x + Pi.single i p.1) * ψ (x + Pi.single i p.2) = ψ (x + Pi.single i p.1) * ψ (x + Pi.single i p.1 + Pi.single i (p.2 - p.1))
        rw [add_assoc, ← Pi.single_add]; congr 3; /-> ⊢ Pi.single i p.2 = Pi.single i (p.1 + (p.2 - p.1)) -/ abel
      rw [e4]; /-> ⊢ g3 R p.1 * g3 R p.2 * Cor ψ i (p.2 - p.1) = g3 R p.1 * (g3 R p.2 * Cor ψ i (p.2 - p.1)) -/ ring
    simp_rw [e3]
    --> ⊢ ∫ (y : Space × Space), g3 R y.1 * (g3 R y.2 * Cor ψ i (y.2 - y.1)) ∂volume.prod volume = …
    have hI3 : Integrable (fun p : Space × Space => g3 R p.1 * (g3 R p.2 * Cor ψ i (p.2 - p.1))) (volume.prod volume) :=
      (hI2.integral_prod_right).congr (Filter.Eventually.of_forall fun p => e3 p)
    rw [integral_prod _ hI3]
    --> ⊢ ∫ (x : Space) (y : Space), g3 R (x, y).1 * (g3 R (x, y).2 * Cor ψ i ((x, y).2 - (x, y).1)) = …
    congr 1; ext w; simp only; /-> w : Space  ⊢ ∫ (y : Space), g3 R w * (g3 R y * Cor ψ i (y - w)) = g3 R w * ∫ (w' : Space), g3 R w' * Cor ψ i (w' - w) -/ rw [integral_const_mul]
  have h0 : 0 ≤ ∫ x, (Gam ψ i R x * Gam ψ i R x - 2 * JJ ψ i R * (ψ x * Gam ψ i R x) + JJ ψ i R ^ 2 * ψ x ^ 2) :=
    integral_nonneg fun x => by
      --> x : Fin N → Space
      --> ⊢ 0 x ≤ Gam ψ i R x * Gam ψ i R x - 2 * JJ ψ i R * (ψ x * Gam ψ i R x) + JJ ψ i R ^ 2 * ψ x ^ 2
      simp only [Pi.zero_apply]
      --> ⊢ 0 ≤ Gam ψ i R x * Gam ψ i R x - 2 * JJ ψ i R * (ψ x * Gam ψ i R x) + JJ ψ i R ^ 2 * ψ x ^ 2
      nlinarith [sq_nonneg (Gam ψ i R x - JJ ψ i R * ψ x)]
  have l := int_lin3 volume _ _ _ iG (iJ.const_mul (2 * JJ ψ i R)) (hψ.int2.const_mul (JJ ψ i R ^ 2))
  --> l : ∫ (s : Fin N → Space), Gam ψ i R s * Gam ψ i R s - 2 * JJ ψ i R * (ψ s * Gam ψ i R s) + JJ ψ i R ^ 2 * ψ s ^ 2 = ((∫ (s : Fin N → Space), Gam ψ i R s * Gam ψ i R s) - ∫ (s : Fin N → Space), 2 * JJ ψ i R * (ψ s * Gam ψ i R s)) + ∫ (s : Fin N → Space), JJ ψ i R ^ 2 * ψ s ^ 2
  beta_reduce at l
  rw [l, integral_const_mul, integral_const_mul, hψ.norm, eJ, eF] at h0
  --> h0 : 0 ≤ (∫ (h : Space), PP R h * Cor ψ i h) - 2 * JJ ψ i R * JJ ψ i R + JJ ψ i R ^ 2 * 1
  nlinarith
end

section
open MeasureTheory Real Set

noncomputable def b1 (R x : ℝ) : ℝ := (1/R) * ind (-(R/2)) (R/2) x
noncomputable def b3 (R : ℝ) (y : Space) : ℝ := ∏ a : Fin 3, b1 R (y a)

lemma ind_meas (a b : ℝ) : Measurable (ind a b) := by
  unfold ind; /-> ⊢ Measurable fun t => (Icc a b).indicator (fun x => 1) t -/ exact measurable_const.indicator measurableSet_Icc
lemma b1_meas (R : ℝ) : Measurable (b1 R) := measurable_const.mul (ind_meas _ _)
lemma b1_nonneg (R x : ℝ) (hR : 0 < R) : 0 ≤ b1 R x := mul_nonneg (by positivity) (ind_nonneg _ _ _)
lemma b1_le (R x : ℝ) (hR : 0 < R) : b1 R x ≤ 1/R := by
  unfold b1; have := ind_le (-(R/2)) (R/2) x; have h2 : 0 < 1/R := by positivity
  --> this : ind (-(R / 2)) (R / 2) x ≤ 1  ⊢ 1 / R * ind (-(R / 2)) (R / 2) x ≤ 1 / R
  nlinarith
lemma b1_zero (R x : ℝ) (hx : R/2 < |x|) : b1 R x = 0 := by
  unfold b1
  --> ⊢ 1 / R * ind (-(R / 2)) (R / 2) x = 0
  rw [ind_not, mul_zero]
  --> ⊢ x ∉ Icc (-(R / 2)) (R / 2)
  intro h
  --> h : x ∈ Icc (-(R / 2)) (R / 2)  ⊢ False
  have : |x| ≤ R/2 := abs_le.mpr h
  linarith

lemma b1_int_gen (R : ℝ) (hR : 0 < R) (φ : ℝ → ℝ) : ∫ x, b1 R x * φ x = (1/R) * ∫ x in (-(R/2))..(R/2), φ x := by
  have e : ∀ x, b1 R x * φ x = (1/R) * (Icc (-(R/2)) (R/2)).indicator φ x := by
    intro x
    --> x : ℝ
    unfold b1 ind
    --> ⊢ 1 / R * (Icc (-(R / 2)) (R / 2)).indicator (fun x => 1) x * φ x = …
    by_cases h : x ∈ Icc (-(R/2)) (R/2)
    --> h : x ∈ Icc (-(R / 2)) (R / 2)
    · simp [indicator_of_mem h]
    --> h : x ∉ Icc (-(R / 2)) (R / 2)
    · simp [indicator_of_notMem h]
  simp_rw [e]
  --> ⊢ ∫ (x : ℝ), 1 / R * (Icc (-(R / 2)) (R / 2)).indicator φ x = 1 / R * ∫ (x : ℝ) in -(R / 2)..R / 2, φ x
  rw [integral_const_mul, integral_indicator measurableSet_Icc, integral_Icc_eq_integral_Ioc,
    intervalIntegral.integral_of_le (by linarith)]

lemma b1_m0 (R : ℝ) (hR : 0 < R) : ∫ x, b1 R x = 1 := by
  have := b1_int_gen R hR (fun _ => 1)
  --> this : ∫ (x : ℝ), b1 R x * 1 = 1 / R * ∫ (x : ℝ) in -(R / 2)..R / 2, 1
  simp only [mul_one] at this
  --> this : ∫ (x : ℝ), b1 R x = 1 / R * ∫ (x : ℝ) in -(R / 2)..R / 2, 1
  rw [this]; simp; /-> ⊢ R⁻¹ * R = 1 -/ field_simp
lemma b1_m1 (R : ℝ) (hR : 0 < R) : ∫ x, b1 R x * x = 0 := by
  rw [b1_int_gen R hR (fun x => x), integral_id]; /-> ⊢ 1 / R * (((R / 2) ^ 2 - (-(R / 2)) ^ 2) / 2) = 0 -/ ring
lemma b1_m2 (R : ℝ) (hR : 0 < R) : ∫ x, b1 R x * x^2 = R^2/12 := by
  rw [b1_int_gen R hR (fun x => x^2), integral_pow]; norm_num; field_simp; /-> ⊢ (1 - -1) * 12 = 2 ^ 3 * 3 -/ ring

lemma b1_overlap (R : ℝ) (hR : 0 < R) (h : ℝ) : ∫ x, b1 R x * b1 R (x + h) = g1R R h := by
  have e : ∀ x, b1 R x * b1 R (x + h) = (1/R^2) * ind (max (-(R/2)) (-(R/2) - h)) (min (R/2) (R/2 - h)) x := by
    intro x
    --> x : ℝ
    unfold b1
    --> ⊢ 1 / R * ind (-(R / 2)) (R / 2) x * (1 / R * ind (-(R / 2)) (R / 2) (x + h)) = …
    have : ind (-(R/2)) (R/2) x * ind (-(R/2)) (R/2) (x + h) = ind (max (-(R/2)) (-(R/2) - h)) (min (R/2) (R/2 - h)) x := by
      by_cases h1 : x ∈ Icc (-(R/2)) (R/2)
      --> h1 : x ∈ Icc (-(R / 2)) (R / 2)
      · by_cases h2 : x + h ∈ Icc (-(R/2)) (R/2)
        --> h2 : x + h ∈ Icc (-(R / 2)) (R / 2)
        · rw [ind_mem h1, ind_mem h2, ind_mem]
          --> ⊢ 1 * 1 = 1
          · norm_num
          --> ⊢ x ∈ Icc (max (-(R / 2)) (-(R / 2) - h)) (min (R / 2) (R / 2 - h))
          · exact ⟨max_le h1.1 (by linarith [h2.1]), le_min h1.2 (by linarith [h2.2])⟩
        --> h2 : x + h ∉ Icc (-(R / 2)) (R / 2)
        · rw [ind_not h2, mul_zero, ind_not]
          --> ⊢ x ∉ Icc (max (-(R / 2)) (-(R / 2) - h)) (min (R / 2) (R / 2 - h))
          intro h3
          --> h3 : x ∈ Icc (max (-(R / 2)) (-(R / 2) - h)) (min (R / 2) (R / 2 - h))  ⊢ False
          exact h2 ⟨by linarith [(max_le_iff.mp h3.1).2], by linarith [(le_min_iff.mp h3.2).2]⟩
      --> h1 : x ∉ Icc (-(R / 2)) (R / 2)
      · rw [ind_not h1, zero_mul, ind_not]
        --> ⊢ x ∉ Icc (max (-(R / 2)) (-(R / 2) - h)) (min (R / 2) (R / 2 - h))
        intro h3
        --> h3 : x ∈ Icc (max (-(R / 2)) (-(R / 2) - h)) (min (R / 2) (R / 2 - h))  ⊢ False
        exact h1 ⟨(max_le_iff.mp h3.1).1, (le_min_iff.mp h3.2).1⟩
    rw [← this]; /-> ⊢ … = 1 / R ^ 2 * (ind (-(R / 2)) (R / 2) x * ind (-(R / 2)) (R / 2) (x + h)) -/ field_simp
  simp_rw [e]
  --> ⊢ ∫ (x : ℝ), 1 / R ^ 2 * ind (max (-(R / 2)) (-(R / 2) - h)) (min (R / 2) (R / 2 - h)) x = g1R R h
  rw [integral_const_mul]
  --> ⊢ 1 / R ^ 2 * ∫ (a : ℝ), ind (max (-(R / 2)) (-(R / 2) - h)) (min (R / 2) (R / 2 - h)) a = g1R R h
  unfold g1R
  --> ⊢ … = 1 / R * max 0 (1 - |h| / R)
  by_cases hh : |h| ≤ R
  --> hh : |h| ≤ R
  · have hlen : max (-(R/2)) (-(R/2) - h) ≤ min (R/2) (R/2 - h) := by
      rw [abs_le] at hh
      --> hh : -R ≤ h ∧ h ≤ R
      exact max_le (le_min (by linarith) (by linarith [hh.2])) (le_min (by linarith [hh.1]) (by linarith))
    rw [ind_int _ _ hlen]
    --> ⊢ 1 / R ^ 2 * (min (R / 2) (R / 2 - h) - max (-(R / 2)) (-(R / 2) - h)) = 1 / R * max 0 (1 - |h| / R)
    have hv : min (R/2) (R/2 - h) - max (-(R/2)) (-(R/2) - h) = R - |h| := by
      rcases le_total 0 h with h0 | h0
      --> h0 : 0 ≤ h
      · rw [min_eq_right (by linarith), max_eq_left (by linarith), abs_of_nonneg h0]; /-> ⊢ R / 2 - h - -(R / 2) = R - h -/ ring
      --> h0 : h ≤ 0
      · rw [min_eq_left (by linarith), max_eq_right (by linarith), abs_of_nonpos h0]; /-> ⊢ R / 2 - (-(R / 2) - h) = R - -h -/ ring
    rw [hv, max_eq_right]
    --> ⊢ 1 / R ^ 2 * (R - |h|) = 1 / R * (1 - |h| / R)
    · field_simp
    --> ⊢ 0 ≤ 1 - |h| / R
    · have : |h|/R ≤ 1 := by rw [div_le_iff₀ hR]; /-> ⊢ |h| ≤ 1 * R -/ linarith
      linarith
  --> hh : ¬|h| ≤ R
  · push Not at hh
    --> hh : R < |h|
    have hz : ∀ x, ind (max (-(R/2)) (-(R/2) - h)) (min (R/2) (R/2 - h)) x = 0 := by
      intro x
      --> x : ℝ
      apply ind_not
      --> ⊢ x ∉ Icc (max (-(R / 2)) (-(R / 2) - h)) (min (R / 2) (R / 2 - h))
      intro h3
      --> h3 : x ∈ Icc (max (-(R / 2)) (-(R / 2) - h)) (min (R / 2) (R / 2 - h))  ⊢ False
      have a1 := max_le_iff.mp h3.1
      --> a1 : -(R / 2) ≤ x ∧ -(R / 2) - h ≤ x
      have a2 := le_min_iff.mp h3.2
      --> a2 : x ≤ R / 2 ∧ x ≤ R / 2 - h
      rcases le_total 0 h with h0 | h0
      --> h0 : 0 ≤ h
      · rw [abs_of_nonneg h0] at hh; /-> hh : R < h -/ linarith [a1.1, a2.2]
      --> h0 : h ≤ 0
      · rw [abs_of_nonpos h0] at hh; /-> hh : R < -h -/ linarith [a1.2, a2.1]
    simp_rw [hz]
    --> ⊢ 1 / R ^ 2 * ∫ (a : ℝ), 0 = 1 / R * max 0 (1 - |h| / R)
    rw [integral_zero, mul_zero, max_eq_left, mul_zero]
    --> ⊢ 1 - |h| / R ≤ 0
    have : 1 < |h|/R := by rw [lt_div_iff₀ hR]; /-> ⊢ 1 * R < |h| -/ linarith
    linarith

lemma b3_meas (R : ℝ) : Measurable (b3 R) := by
  unfold b3
  --> ⊢ Measurable fun y => ∏ a, b1 R (y.ofLp a)
  refine Finset.measurable_prod _ fun a _ => (b1_meas R).comp ?_
  --> a : Fin 3;  x✝ : a ∈ Finset.univ  ⊢ Measurable fun y => y.ofLp a
  have : Continuous (fun y : Space => y a) := by fun_prop
  exact this.measurable
lemma b3_nonneg (R : ℝ) (hR : 0 < R) (y : Space) : 0 ≤ b3 R y := Finset.prod_nonneg fun a _ => b1_nonneg R _ hR
lemma b3_le (R : ℝ) (hR : 0 < R) (y : Space) : b3 R y ≤ (1/R)^3 := by
  unfold b3
  --> ⊢ ∏ a, b1 R (y.ofLp a) ≤ (1 / R) ^ 3
  calc ∏ a : Fin 3, b1 R (y a) ≤ ∏ _a : Fin 3, (1/R) :=
        Finset.prod_le_prod (fun a _ => b1_nonneg R _ hR) (fun a _ => b1_le R _ hR)
    _ = _ := by simp
lemma b3_far (R : ℝ) (hR : 0 < R) (y : Space) (hy : R < ‖y‖) : b3 R y = 0 := by
  by_contra hne
  --> hne : ¬b3 R y = 0  ⊢ False
  have h1 : ∀ a, |y a| ≤ R/2 := by
    intro a; by_contra hc; push Not at hc
    --> a : Fin 3;  hc : R / 2 < |y.ofLp a|  ⊢ False
    exact hne (Finset.prod_eq_zero (Finset.mem_univ a) (b1_zero R _ hc))
  have h2 : ‖y‖^2 ≤ 3 * (R/2)^2 := by
    rw [EuclideanSpace.real_norm_sq_eq, Fin.sum_univ_three]
    --> ⊢ y.ofLp 0 ^ 2 + y.ofLp 1 ^ 2 + y.ofLp 2 ^ 2 ≤ 3 * (R / 2) ^ 2
    have : ∀ a, (y a)^2 ≤ (R/2)^2 := fun a => by rw [← sq_abs]; /-> a : Fin 3  ⊢ |y.ofLp a| ^ 2 ≤ (R / 2) ^ 2 -/ exact pow_le_pow_left₀ (abs_nonneg _) (h1 a) 2
    linarith [this 0, this 1, this 2]
  have h3 : R^2 < ‖y‖^2 := pow_lt_pow_left₀ hy hR.le (by norm_num)
  nlinarith [sq_nonneg R]
lemma b3_cls (R : ℝ) (hR : 0 < R) : Cls (b3 R) :=
  ⟨(1/R)^3, R, fun y => by rw [abs_of_nonneg (b3_nonneg R hR y)]; exact b3_le R hR y, b3_far R hR, (b3_meas R).stronglyMeasurable⟩

lemma b3_mom (R : ℝ) (φ : Fin 3 → ℝ → ℝ) :
    ∫ y : Space, b3 R y * ∏ a, φ a (y a) = ∏ a, ∫ t, b1 R t * φ a t := by
  rw [← prodS (fun a t => b1 R t * φ a t)]
  --> ⊢ ∫ (y : Space), b3 R y * ∏ a, φ a (y.ofLp a) = ∫ (y : Space), ∏ a, b1 R (y.ofLp a) * φ a (y.ofLp a)
  congr 1; ext y
  --> y : Space  ⊢ b3 R y * ∏ a, φ a (y.ofLp a) = ∏ a, b1 R (y.ofLp a) * φ a (y.ofLp a)
  unfold b3; /-> ⊢ (∏ a, b1 R (y.ofLp a)) * ∏ a, φ a (y.ofLp a) = ∏ a, b1 R (y.ofLp a) * φ a (y.ofLp a) -/ rw [Finset.prod_mul_distrib]

lemma b3_m0 (R : ℝ) (hR : 0 < R) : ∫ y, b3 R y = 1 := by
  have := b3_mom R (fun _ _ => 1)
  --> this : ∫ (y : Space), b3 R y * ∏ a, 1 = ∏ a, ∫ (t : ℝ), b1 R t * 1
  simp only [Finset.prod_const_one, mul_one, b1_m0 R hR] at this
  --> this : ∫ (y : Space), b3 R y = 1
  exact this
lemma b3_m1 (R : ℝ) (hR : 0 < R) (k : Fin 3) : ∫ y : Space, b3 R y * y k = 0 := by
  have := b3_mom R (fun a t => if a = k then t else 1)
  --> this : (∫ (y : Space), b3 R y * ∏ a, if a = k then y.ofLp a else 1) = ∏ a, ∫ (t : ℝ), b1 R t * if a = k then t else 1
  have e : ∀ y : Space, ∏ a, (if a = k then y a else 1) = y k := fun y => by
    --> y : Space  ⊢ (∏ a, if a = k then y.ofLp a else 1) = y.ofLp k
    rw [Finset.prod_ite_eq' Finset.univ k (fun a => y a)]; simp
  simp_rw [e] at this
  --> this : ∫ (y : Space), b3 R y * y.ofLp k = ∏ a, ∫ (t : ℝ), b1 R t * if a = k then t else 1
  rw [this]
  --> ⊢ (∏ a, ∫ (t : ℝ), b1 R t * if a = k then t else 1) = 0
  exact Finset.prod_eq_zero (Finset.mem_univ k) (by simp [b1_m1 R hR])
lemma b3_m2 (R : ℝ) (hR : 0 < R) (k l : Fin 3) :
    ∫ y : Space, b3 R y * (y k * y l) = if k = l then R^2/12 else 0 := …  -- left out, as it's much like another proof

lemma b3_overlap (R : ℝ) (hR : 0 < R) (h : Space) : ∫ w, b3 R w * b3 R (w + h) = g3 R h := by
  have e : ∀ w : Space, b3 R w * b3 R (w + h) = ∏ a, (b1 R (w a) * b1 R (w a + h a)) := by
    intro w; unfold b3; rw [Finset.prod_mul_distrib]; /-> w : Space  ⊢ (∏ a, b1 R (w.ofLp a)) * ∏ a, b1 R ((w + h).ofLp a) = (∏ x, b1 R (w.ofLp x)) * ∏ x, b1 R (w.ofLp x + h.ofLp x) -/ simp
  simp_rw [e]
  --> ⊢ ∫ (w : Space), ∏ x, b1 R (w.ofLp x) * b1 R (w.ofLp x + h.ofLp x) = g3 R h
  rw [prodS (fun a t => b1 R t * b1 R (t + h a))]
  --> ⊢ ∏ a, ∫ (t : ℝ), b1 R t * b1 R (t + h.ofLp a) = g3 R h
  unfold g3
  --> ⊢ ∏ a, ∫ (t : ℝ), b1 R t * b1 R (t + h.ofLp a) = ∏ a, g1R R (h.ofLp a)
  exact Finset.prod_congr rfl fun a _ => b1_overlap R hR (h a)

lemma b3_mul_int (R : ℝ) (hR : 0 < R) (φ : Space → ℝ) (hφ : Continuous φ) : Integrable (fun y => b3 R y * φ y) := by
  obtain ⟨C, hC⟩ := (isCompact_closedBall (0:Space) R).exists_bound_of_continuousOn hφ.continuousOn
  --> C : ℝ;  hC : ∀ x ∈ Metric.closedBall 0 R, ‖φ x‖ ≤ C
  have hC0 : 0 ≤ C := (norm_nonneg _).trans (hC 0 (by simp [hR.le]))
  have c : Cls (fun y => b3 R y * φ y) := by
    refine ⟨(1/R)^3 * C, R, fun y => ?_, fun y hy => by simp only [b3_far R hR y hy, zero_mul],
      ((b3_meas R).mul hφ.measurable).stronglyMeasurable⟩
    --> y : Space  ⊢ |(fun y => b3 R y * φ y) y| ≤ (1 / R) ^ 3 * C
    simp only
    --> ⊢ |b3 R y * φ y| ≤ (1 / R) ^ 3 * C
    by_cases hy : ‖y‖ ≤ R
    --> hy : ‖y‖ ≤ R
    · rw [abs_mul, abs_of_nonneg (b3_nonneg R hR y)]
      --> ⊢ b3 R y * |φ y| ≤ (1 / R) ^ 3 * C
      exact mul_le_mul (b3_le R hR y) (hC y (by simpa using hy)) (abs_nonneg _) (by positivity)
    --> hy : ¬‖y‖ ≤ R
    · push Not at hy
      --> hy : R < ‖y‖
      rw [b3_far R hR y hy, zero_mul, abs_zero]; /-> ⊢ 0 ≤ (1 / R) ^ 3 * C -/ positivity
  exact c.integrable volume
end

section
open MeasureTheory Real Set

lemma Bswap {N : ℕ} {ψ : (Fin N → Space) → ℝ} (hψ : St ψ) (i : Fin N) (R : ℝ) (hR : 0 < R) :
    ∫ w, b3 R w * ∫ w', b3 R w' * Cor ψ i (w' - w) = JJ ψ i R := by
  obtain ⟨C, hC⟩ := (isCompact_closedBall (0:Space) (2*R)).exists_bound_of_continuousOn (Cor_cont hψ i).continuousOn
  --> C : ℝ;  hC : ∀ x ∈ Metric.closedBall 0 (2 * R), ‖Cor ψ i x‖ ≤ C
  have hC0 : 0 ≤ C := (norm_nonneg _).trans (hC 0 (by simp [hR.le]))
  set F : Space → Space → ℝ := fun w h => b3 R w * (b3 R (w + h) * Cor ψ i h) with hF
  have cF : Cls (Function.uncurry F) := by
    refine ⟨(1/R)^3 * ((1/R)^3 * C), 2*R, fun p => ?_, fun p hp => ?_, ?_⟩
    --> p : Space × Space  ⊢ |Function.uncurry F p| ≤ (1 / R) ^ 3 * ((1 / R) ^ 3 * C)
    · simp only [hF, Function.uncurry_def]
      --> ⊢ |b3 R p.1 * (b3 R (p.1 + p.2) * Cor ψ i p.2)| ≤ (1 / R) ^ 3 * ((1 / R) ^ 3 * C)
      by_cases h2 : ‖p.2‖ ≤ 2*R
      --> h2 : ‖p.2‖ ≤ 2 * R
      · rw [abs_mul, abs_mul, abs_of_nonneg (b3_nonneg R hR _), abs_of_nonneg (b3_nonneg R hR _)]
        --> ⊢ b3 R p.1 * (b3 R (p.1 + p.2) * |Cor ψ i p.2|) ≤ (1 / R) ^ 3 * ((1 / R) ^ 3 * C)
        exact mul_le_mul (b3_le R hR _) (mul_le_mul (b3_le R hR _) (hC _ (by simpa using h2)) (abs_nonneg _) (by positivity))
          (by have := b3_nonneg R hR (p.1 + p.2); positivity) (by positivity)
      --> h2 : ¬‖p.2‖ ≤ 2 * R
      · push Not at h2
        --> h2 : 2 * R < ‖p.2‖
        have : b3 R p.1 * (b3 R (p.1 + p.2) * Cor ψ i p.2) = 0 := by
          by_cases h1 : R < ‖p.1‖
          --> h1 : R < ‖p.1‖
          · rw [b3_far R hR _ h1, zero_mul]
          --> h1 : ¬R < ‖p.1‖
          · push Not at h1
            --> h1 : ‖p.1‖ ≤ R
            have h3 : R < ‖p.1 + p.2‖ := by
              have := norm_sub_le (p.1 + p.2) p.1
              --> this : ‖p.1 + p.2 - p.1‖ ≤ ‖p.1 + p.2‖ + ‖p.1‖
              rw [add_sub_cancel_left] at this
              --> this : ‖p.2‖ ≤ ‖p.1 + p.2‖ + ‖p.1‖
              linarith
            rw [b3_far R hR _ h3]; /-> ⊢ b3 R p.1 * (0 * Cor ψ i p.2) = 0 -/ ring
        rw [this, abs_zero]; /-> ⊢ 0 ≤ (1 / R) ^ 3 * ((1 / R) ^ 3 * C) -/ positivity
    --> p : Space × Space;  hp : 2 * R < ‖p‖  ⊢ Function.uncurry F p = 0
    · simp only [hF, Function.uncurry_def]
      --> ⊢ b3 R p.1 * (b3 R (p.1 + p.2) * Cor ψ i p.2) = 0
      by_cases h1 : R < ‖p.1‖
      --> h1 : R < ‖p.1‖
      · rw [b3_far R hR _ h1, zero_mul]
      --> h1 : ¬R < ‖p.1‖
      · push Not at h1
        --> h1 : ‖p.1‖ ≤ R
        have h2 : 2*R < ‖p.2‖ := by
          rw [Prod.norm_def] at hp
          --> hp : 2 * R < max ‖p.1‖ ‖p.2‖
          rcases lt_max_iff.mp hp with h | h
          --> h : 2 * R < ‖p.1‖
          · linarith
          --> h : 2 * R < ‖p.2‖
          · exact h
        have h3 : R < ‖p.1 + p.2‖ := by
          have := norm_sub_le (p.1 + p.2) p.1
          --> this : ‖p.1 + p.2 - p.1‖ ≤ ‖p.1 + p.2‖ + ‖p.1‖
          rw [add_sub_cancel_left] at this
          --> this : ‖p.2‖ ≤ ‖p.1 + p.2‖ + ‖p.1‖
          linarith
        rw [b3_far R hR _ h3]; ring
    --> ⊢ StronglyMeasurable (Function.uncurry F)
    · exact (((b3_meas R).comp measurable_fst).mul (((b3_meas R).comp (measurable_fst.add measurable_snd)).mul
        ((Cor_cont hψ i).measurable.comp measurable_snd))).stronglyMeasurable
  have hI : Integrable (Function.uncurry F) (volume.prod volume) := cF.integrable _
  have e1 : ∀ w, b3 R w * ∫ w', b3 R w' * Cor ψ i (w' - w) = ∫ h, F w h := by
    intro w
    --> w : Space
    simp only [hF]
    --> ⊢ b3 R w * ∫ (w' : Space), b3 R w' * Cor ψ i (w' - w) = ∫ (h : Space), b3 R w * (b3 R (w + h) * Cor ψ i h)
    rw [integral_const_mul]
    --> ⊢ b3 R w * ∫ (w' : Space), b3 R w' * Cor ψ i (w' - w) = b3 R w * ∫ (a : Space), b3 R (w + a) * Cor ψ i a
    congr 1
    --> ⊢ ∫ (w' : Space), b3 R w' * Cor ψ i (w' - w) = ∫ (a : Space), b3 R (w + a) * Cor ψ i a
    rw [← integral_add_left_eq_self (μ := (volume : Measure Space)) (fun w' => b3 R w' * Cor ψ i (w' - w)) w]
    --> ⊢ ∫ (x : Space), b3 R (w + x) * Cor ψ i (w + x - w) = ∫ (a : Space), b3 R (w + a) * Cor ψ i a
    congr 1; ext h
    --> h : Space  ⊢ b3 R (w + h) * Cor ψ i (w + h - w) = b3 R (w + h) * Cor ψ i h
    rw [add_sub_cancel_left]
  simp_rw [e1]
  --> ⊢ ∫ (w : Space) (h : Space), F w h = JJ ψ i R
  rw [integral_integral_swap hI]
  --> ⊢ ∫ (y : Space) (x : Space), F x y = JJ ψ i R
  unfold JJ
  --> ⊢ ∫ (y : Space) (x : Space), F x y = ∫ (h : Space), g3 R h * Cor ψ i h
  congr 1; ext h
  --> h : Space  ⊢ ∫ (x : Space), F x h = g3 R h * Cor ψ i h
  simp only [hF]
  --> ⊢ ∫ (x : Space), b3 R x * (b3 R (x + h) * Cor ψ i h) = g3 R h * Cor ψ i h
  rw [← b3_overlap R hR h, ← integral_mul_const]
  --> ⊢ ∫ (x : Space), b3 R x * (b3 R (x + h) * Cor ψ i h) = ∫ (a : Space), b3 R a * b3 R (a + h) * Cor ψ i h
  congr 1; ext w; /-> w : Space  ⊢ b3 R w * (b3 R (w + h) * Cor ψ i h) = b3 R w * b3 R (w + h) * Cor ψ i h -/ ring

noncomputable def Jb {N : ℕ} (ψ : (Fin N → Space) → ℝ) (i : Fin N) (R : ℝ) : ℝ := ∫ h, b3 R h * Cor ψ i h

lemma SS1b {N : ℕ} {ψ : (Fin N → Space) → ℝ} (hψ : St ψ) (i : Fin N) (R : ℝ) (hR : 0 < R) :
    1 - R^2/24 * ∑ k, ∫ x, dd ψ i k x ^ 2 ≤ Jb ψ i R := by
  set K : Fin 3 → Fin 3 → ℝ := fun k l => ∫ x, dd ψ i k x * dd ψ i l x with hK
  have hI1 : Integrable (fun h => b3 R h * Cor ψ i h) := b3_mul_int R hR _ (Cor_cont hψ i)
  have ckl : ∀ k l : Fin 3, Continuous (fun h : Space => h k * h l) := fun k l => by fun_prop
  have hφc : Continuous (fun h : Space => 1 - 1/2 * ∑ k, ∑ l, K k l * (h k * h l)) := by fun_prop
  have hI2 := b3_mul_int R hR _ hφc
  --> hI2 : Integrable (fun y => b3 R y * (1 - 1 / 2 * ∑ k, ∑ l, K k l * (y.ofLp k * y.ofLp l))) volume
  have h1 : ∫ h, b3 R h * (1 - 1/2 * ∑ k, ∑ l, K k l * (h k * h l)) ≤ ∫ h, b3 R h * Cor ψ i h :=
    integral_mono hI2 hI1 fun h => mul_le_mul_of_nonneg_left (cor_lb hψ i h) (b3_nonneg R hR h)
  refine le_trans (le_of_eq ?_) h1
  --> ⊢ … = ∫ (h : Space), b3 R h * (1 - 1 / 2 * ∑ k, ∑ l, K k l * (h.ofLp k * h.ofLp l))
  have e : ∀ h : Space, b3 R h * (1 - 1/2 * ∑ k, ∑ l, K k l * (h k * h l)) =
      b3 R h - 1/2 * ∑ k, ∑ l, K k l * (b3 R h * (h k * h l)) := by
    intro h
    --> h : Space
    rw [mul_sub, mul_one, mul_left_comm, Finset.mul_sum]
    --> ⊢ b3 R h - 1 / 2 * ∑ i, b3 R h * ∑ l, K i l * (h.ofLp i * h.ofLp l) = …
    congr 2
    --> ⊢ ∑ i, b3 R h * ∑ l, K i l * (h.ofLp i * h.ofLp l) = ∑ k, ∑ l, K k l * (b3 R h * (h.ofLp k * h.ofLp l))
    refine Finset.sum_congr rfl fun k _ => ?_
    --> k : Fin 3;  x✝ : k ∈ Finset.univ
    --> ⊢ b3 R h * ∑ l, K k l * (h.ofLp k * h.ofLp l) = ∑ l, K k l * (b3 R h * (h.ofLp k * h.ofLp l))
    rw [Finset.mul_sum]
    --> ⊢ ∑ i, b3 R h * (K k i * (h.ofLp k * h.ofLp i)) = ∑ l, K k l * (b3 R h * (h.ofLp k * h.ofLp l))
    exact Finset.sum_congr rfl fun l _ => by ring
  simp_rw [e]
  --> ⊢ … = ∫ (h : Space), b3 R h - 1 / 2 * ∑ x, ∑ x_1, K x x_1 * (b3 R h * (h.ofLp x * h.ofLp x_1))
  have hP : Integrable (b3 R) := by simpa using b3_mul_int R hR (fun _ => 1) continuous_const
  have hkl : ∀ k l, Integrable (fun h : Space => K k l * (b3 R h * (h k * h l))) := fun k l =>
    (b3_mul_int R hR _ (ckl k l)).const_mul _
  rw [integral_sub hP ((integrable_finsetSum _ fun k _ => integrable_finsetSum _ fun l _ => hkl k l).const_mul _),
    integral_const_mul, integral_finsetSum _ fun k _ => integrable_finsetSum _ fun l _ => hkl k l, b3_m0 R hR]
  --> ⊢ … = 1 - 1 / 2 * ∑ i, ∫ (a : Space), ∑ i_1, K i i_1 * (b3 R a * (a.ofLp i * a.ofLp i_1)) ∂volume
  have : ∀ k : Fin 3, ∫ h : Space, ∑ l, K k l * (b3 R h * (h k * h l)) = K k k * (R^2/12) := by
    intro k
    --> k : Fin 3
    rw [integral_finsetSum _ fun l _ => hkl k l]
    --> ⊢ ∑ i, ∫ (a : Space), K k i * (b3 R a * (a.ofLp k * a.ofLp i)) ∂volume = K k k * (R ^ 2 / 12)
    simp_rw [integral_const_mul, b3_m2 R hR]
    --> ⊢ (∑ x, K k x * if k = x then R ^ 2 / 12 else 0) = K k k * (R ^ 2 / 12)
    simp
  simp_rw [this]
  --> ⊢ 1 - R ^ 2 / 24 * ∑ k, ∫ (x : Fin N → Space), dd ψ i k x ^ 2 = 1 - 1 / 2 * ∑ x, K x x * (R ^ 2 / 12)
  rw [← Finset.sum_mul]
  --> ⊢ 1 - R ^ 2 / 24 * ∑ k, ∫ (x : Fin N → Space), dd ψ i k x ^ 2 = 1 - 1 / 2 * ((∑ i, K i i) * (R ^ 2 / 12))
  simp only [hK, pow_two]
  --> ⊢ 1 - R * R / 24 * ∑ x, ∫ (x_1 : Fin N → Space), dd ψ i x x_1 * dd ψ i x x_1 = 1 - 1 / 2 * ((∑ x, ∫ (x_1 : Fin N → Space), dd ψ i x x_1 * dd ψ i x x_1) * (R * R / 12))
  ring

noncomputable def Gamb {N : ℕ} (ψ : (Fin N → Space) → ℝ) (i : Fin N) (R : ℝ) (x : Fin N → Space) : ℝ :=
  ∫ w, b3 R w * ψ (x + Pi.single i w)

lemma SS2b {N : ℕ} {ψ : (Fin N → Space) → ℝ} (hψ : St ψ) (i : Fin N) (R : ℝ) (hR : 0 < R) :
    Jb ψ i R ^ 2 ≤ JJ ψ i R := by
  obtain ⟨Cp, rp, hrp0, hCp0, hCp, hrp, -⟩ := hψ.cls.nonneg_radius
  --> Cp rp : ℝ;  hrp0 : 0 ≤ rp;  hCp0 : 0 ≤ Cp;  hCp : ∀ (x : Fin N → Space), |ψ x| ≤ Cp
  --> hrp : ∀ (x : Fin N → Space), rp < ‖x‖ → ψ x = 0
  obtain ⟨Cg, hCg⟩ : ∃ Cg : ℝ, ∀ y, |b3 R y| ≤ Cg := ⟨(1/R)^3, fun y => by
    --> y : Space  ⊢ |b3 R y| ≤ (1 / R) ^ 3
    rw [abs_of_nonneg (b3_nonneg R hR y)]; /-> ⊢ b3 R y ≤ (1 / R) ^ 3 -/ exact b3_le R hR y⟩
  have hCg0 : 0 ≤ Cg := (abs_nonneg _).trans (hCg 0)
  have hg : Integrable (b3 R) := (b3_cls R hR).integrable volume
  have csh : Continuous (fun p : Space × (Fin N → Space) => ψ (p.2 + Pi.single i p.1)) :=
    hψ.cont.comp (continuous_snd.add ((sg_cont i).comp continuous_fst))
  -- J = ∫ ψ Γ
  have hI1 : Integrable (fun p : Space × (Fin N → Space) => b3 R p.1 * ψ p.2 * ψ (p.2 + Pi.single i p.1)) (volume.prod volume) :=
    (hg.mul_prod hψ.int).mul_bdd (c := Cp) csh.aestronglyMeasurable (Filter.Eventually.of_forall fun p => hCp _)
  have eJ : ∫ x, ψ x * Gamb ψ i R x = Jb ψ i R := by
    have a1 : ∫ x, ψ x * Gamb ψ i R x = ∫ x, ∫ w, b3 R w * ψ x * ψ (x + Pi.single i w) := by
      congr 1; ext x; unfold Gamb; rw [← integral_const_mul]; congr 1; ext w; /-> x : Fin N → Space;  w : Space  ⊢ ψ x * (b3 R w * ψ (x + Pi.single i w)) = b3 R w * ψ x * ψ (x + Pi.single i w) -/ ring
    rw [a1, ← integral_prod_symm _ hI1, integral_prod _ hI1]
    --> ⊢ ∫ (x : Space) (y : Fin N → Space), b3 R (x, y).1 * ψ (x, y).2 * ψ ((x, y).2 + Pi.single i (x, y).1) = Jb ψ i R
    unfold Jb Cor
    --> ⊢ … = ∫ (h : Space), b3 R h * ∫ (x : Fin N → Space), ψ x * ψ (x + Pi.single i h)
    congr 1; ext w; rw [← integral_const_mul]; congr 1; ext x; /-> w : Space;  x : Fin N → Space  ⊢ b3 R (w, x).1 * ψ (w, x).2 * ψ ((w, x).2 + Pi.single i (w, x).1) = b3 R w * (ψ x * ψ (x + Pi.single i w)) -/ ring
  have iJ : Integrable (fun x => ψ x * Gamb ψ i R x) := by
    refine (hI1.integral_prod_right).congr (Filter.Eventually.of_forall fun x => ?_)
    --> x : Fin N → Space
    --> ⊢ (fun y => ∫ (x : Space), b3 R (x, y).1 * ψ (x, y).2 * ψ ((x, y).2 + Pi.single i (x, y).1)) x = (fun x => ψ x * Gamb ψ i R x) x
    simp only; unfold Gamb; rw [← integral_const_mul]; congr 1; ext w; /-> w : Space  ⊢ b3 R w * ψ x * ψ (x + Pi.single i w) = ψ x * (b3 R w * ψ (x + Pi.single i w)) -/ ring
  -- ∫ Γ² 
  set M2 : (Fin N → Space) → (Space × Space) → ℝ := fun x p =>
    (b3 R p.1 * ψ (x + Pi.single i p.1)) * (b3 R p.2 * ψ (x + Pi.single i p.2)) with hM2
  have hMc : Measurable (Function.uncurry M2) := by
    simp only [hM2, Function.uncurry_def]
    --> ⊢ Measurable fun p => b3 R p.2.1 * ψ (p.1 + Pi.single i p.2.1) * (b3 R p.2.2 * ψ (p.1 + Pi.single i p.2.2))
    have c1 : Measurable (fun q : (Fin N → Space) × (Space × Space) => q.2.1) := measurable_fst.comp measurable_snd
    have c2 : Measurable (fun q : (Fin N → Space) × (Space × Space) => q.2.2) := measurable_snd.comp measurable_snd
    exact (((b3_meas R).comp c1).mul (hψ.cont.measurable.comp (measurable_fst.add ((sg_cont i).measurable.comp c1)))).mul
      (((b3_meas R).comp c2).mul (hψ.cont.measurable.comp (measurable_fst.add ((sg_cont i).measurable.comp c2))))
  have cM : Cls (Function.uncurry M2) := by
    refine ⟨(Cg * Cp) * (Cg * Cp), rp + R, fun q => ?_, fun q hq => ?_, hMc.stronglyMeasurable⟩
    --> q : (Fin N → Space) × Space × Space  ⊢ |Function.uncurry M2 q| ≤ Cg * Cp * (Cg * Cp)
    · simp only [hM2, Function.uncurry_def, abs_mul]
      --> ⊢ |b3 R q.2.1| * |ψ (q.1 + Pi.single i q.2.1)| * (|b3 R q.2.2| * |ψ (q.1 + Pi.single i q.2.2)|) ≤ Cg * Cp * (Cg * Cp)
      exact mul_le_mul (mul_le_mul (hCg _) (hCp _) (abs_nonneg _) hCg0) (mul_le_mul (hCg _) (hCp _) (abs_nonneg _) hCg0)
        (by positivity) (by positivity)
    --> q : (Fin N → Space) × Space × Space;  hq : rp + R < ‖q‖  ⊢ Function.uncurry M2 q = 0
    · simp only [hM2, Function.uncurry_def]
      --> ⊢ b3 R q.2.1 * ψ (q.1 + Pi.single i q.2.1) * (b3 R q.2.2 * ψ (q.1 + Pi.single i q.2.2)) = 0
      by_contra hne
      --> hne : ¬b3 R q.2.1 * ψ (q.1 + Pi.single i q.2.1) * (b3 R q.2.2 * ψ (q.1 + Pi.single i q.2.2)) = 0
      --> ⊢ False
      have h1 : ‖q.2.1‖ ≤ R := by
        by_contra hc; push Not at hc; /-> hc : R < ‖q.2.1‖  ⊢ False -/ exact hne (by rw [b3_far R hR _ hc]; /-> ⊢ 0 * ψ (q.1 + Pi.single i q.2.1) * (b3 R q.2.2 * ψ (q.1 + Pi.single i q.2.2)) = 0 -/ ring)
      have h2 : ‖q.2.2‖ ≤ R := by
        by_contra hc; push Not at hc; /-> hc : R < ‖q.2.2‖  ⊢ False -/ exact hne (by rw [b3_far R hR _ hc]; /-> ⊢ b3 R q.2.1 * ψ (q.1 + Pi.single i q.2.1) * (0 * ψ (q.1 + Pi.single i q.2.2)) = 0 -/ ring)
      have h3 : ‖q.1 + Pi.single i q.2.1‖ ≤ rp := by
        by_contra hc; push Not at hc; exact hne (by rw [hrp _ hc]; /-> hc : rp < ‖q.1 + Pi.single i q.2.1‖  ⊢ b3 R q.2.1 * 0 * (b3 R q.2.2 * ψ (q.1 + Pi.single i q.2.2)) = 0 -/ ring)
      have h4 : ‖q.1‖ ≤ rp + R := by
        have e : q.1 = (q.1 + Pi.single i q.2.1) - Pi.single i q.2.1 := by abel
        rw [e]
        --> ⊢ ‖q.1 + Pi.single i q.2.1 - Pi.single i q.2.1‖ ≤ rp + R
        refine (norm_sub_le _ _).trans ?_
        --> ⊢ ‖q.1 + Pi.single i q.2.1‖ + ‖Pi.single i q.2.1‖ ≤ rp + R
        have : ‖(Pi.single i q.2.1 : Fin N → Space)‖ = ‖q.2.1‖ := Pi.norm_single (G := fun _ : Fin N => Space) (i := i) q.2.1
        linarith
      have : ‖q‖ ≤ rp + R := by
        rw [Prod.norm_def, Prod.norm_def]
        --> ⊢ max ‖q.1‖ (max ‖q.2.1‖ ‖q.2.2‖) ≤ rp + R
        exact max_le h4 (max_le (by linarith) (by linarith))
      linarith
  have hI2 : Integrable (Function.uncurry M2) (volume.prod (volume.prod volume)) := cM.integrable _
  have eG : ∀ x, ∫ p, M2 x p ∂(volume.prod volume) = Gamb ψ i R x * Gamb ψ i R x := fun x =>
    integral_prod_mul (fun w => b3 R w * ψ (x + Pi.single i w)) (fun w => b3 R w * ψ (x + Pi.single i w))
  have iG : Integrable (fun x => Gamb ψ i R x * Gamb ψ i R x) :=
    (hI2.integral_prod_left).congr (Filter.Eventually.of_forall fun x => eG x)
  have eF : ∫ x, Gamb ψ i R x * Gamb ψ i R x = JJ ψ i R := by
    simp_rw [← eG]
    --> ⊢ ∫ (x : Fin N → Space), ∫ (p : Space × Space), M2 x p ∂volume.prod volume = JJ ψ i R
    rw [integral_integral_swap hI2, ← Bswap hψ i R hR]
    --> ⊢ ∫ (y : Space × Space), ∫ (x : Fin N → Space), M2 x y ∂volume.prod volume = ∫ (w : Space), b3 R w * ∫ (w' : Space), b3 R w' * Cor ψ i (w' - w)
    have e3 : ∀ p : Space × Space, ∫ x, M2 x p = b3 R p.1 * (b3 R p.2 * Cor ψ i (p.2 - p.1)) := by
      intro p
      --> p : Space × Space
      simp only [hM2]
      --> ⊢ ∫ (x : Fin N → Space), b3 R p.1 * ψ (x + Pi.single i p.1) * (b3 R p.2 * ψ (x + Pi.single i p.2)) = …
      have : ∀ x : Fin N → Space, (b3 R p.1 * ψ (x + Pi.single i p.1)) * (b3 R p.2 * ψ (x + Pi.single i p.2)) =
          (b3 R p.1 * b3 R p.2) * (ψ (x + Pi.single i p.1) * ψ (x + Pi.single i p.2)) := fun x => by ring
      simp_rw [this]
      --> ⊢ ∫ (x : Fin N → Space), b3 R p.1 * b3 R p.2 * (ψ (x + Pi.single i p.1) * ψ (x + Pi.single i p.2)) = …
      rw [integral_const_mul]
      --> ⊢ b3 R p.1 * b3 R p.2 * ∫ (a : Fin N → Space), ψ (a + Pi.single i p.1) * ψ (a + Pi.single i p.2) = …
      have e4 : ∫ x : Fin N → Space, ψ (x + Pi.single i p.1) * ψ (x + Pi.single i p.2) = Cor ψ i (p.2 - p.1) := by
        unfold Cor
        --> ⊢ … = ∫ (x : Fin N → Space), ψ x * ψ (x + Pi.single i (p.2 - p.1))
        have hh := integral_add_right_eq_self (μ := (volume : Measure (Fin N → Space)))
          (fun x => ψ x * ψ (x + (Pi.single i (p.2 - p.1) : Fin N → Space))) (Pi.single i p.1 : Fin N → Space)
        --> hh : ∫ (x : Fin N → Space), ψ (x + Pi.single i p.1) * ψ (x + Pi.single i p.1 + Pi.single i (p.2 - p.1)) = ∫ (x : Fin N → Space), ψ x * ψ (x + Pi.single i (p.2 - p.1))
        rw [← hh]
        --> ⊢ … = ∫ (x : Fin N → Space), ψ (x + Pi.single i p.1) * ψ (x + Pi.single i p.1 + Pi.single i (p.2 - p.1))
        congr 1; ext x
        --> x : Fin N → Space
        --> ⊢ ψ (x + Pi.single i p.1) * ψ (x + Pi.single i p.2) = ψ (x + Pi.single i p.1) * ψ (x + Pi.single i p.1 + Pi.single i (p.2 - p.1))
        rw [add_assoc, ← Pi.single_add]; congr 3; abel
      rw [e4]; /-> ⊢ b3 R p.1 * b3 R p.2 * Cor ψ i (p.2 - p.1) = b3 R p.1 * (b3 R p.2 * Cor ψ i (p.2 - p.1)) -/ ring
    simp_rw [e3]
    --> ⊢ ∫ (y : Space × Space), b3 R y.1 * (b3 R y.2 * Cor ψ i (y.2 - y.1)) ∂volume.prod volume = …
    have hI3 : Integrable (fun p : Space × Space => b3 R p.1 * (b3 R p.2 * Cor ψ i (p.2 - p.1))) (volume.prod volume) :=
      (hI2.integral_prod_right).congr (Filter.Eventually.of_forall fun p => e3 p)
    rw [integral_prod _ hI3]
    --> ⊢ ∫ (x : Space) (y : Space), b3 R (x, y).1 * (b3 R (x, y).2 * Cor ψ i ((x, y).2 - (x, y).1)) = …
    congr 1; ext w; simp only; /-> w : Space  ⊢ ∫ (y : Space), b3 R w * (b3 R y * Cor ψ i (y - w)) = b3 R w * ∫ (w' : Space), b3 R w' * Cor ψ i (w' - w) -/ rw [integral_const_mul]
  have h0 : 0 ≤ ∫ x, (Gamb ψ i R x * Gamb ψ i R x - 2 * Jb ψ i R * (ψ x * Gamb ψ i R x) + Jb ψ i R ^ 2 * ψ x ^ 2) :=
    integral_nonneg fun x => by
      --> x : Fin N → Space
      --> ⊢ 0 x ≤ Gamb ψ i R x * Gamb ψ i R x - 2 * Jb ψ i R * (ψ x * Gamb ψ i R x) + Jb ψ i R ^ 2 * ψ x ^ 2
      simp only [Pi.zero_apply]
      --> ⊢ 0 ≤ Gamb ψ i R x * Gamb ψ i R x - 2 * Jb ψ i R * (ψ x * Gamb ψ i R x) + Jb ψ i R ^ 2 * ψ x ^ 2
      nlinarith [sq_nonneg (Gamb ψ i R x - Jb ψ i R * ψ x)]
  have l := int_lin3 volume _ _ _ iG (iJ.const_mul (2 * Jb ψ i R)) (hψ.int2.const_mul (Jb ψ i R ^ 2))
  --> l : ∫ (s : Fin N → Space), Gamb ψ i R s * Gamb ψ i R s - 2 * Jb ψ i R * (ψ s * Gamb ψ i R s) + Jb ψ i R ^ 2 * ψ s ^ 2 = ((∫ (s : Fin N → Space), Gamb ψ i R s * Gamb ψ i R s) - ∫ (s : Fin N → Space), 2 * Jb ψ i R * (ψ s * Gamb ψ i R s)) + ∫ (s : Fin N → Space), Jb ψ i R ^ 2 * ψ s ^ 2
  beta_reduce at l
  rw [l, integral_const_mul, integral_const_mul, hψ.norm, eJ, eF] at h0
  --> h0 : 0 ≤ JJ ψ i R - 2 * Jb ψ i R * Jb ψ i R + Jb ψ i R ^ 2 * 1
  nlinarith
end

section
open MeasureTheory Real Set

lemma kin_lb2 {N : ℕ} {ψ : (Fin N → Space) → ℝ} (up : ℕ) (hst : IsState N up ψ) (R : ℝ) (hR : 0 < R) (lo hi : ℝ) (hlh : lo ≤ hi)
    (s0 : ℝ) (hs0 : 0 ≤ s0) :
    (∫ x, ψ x ^ 2 * ∑ i, IndB lo hi (x i)) - N * (1 - 4*s0^3 + 3*s0^4)
      - 2 * (2/(3*R))^3 * (6.448^3 * ((hi + R/6.448) - (lo - R/6.448))^3)
      ≤ s0^3 * (R^2/3) * kinetic ψ := by
  have hψ : St ψ := ⟨hst.1, hst.2.1, hst.2.2.2⟩
  have iM := (kin_lb up hst R hR lo hi hlh).1
  --> iM : Integrable (fun x => ψ x ^ 2 * ∑ i, IndB lo hi (x i)) volume
  have k2 := K2 up hst R hR lo hi hlh
  --> k2 : ∑ i, ∫ (z : Space), Phi ψ (fz R z) i ≤ 2 * (2 / (3 * R)) ^ 3 * (6.448 ^ 3 * (hi + R / 6.448 - (lo - R / 6.448)) ^ 3) + ∫ (x : Fin N → Space), ψ x ^ 2 * ∑ i, (1 - IndB lo hi (x i))
  have k1 : ∑ i : Fin N, (4*s0^3*(1 - R^2/24 * ∑ k, ∫ x, dd ψ i k x ^ 2) - 3*s0^4) ≤ ∑ i, ∫ z, Phi ψ (fz R z) i :=
    Finset.sum_le_sum fun i _ => by
      --> i : Fin N;  x✝ : i ∈ Finset.univ
      --> ⊢ 4 * s0 ^ 3 * (1 - R ^ 2 / 24 * ∑ k, ∫ (x : Fin N → Space), dd ψ i k x ^ 2) - 3 * s0 ^ 4 ≤ ∫ (z : Space), Phi ψ (fz R z) i
      rw [(Phi_z hψ i R hR).2]
      --> ⊢ … ≤ ∫ (h : Space), PP R h * Cor ψ i h
      have a1 := SS1b hψ i R hR
      --> a1 : 1 - R ^ 2 / 24 * ∑ k, ∫ (x : Fin N → Space), dd ψ i k x ^ 2 ≤ Jb ψ i R
      have a2 := SS2b hψ i R hR
      --> a2 : Jb ψ i R ^ 2 ≤ JJ ψ i R
      have a3 := SS2 hψ i R hR
      --> a3 : JJ ψ i R ^ 2 ≤ ∫ (h : Space), PP R h * Cor ψ i h
      have b1 : 2*s0*Jb ψ i R - s0^2 ≤ JJ ψ i R := by nlinarith [sq_nonneg (Jb ψ i R - s0)]
      have b2 : 2*s0^2*JJ ψ i R - s0^4 ≤ ∫ h, PP R h * Cor ψ i h := by nlinarith [sq_nonneg (JJ ψ i R - s0^2)]
      have b3 : 2*s0^2*(2*s0*Jb ψ i R - s0^2) ≤ 2*s0^2*JJ ψ i R := mul_le_mul_of_nonneg_left b1 (by positivity)
      have b4 : 4*s0^3*(1 - R^2/24 * ∑ k, ∫ x, dd ψ i k x ^ 2) ≤ 4*s0^3*Jb ψ i R := mul_le_mul_of_nonneg_left a1 (by positivity)
      nlinarith
  have e1 : ∫ x, ψ x ^ 2 * ∑ i : Fin N, (1 - IndB lo hi (x i)) = N - ∫ x, ψ x ^ 2 * ∑ i, IndB lo hi (x i) := by
    have : ∀ x : Fin N → Space, ψ x ^ 2 * ∑ i : Fin N, (1 - IndB lo hi (x i)) = N * ψ x ^ 2 - ψ x ^ 2 * ∑ i, IndB lo hi (x i) := by
      intro x; rw [Finset.sum_sub_distrib]; simp; ring
    simp_rw [this]
    --> ⊢ ∫ (x : Fin N → Space), ↑N * ψ x ^ 2 - ψ x ^ 2 * ∑ i, IndB lo hi (x i) = …
    rw [integral_sub (hψ.int2.const_mul _) iM, integral_const_mul, hψ.norm, mul_one]
  have e2 : kinetic ψ = 1/2 * ∑ i, ∑ k, ∫ x, dd ψ i k x ^ 2 := by
    unfold kinetic
    --> ⊢ 1 / 2 * ∫ (x : Fin N → Space), ∑ i, ∑ k, (fderiv ℝ ψ x) (Pi.single i (EuclideanSpace.single k 1)) ^ 2 = …
    have hi2 : ∀ i k, Integrable (fun x => dd ψ i k x ^ 2) := fun i k => by
      --> i : Fin N;  k : Fin 3  ⊢ Integrable (fun x => dd ψ i k x ^ 2) volume
      simpa [pow_two] using hψ.dd_int i k k
    congr 1
    --> ⊢ ∫ (x : Fin N → Space), ∑ i, ∑ k, (fderiv ℝ ψ x) (Pi.single i (EuclideanSpace.single k 1)) ^ 2 = ∑ i, ∑ k, ∫ (x : Fin N → Space), dd ψ i k x ^ 2
    change ∫ x, ∑ i, ∑ k, dd ψ i k x ^ 2 = _
    --> ⊢ ∫ (x : Fin N → Space), ∑ i, ∑ k, dd ψ i k x ^ 2 = ∑ i, ∑ k, ∫ (x : Fin N → Space), dd ψ i k x ^ 2
    rw [integral_finsetSum _ fun i _ => integrable_finsetSum _ fun k _ => hi2 i k]
    --> ⊢ ∑ i, ∫ (a : Fin N → Space), ∑ i_1, dd ψ i i_1 a ^ 2 ∂volume = ∑ i, ∑ k, ∫ (x : Fin N → Space), dd ψ i k x ^ 2
    exact Finset.sum_congr rfl fun i _ => integral_finsetSum _ fun k _ => hi2 i k
  have e3 : ∑ i : Fin N, (4*s0^3*(1 - R^2/24 * ∑ k, ∫ x, dd ψ i k x ^ 2) - 3*s0^4) =
      N * (4*s0^3 - 3*s0^4) - 4*s0^3*(R^2/24) * ∑ i, ∑ k, ∫ x, dd ψ i k x ^ 2 := by
    have : ∀ i : Fin N, (4*s0^3*(1 - R^2/24 * ∑ k, ∫ x, dd ψ i k x ^ 2) - 3*s0^4) =
        (4*s0^3 - 3*s0^4) - 4*s0^3*(R^2/24) * ∑ k, ∫ x, dd ψ i k x ^ 2 := fun i => by ring
    simp_rw [this]
    --> ⊢ ∑ x, (4 * s0 ^ 3 - 3 * s0 ^ 4 - 4 * s0 ^ 3 * (R ^ 2 / 24) * ∑ k, ∫ (x_1 : Fin N → Space), dd ψ x k x_1 ^ 2) = …
    rw [Finset.sum_sub_distrib, ← Finset.mul_sum]; simp; /-> ⊢ ↑N * (4 * s0 ^ 3) - ↑N * (3 * s0 ^ 4) = ↑N * (4 * s0 ^ 3 - 3 * s0 ^ 4) -/ ring
  rw [e3] at k1
  --> k1 : ↑N * (4 * s0 ^ 3 - 3 * s0 ^ 4) - 4 * s0 ^ 3 * (R ^ 2 / 24) * ∑ i, … ≤ …
  rw [e1] at k2
  --> k2 : … ≤ … + (↑N - ∫ (x : Fin N → Space), ψ x ^ 2 * ∑ i, IndB lo hi (x i))
  rw [e2]
  --> ⊢ … ≤ s0 ^ 3 * (R ^ 2 / 3) * (1 / 2 * ∑ i, ∑ k, ∫ (x : Fin N → Space), dd ψ i k x ^ 2)
  nlinarith

lemma cself_val2 (ρ : ℝ) (hρ : 0 < ρ) :
    4*π*(((4*π)^(3/2:ℝ))⁻¹ * (2*((ρ*6.448)^2/(8*π)))^(-1/2:ℝ)) = 1/(ρ*6.448) := by
  have h6 : (4*π)^(3/2:ℝ) = 4*π*√(4*π) := by
    rw [show (3/2:ℝ) = 1 + 1/2 by norm_num, rpow_add (by positivity), rpow_one, sqrt_eq_rpow]
  have h7 : (2*((ρ*6.448)^2/(8*π)))^(-1/2:ℝ) = √(4*π)/(ρ*6.448) := by
    rw [show (-1/2:ℝ) = -(1/2) by norm_num, rpow_neg (by positivity), ← sqrt_eq_rpow,
      show 2*((ρ*6.448)^2/(8*π)) = (ρ*6.448)^2/(4*π) by field_simp; ring, sqrt_div (by positivity),
      sqrt_sq (by positivity), inv_div]
  rw [h6, h7]
  --> ⊢ 4 * π * ((4 * π * √(4 * π))⁻¹ * (√(4 * π) / (ρ * 6.448))) = 1 / (ρ * 6.448)
  have : 0 < √(4*π) := by positivity
  field_simp

lemma pot_lb2 {n N : ℕ} {ψ : (Fin N → Space) → ℝ} (hψ : St ψ) (d ρ : ℝ) (hd : 1 ≤ d) (hρ : 0 < ρ)
    (iM : Integrable (fun x => ψ x ^ 2 * ∑ i, IndB (-d) (n+d) (x i)))
    (hm0 : 0 ≤ ∫ x, ψ x ^ 2 * ∑ i, IndB (-d) (n+d) (x i)) :
    -(N * (1/(ρ*6.448))) - ρ^2/(2*6.448) * ((∫ x, ψ x ^ 2 * ∑ i, IndB (-d) (n+d) (x i)) + N * (ρ^2/d^2)) ≤
      ∫ x, coulomb n x * ψ x ^ 2 := by
  set a : ℝ := (ρ*6.448)^2/(8*π) with ha
  have ha0 : 0 < a := by positivity
  set ε : ℝ := 3 * exp (-(6.448*d)^2/(8*a)) with hε
  have hd0 : 0 < d := by linarith
  have hε1 : ε ≤ ρ^2/d^2 := by
    have e1 : -(6.448*d)^2/(8*a) = -(π*d^2/ρ^2) := by rw [ha]; /-> ⊢ -(6.448 * d) ^ 2 / (8 * ((ρ * 6.448) ^ 2 / (8 * π))) = -(π * d ^ 2 / ρ ^ 2) -/ field_simp
    rw [hε, e1, exp_neg]
    --> ⊢ 3 * (rexp (π * d ^ 2 / ρ ^ 2))⁻¹ ≤ ρ ^ 2 / d ^ 2
    have h1 : π*d^2/ρ^2 ≤ exp (π*d^2/ρ^2) := by linarith [add_one_le_exp (π*d^2/ρ^2)]
    have h2 : (exp (π*d^2/ρ^2))⁻¹ ≤ (π*d^2/ρ^2)⁻¹ := inv_anti₀ (by positivity) h1
    have h3 : (π*d^2/ρ^2)⁻¹ ≤ (3*d^2/ρ^2)⁻¹ := inv_anti₀ (by positivity) (by
      --> ⊢ 3 * d ^ 2 / ρ ^ 2 ≤ π * d ^ 2 / ρ ^ 2
      apply div_le_div_of_nonneg_right _ (by positivity)
      --> ⊢ 3 * d ^ 2 ≤ π * d ^ 2
      nlinarith [pi_gt_three, sq_nonneg d])
    calc 3 * (exp (π*d^2/ρ^2))⁻¹ ≤ 3 * (3*d^2/ρ^2)⁻¹ := by linarith
      _ = ρ^2/d^2 := by field_simp
  have hε0 : 0 ≤ ε := by rw [hε]; positivity
  have hu0 : 4*π*a*((6.448:ℝ)^3)⁻¹ = ρ^2/(2*6.448) := by rw [ha]; field_simp; ring
  set m := ∫ x, ψ x ^ 2 * ∑ i, IndB (-d) (n+d) (x i) with hm
  --> ⊢ -(↑N * (1 / (ρ * 6.448))) - ρ ^ 2 / (2 * 6.448) * (m + ↑N * (ρ ^ 2 / d ^ 2)) ≤ …
  have hpw : ∀ᵐ x : Fin N → Space, (-(N * (1/(ρ*6.448))) - ρ^2/(2*6.448) * N * ε) * ψ x ^ 2
      - ρ^2/(2*6.448) * (ψ x ^ 2 * ∑ i, IndB (-d) (n+d) (x i)) ≤ coulomb n x * ψ x ^ 2 := by
    filter_upwards [ae_inj N] with x hx
    --> x : Fin N → Space;  hx : Function.Injective x
    have := pointwiseB n N x hx a ha0 (fun y => ((6.448:ℝ)^3)⁻¹ * (IndB (-d) (n+d) y + ε))
      (fun y s hs hsa => beta_ok n a d ha0 hd0.le y s hs hsa)
    --> this : -(↑N * (4 * π * (((4 * π) ^ (3 / 2))⁻¹ * (2 * a) ^ (-1 / 2)))) - 4 * π * a * ∑ i, (6.448 ^ 3)⁻¹ * (IndB (-d) (↑n + d) (x i) + ε) ≤ coulomb n x
    rw [cself_val2 ρ hρ] at this
    --> this : -(↑N * (1 / (ρ * 6.448))) - 4 * π * a * ∑ i, (6.448 ^ 3)⁻¹ * (IndB (-d) (↑n + d) (x i) + ε) ≤ coulomb n x
    have e : 4*π*a * ∑ i, ((6.448:ℝ)^3)⁻¹ * (IndB (-d) (n+d) (x i) + ε) =
        ρ^2/(2*6.448) * (∑ i, IndB (-d) (n+d) (x i) + N * ε) := by
      rw [← Finset.mul_sum, ← mul_assoc, hu0, Finset.sum_add_distrib]; /-> ⊢ ρ ^ 2 / (2 * 6.448) * (∑ x_1, IndB (-d) (↑n + d) (x x_1) + ∑ x, ε) = … -/ simp
    rw [e] at this
    --> this : -(↑N * (1 / (ρ * 6.448))) - ρ ^ 2 / (2 * 6.448) * (∑ i, IndB (-d) (↑n + d) (x i) + ↑N * ε) ≤ coulomb n x
    have h2 := mul_le_mul_of_nonneg_right this (sq_nonneg (ψ x))
    --> h2 : (-(↑N * (1 / (ρ * 6.448))) - ρ ^ 2 / (2 * 6.448) * (∑ i, IndB (-d) (↑n + d) (x i) + ↑N * ε)) * ψ x ^ 2 ≤ coulomb n x * ψ x ^ 2
    linarith
  have iL : Integrable (fun x => (-(N * (1/(ρ*6.448))) - ρ^2/(2*6.448) * N * ε) * ψ x ^ 2
      - ρ^2/(2*6.448) * (ψ x ^ 2 * ∑ i, IndB (-d) (n+d) (x i))) := (hψ.int2.const_mul _).sub (iM.const_mul _)
  have hN0 : (0:ℝ) ≤ N := by positivity
  have h3 : (0:ℝ) < ρ^2/(2*6.448) := by positivity
  have hval : -(N * (1/(ρ*6.448))) - ρ^2/(2*6.448) * (m + N * (ρ^2/d^2)) ≤
      -(N * (1/(ρ*6.448))) - ρ^2/(2*6.448) * N * ε - ρ^2/(2*6.448) * m := by
    have : N * ε ≤ N * (ρ^2/d^2) := mul_le_mul_of_nonneg_left hε1 hN0
    nlinarith
  by_cases hi : Integrable (fun x => coulomb n x * ψ x ^ 2)
  --> hi : Integrable (fun x => coulomb n x * ψ x ^ 2) volume
  · have := integral_mono_ae iL hi hpw
    --> this : ∫ (x : Fin N → Space), (-(↑N * (1 / (ρ * 6.448))) - ρ ^ 2 / (2 * 6.448) * ↑N * ε) * ψ x ^ 2 - ρ ^ 2 / (2 * 6.448) * (ψ x ^ 2 * ∑ i, IndB (-d) (↑n + d) (x i)) ≤ ∫ (x : Fin N → Space), coulomb n x * ψ x ^ 2
    rw [integral_sub (hψ.int2.const_mul _) (iM.const_mul _), integral_const_mul, integral_const_mul, hψ.norm, mul_one] at this
    --> this : -(↑N * (1 / (ρ * 6.448))) - ρ ^ 2 / (2 * 6.448) * ↑N * ε - ρ ^ 2 / (2 * 6.448) * ∫ (a : Fin N → Space), ψ a ^ 2 * ∑ i, IndB (-d) (↑n + d) (a i) ≤ …
    linarith
  --> hi : ¬Integrable (fun x => coulomb n x * ψ x ^ 2) volume
  · rw [integral_undef hi]
    --> ⊢ -(↑N * (1 / (ρ * 6.448))) - ρ ^ 2 / (2 * 6.448) * (m + ↑N * (ρ ^ 2 / d ^ 2)) ≤ 0
    have h4 : 0 ≤ N * (ρ^2/d^2) := by positivity
    have h5 : (0:ℝ) ≤ N * (1/(ρ*6.448)) := by positivity
    nlinarith

theorem lower3 : Claim (-0.187105) := by
  unfold Claim
  --> ⊢ ∀ᶠ (n : ℕ) in Filter.atTop, ∀ (ψ : (Fin (n ^ 3) → Space) → ℝ), IsState (n ^ 3) (n ^ 3 / 2) ψ → ↑n ^ 3 * -0.187105 ≤ energy (coulomb n) ψ
  rw [Filter.eventually_atTop]
  --> ⊢ ∃ a, ∀ (b : ℕ), a ≤ b → ∀ (ψ : (Fin (b ^ 3) → Space) → ℝ), IsState (b ^ 3) (b ^ 3 / 2) ψ → ↑b ^ 3 * -0.187105 ≤ energy (coulomb b) ψ
  refine ⟨10^8, fun n hn ψ hst => ?_⟩
  --> n : ℕ;  hn : 10 ^ 8 ≤ n;  ψ : (Fin (n ^ 3) → Space) → ℝ;  hst : IsState (n ^ 3) (n ^ 3 / 2) ψ
  --> ⊢ ↑n ^ 3 * -0.187105 ≤ energy (coulomb n) ψ
  have hψ : St ψ := ⟨hst.1, hst.2.1, hst.2.2.2⟩
  have hnr : (10^8:ℝ) ≤ n := by exact_mod_cast hn
  have iM := (kin_lb _ hst (8.4:ℝ) (by norm_num) (-1000) ((n:ℝ)+1000) (by linarith)).1
  --> iM : Integrable (fun x => ψ x ^ 2 * ∑ i, IndB (-1000) (↑n + 1000) (x i)) volume
  have hk := kin_lb2 _ hst (8.4:ℝ) (by norm_num) (-1000) ((n:ℝ)+1000) (by linarith) 0.795 (by norm_num)
  --> hk : (∫ (x : Fin (n ^ 3) → Space), ψ x ^ 2 * ∑ i, IndB (-1000) (↑n + 1000) (x i)) - ↑(n ^ 3) * (1 - 4 * 0.795 ^ 3 + 3 * 0.795 ^ 4) - 2 * (2 / (3 * 8.4)) ^ 3 * (6.448 ^ 3 * (↑n + 1000 + 8.4 / 6.448 - (-1000 - 8.4 / 6.448)) ^ 3) ≤ 0.795 ^ 3 * (8.4 ^ 2 / 3) * kinetic ψ
  set m := ∫ x, ψ x ^ 2 * ∑ i, IndB (-1000) ((n:ℝ)+1000) (x i) with hm
  have h01 : ∀ y, 0 ≤ IndB (-1000) ((n:ℝ)+1000) y ∧ IndB (-1000) ((n:ℝ)+1000) y ≤ 1 := by
    intro y
    --> y : Space
    rcases IndB_cases (-1000) ((n:ℝ)+1000) y with ⟨-, h⟩ | ⟨-, h⟩ <;> rw [h] <;> norm_num
  have hm0 : 0 ≤ m := integral_nonneg fun x => mul_nonneg (by positivity) (Finset.sum_nonneg fun i _ => (h01 _).1)
  have hmN : m ≤ ((n^3 : ℕ):ℝ) := by
    have : m ≤ ∫ x, ψ x ^ 2 * ((n^3 : ℕ):ℝ) := by
      refine integral_mono iM (hψ.int2.mul_const _) fun x => mul_le_mul_of_nonneg_left ?_ (by positivity)
      --> x : Fin (n ^ 3) → Space  ⊢ ∑ i, IndB (-1000) (↑n + 1000) (x i) ≤ ↑(n ^ 3)
      calc ∑ i, IndB (-1000) ((n:ℝ)+1000) (x i) ≤ ∑ _i : Fin (n^3), (1:ℝ) := Finset.sum_le_sum fun i _ => (h01 _).2
        _ = _ := by simp
    rwa [integral_mul_const, hψ.norm, one_mul] at this
  have hp := pot_lb2 (n := n) hψ 1000 1.045 (by norm_num) (by norm_num) iM hm0
  --> hp : -(↑(n ^ 3) * (1 / (1.045 * 6.448))) - 1.045 ^ 2 / (2 * 6.448) * ((∫ (x : Fin (n ^ 3) → Space), ψ x ^ 2 * ∑ i, IndB (-1000) (↑n + 1000) (x i)) + ↑(n ^ 3) * (1.045 ^ 2 / 1000 ^ 2)) ≤ ∫ (x : Fin (n ^ 3) → Space), coulomb n x * ψ x ^ 2
  rw [← hm] at hp
  --> hp : -(↑(n ^ 3) * (1 / (1.045 * 6.448))) - 1.045 ^ 2 / (2 * 6.448) * (m + ↑(n ^ 3) * (1.045 ^ 2 / 1000 ^ 2)) ≤ …
  unfold energy
  --> ⊢ ↑n ^ 3 * -0.187105 ≤ kinetic ψ + ∫ (x : Fin (n ^ 3) → Space), coulomb n x * ψ x ^ 2
  have hX : ((n^3 : ℕ):ℝ) = (n:ℝ)^3 := by push_cast; /-> ⊢ ↑n ^ 3 = ↑n ^ 3 -/ ring
  rw [hX] at hp hmN hk
  --> hk : m - ↑n ^ 3 * (1 - 4 * 0.795 ^ 3 + 3 * 0.795 ^ 4) - … ≤ …;  hmN : m ≤ ↑n ^ 3
  --> hp : -(↑n ^ 3 * (1 / (1.045 * 6.448))) - 1.045 ^ 2 / (2 * 6.448) * (m + ↑n ^ 3 * (1.045 ^ 2 / 1000 ^ 2)) ≤ …
  set X : ℝ := (n:ℝ)^3 with hXd
  --> ⊢ X * -0.187105 ≤ kinetic ψ + ∫ (x : Fin (n ^ 3) → Space), coulomb n x * ψ x ^ 2
  have hX0 : 0 < X := by positivity
  have hvol : (((n:ℝ)+1000 + 8.4/6.448) - (-1000 - 8.4/6.448))^3 ≤ 1.000061 * X := by
    have h1 : ((n:ℝ)+1000 + 8.4/6.448) - (-1000 - 8.4/6.448) ≤ 1.0000201 * n := by
      have : (8.4:ℝ)/6.448 ≤ 1.4 := by norm_num
      linarith
    have h2 := cube_mono h1
    --> h2 : (↑n + 1000 + 8.4 / 6.448 - (-1000 - 8.4 / 6.448)) ^ 3 ≤ (1.0000201 * ↑n) ^ 3
    have h3 : (1.0000201 * (n:ℝ))^3 ≤ 1.000061 * X := by
      rw [mul_pow, hXd]
      --> ⊢ 1.0000201 ^ 3 * ↑n ^ 3 ≤ 1.000061 * ↑n ^ 3
      exact mul_le_mul_of_nonneg_right (by norm_num) (by positivity)
    exact h2.trans h3
  have hk2 : m - X * (1 - 4*0.795^3 + 3*0.795^4) - 2 * (2/(3*8.4:ℝ))^3 * (6.448^3 * (1.000061 * X)) ≤ 0.795^3 * (8.4^2/3) * kinetic ψ := by
    refine le_trans ?_ hk
    --> ⊢ … ≤ m - X * (1 - 4 * 0.795 ^ 3 + 3 * 0.795 ^ 4) - 2 * (2 / (3 * 8.4)) ^ 3 * (6.448 ^ 3 * (↑n + 1000 + 8.4 / 6.448 - (-1000 - 8.4 / 6.448)) ^ 3)
    have : 2 * (2/(3*8.4:ℝ))^3 * (6.448^3 * (((n:ℝ)+1000 + 8.4/6.448) - (-1000 - 8.4/6.448))^3) ≤
        2 * (2/(3*8.4:ℝ))^3 * (6.448^3 * (1.000061 * X)) :=
      mul_le_mul_of_nonneg_left (mul_le_mul_of_nonneg_left hvol (by norm_num)) (by norm_num)
    linarith
  norm_num at hk2 hp ⊢
  --> hk2 : m ≤ 590892813 / 50000000 * kinetic ψ + 250 / 250047 * (523606616 / 1953125 * (1000061 / 1000000 * X)) + X * (301643683 / 1600000000)
  --> hp : -(X * (12500 / 84227)) ≤ (∫ (x : Fin (n ^ 3) → Space), coulomb n x * ψ x ^ 2) + 43681 / 515840 * (m + X * (43681 / 40000000000))
  --> ⊢ -(X * (37421 / 200000)) ≤ kinetic ψ + ∫ (x : Fin (n ^ 3) → Space), coulomb n x * ψ x ^ 2
  nlinarith
end

section
open Real
lemma num_final (τ U a b : ℝ) (ha : (3.141593:ℝ)^2 * ((4/5)^2 + (4/5)^2 + (25/32)^2) ≤ a * (6*6.448^2))
    (hb : b * (3.141593*6.448) ≤ τ) (hτ : 0 < τ) (hab : a - b ≤ U) :
    π^2*((4/5)^2 + (4/5)^2 + (25/32)^2)/(6*6.448^2) - τ/(π*6.448) < U := by
  have h3 : π < 3.141593 := pi_lt_d6
  have h0 := pi_pos
  --> h0 : 0 < π
  have h4 : π^2 < 3.141593^2 := pow_lt_pow_left₀ h3 h0.le (by norm_num)
  have h5 : π^2*((4/5)^2 + (4/5)^2 + (25/32)^2)/(6*6.448^2) < a := by
    rw [div_lt_iff₀ (by norm_num)]
    --> ⊢ π ^ 2 * ((4 / 5) ^ 2 + (4 / 5) ^ 2 + (25 / 32) ^ 2) < a * (6 * 6.448 ^ 2)
    have : π^2*((4/5)^2 + (4/5)^2 + (25/32)^2) < 3.141593^2*((4/5)^2 + (4/5)^2 + (25/32)^2) :=
      mul_lt_mul_of_pos_right h4 (by norm_num)
    linarith
  have h6 : b ≤ τ/(π*6.448) := by
    rw [le_div_iff₀ (by positivity)]
    --> ⊢ b * (π * 6.448) ≤ τ
    by_cases hb0 : 0 ≤ b
    --> hb0 : 0 ≤ b
    · have : b * (π*6.448) ≤ b * (3.141593*6.448) := mul_le_mul_of_nonneg_left (by linarith) hb0
      linarith
    --> hb0 : ¬0 ≤ b
    · push Not at hb0
      --> hb0 : b < 0
      have : b * (π*6.448) < 0 := mul_neg_of_neg_of_pos hb0 (by positivity)
      linarith
  linarith
end

theorem main : Facts → Claim (-0.187105) ∧ ¬Claim (-0.03531) :=
  fun hF => ⟨lower3, upper_gen Numerics.M (by unfold Numerics.M; norm_num) 2.230369 (-0.03531)
    (by rw [raw_regroup]; /-> ⊢ 2.230369 ≤ (∑ m1 ∈ Finset.range (2 * Numerics.M), wt Numerics.M m1 * ∑ m2 ∈ Finset.range (2 * Numerics.M), wt Numerics.M m2 * ∑ m3 ∈ Finset.range (2 * Numerics.M), wt Numerics.M m3 * (1 / (16 / 25 * (↑m1 ^ 2 + 1 / 6) + 16 / 25 * (↑m2 ^ 2 + 1 / 6) + 625 / 1024 * (↑m3 ^ 2 + 1 / 6)))) / (8 * ↑Numerics.M ^ 4) -/ exact hF.1)
    (num_final 2.230369 (-0.03531) 0.0747896 0.1101036 (by norm_num) (by norm_num) (by norm_num) (by norm_num))⟩
```
